# Hydrogen doesn't bind to antihydrogen: bounds proved in Lean

## Problem

I want a rigorous lower bound on the mass ratio at which an atom first binds to its antiatom. There are two particles of mass 1, with charges +1 and −1, and two lighter ones of mass m, also with charges +1 and −1. The Hamiltonian is the nonrelativistic Coulomb one, and all four particles move. There is no annihilation. They can always break up into an atom of the two heavy particles and an atom of the two light ones, with energy −(1 + m)/4 in atomic units. I want a value of m, as large as possible, up to which no state lies below that. At m = 1 this is the positronium molecule, which is bound. The known value, extrapolated from my own variational calculation with explicitly correlated Gaussians, is 0.4545. Any bound above 1/1836 proves that hydrogen and antihydrogen form no stable molecule.

## Result

The exact value is between 0.4545006925 and 0.4545108219. The bounds differ by 0.0022% of the upper one. The known value quoted above is only approximate.

## The claim in Lean 4

```lean
import Mathlib

open MeasureTheory

abbrev Space := EuclideanSpace ℝ (Fin 3)

/-- The mass of the heavy negative particle. The heavy positive one has mass 1. -/
noncomputable def partnerMass : ℝ := 1

/-- The Coulomb energy of point charges at `x`. -/
noncomputable def potential {N : ℕ} (charge : Fin N → ℝ) (x : Fin N → Space) : ℝ :=
  ∑ i, ∑ j ∈ Finset.Iio i, charge i * charge j / ‖x i - x j‖

noncomputable def kinetic {N : ℕ} (mass : Fin N → ℝ) (ψ : (Fin N → Space) → ℝ)
    (x : Fin N → Space) : ℝ :=
  ∑ i, ∑ k, fderiv ℝ ψ x (Pi.single i (EuclideanSpace.single k 1)) ^ 2 / (2 * mass i)

/-- Every state of `N` moving particles has energy at least `E`. Identical particles have opposite
spins, so `ψ` need have no symmetry. -/
def EnergyAtLeast (N : ℕ) (mass charge : Fin N → ℝ) (E : ℝ) : Prop :=
  ∀ ψ : (Fin N → Space) → ℝ, ContDiff ℝ (⊤ : ℕ∞) ψ → HasCompactSupport ψ →
    E * ∫ x, ψ x ^ 2 ≤ ∫ x, (kinetic mass ψ x + potential charge x * ψ x ^ 2)

/-- The ground-state energy of two opposite unit charges, of masses `a` and `b`. -/
noncomputable def atomEnergy (a b : ℝ) : ℝ := -(a * b / (a + b)) / 2

def Claim (bound : ℝ) : Prop :=
  ∀ m : ℝ, 0 < m → m ≤ bound →
    EnergyAtLeast 4 ![1, partnerMass, m, m] ![1, -1, 1, -1]
      (atomEnergy 1 partnerMass + atomEnergy m m)
```

## Numerical facts

These assertions were checked in ball arithmetic. The proof assumes them, as the proposition `Facts` about exact real numbers, with their definitions in the namespace `Numerics`. A body of `...` stands for an array in the certificate.

```python
# Masses are in units of twice the heavy atom's reduced mass, aln/ald, except for the two bounds.
bits = 128
aln = real(1)
ald = real(2)
sym = 1
lower = 0.4545006925
upper = 0.4545108219

# ---- Geometry. The pairs are 12, 34, 31, 41, 32, 42, and the Jacobi vectors are R, r, rho. ----
al = aln / ald
def src(a: Nat) -> Nat:
    return 0 if a == 0 else 3 if a == 3 or a == 5 else 2
def dst(a: Nat) -> Nat:
    return 3 if a == 1 else 0 if a == 2 or a == 3 else 1
def inc(a: Nat, i: Nat) -> Real:
    return (real(1) if src(a) == i else 0) - (real(1) if dst(a) == i else 0)
@table(6, 6, 6)
def gam(a: Nat, b: Nat, c: Nat) -> Real:
    return -(inc(a, src(c)) * inc(b, dst(c)) + inc(a, dst(c)) * inc(b, src(c))) / 2
@table(6, 3)
def wn(a: Nat, k: Nat) -> Real:
    return ((ald if a == 0 else 0 if a == 1 else -aln if a < 4 else ald - aln) if k == 0 else
            (0 if a == 0 else ald if a == 1 else ald / 2 if a % 2 == 0 else -(ald / 2)) if k == 1 else 0 if a < 2 else ald)
def chg(a: Nat) -> Real:
    return 1 if a == 2 or a == 5 else -1
def one(a: Nat, b: Nat) -> Real:
    return real(1) if a == b else 0

# ---- Sums of squares, checked exactly. Monomials in s = 1/(1 + r/4) have exponents ex, and those in r/4 have rex. ----
def nmon() -> Nat: ...
def nall() -> Nat: ...
def nrad() -> Nat: ...
def ex(g: Nat, v: Nat) -> Real: ...
def up(e: Nat, g: Nat) -> Nat: ...
def dn(e: Nat, g: Nat) -> Nat: ...
def rex(r: Nat, v: Nat) -> Real: ...
def ridx(a: Nat, b: Nat, c: Nat, d: Nat) -> Nat: ...
assert 0 < nmon() and all(ex(0, v) == 0 for v in range(6))
assert all(up(e, g) < nall() and dn(e, up(e, g)) == g and all(ex(up(e, g), v) == ex(g, v) + one(v, e) for v in range(6)) for e in range(7) for g in range(nmon()))
assert all(nmon() <= dn(e, g) or up(e, dn(e, g)) == g for e in range(7) for g in range(nall()))
assert all(nrad() <= ridx(a, b, c, d) or all(rex(ridx(a, b, c, d), v) == one(v, c) + one(v, d) - one(v, a) - one(v, b) for v in range(6))
           for a in range(7) for b in range(7) for c in range(7) for d in range(7))
assert all(ridx(a, b, c, c) < nrad() and ridx(a, b, c, 6) < nrad() for a in range(7) for b in range(7) for c in range(7))

def nblk() -> Nat: ...
def nterm(b: Nat) -> Nat: ...
def nbas(b: Nat) -> Nat: ...
def kind(b: Nat, u: Nat) -> Nat: ...
def mon(b: Nat, u: Nat, v: Nat) -> Real: ...
def own(b: Nat, u: Nat) -> Nat: ...
def sg(b: Nat, u: Nat) -> Real: ...
def shf(b: Nat, v: Nat) -> Real: ...
def cutv(b: Nat) -> Nat: ...
def nh(b: Nat) -> Nat: ...
def side(b: Nat, j: Nat) -> Nat: ...
def yoff(b: Nat) -> Nat: ...
def toff(b: Nat) -> Nat: ...
def ysc(b: Nat) -> Real: ...
def nlimb() -> Nat: ...
def ymain(z: Nat) -> Real: ...
def yfix(l: Nat, z: Nat) -> Real: ...
def supp(b: Nat, g: Nat) -> Nat: ...
def tg(z: Nat) -> Nat: ...
def gram(b: Nat, i: Nat, j: Nat) -> Real:
    z = yoff(b) + max(i, j) * (max(i, j) + 1) // 2 + min(i, j)
    return ysc(b) * ymain(z) + sum(yfix(l, z) for l in range(nlimb()))
def tgt(b: Nat, u: Nat, v: Nat, h: Nat) -> Nat:
    return tg(toff(b) + (h * nterm(b) + u) * nterm(b) + v)
assert all(nh(b) < 3 and psd(nbas(b), lambda i, j: gram(b, i, j)) and all(own(b, u) < nbas(b) and kind(b, u) < 11 for u in range(nterm(b))) and
           all(tgt(b, u, v, h) < nmon() and supp(b, tgt(b, u, v, h)) != 0 and all(ex(tgt(b, u, v, h), a) == mon(b, u, a) + mon(b, v, a) + shf(b, a) + h * one(a, cutv(b)) for a in range(6))
               for u in range(nterm(b)) for v in range(nterm(b)) for h in range(nh(b))) for b in range(nblk()))
def code(b: Nat) -> Nat:
    return 2 ** side(b, 0) + 2 ** side(b, 1) + 2 ** side(b, 2)
assert all(all(side(b, j) < 7 for j in range(4)) and (side(b, 1) == side(b, 2) or code(b) == 21 or code(b) == 41 or code(b) == 14 or code(b) == 50) for b in range(nblk()))
def agg(b: Nat, s: Nat, t: Nat, g: Nat) -> Real:
    return 0 if supp(b, g) == 0 else sum((sum((sg(b, u) * gram(b, own(b, u), own(b, v)) * sg(b, v) * (-1) ** h if kind(b, v) == t and tgt(b, u, v, h) == g else 0) for h in range(nh(b)) for v in range(nterm(b)))
                if kind(b, u) == s and sum((1 if kind(b, v) == t and tgt(b, u, v, h) == g else 0) for h in range(nh(b)) for v in range(nterm(b))) != 0 else 0) for u in range(nterm(b)))

def nid() -> Nat: ...
def nvb(n: Nat) -> Nat: ...
def nsb(n: Nat) -> Nat: ...
def vb(n: Nat, j: Nat) -> Nat: ...
def sb(n: Nat, j: Nat) -> Nat: ...
def scale(n: Nat) -> Real: ...
def kap(n: Nat, t: Nat) -> Real: ...
def mass(n: Nat) -> Real: ...
def const(n: Nat) -> Real: ...
def gain(n: Nat) -> Real: ...
def chi(g: Nat) -> Real: ...
def chisc(n: Nat) -> Real: ...
def nrel(n: Nat) -> Nat: ...
def rel(n: Nat, j: Nat, k: Nat) -> Nat: ...
def lamb(l: Nat, n: Nat, j: Nat, g: Nat) -> Real: ...
def lam(n: Nat, j: Nat, g: Nat) -> Real:
    return sum(lamb(l, n, j, g) for l in range(nlimb()))
assert all(all(vb(n, j) < nblk() for j in range(nvb(n))) and all(sb(n, j) < nblk() for j in range(nsb(n))) and
           all(all(rel(n, j, k) < 7 for k in range(3)) and rel(n, j, 3) < 6 and ridx(rel(n, j, 0), rel(n, j, 1), rel(n, j, 2), rel(n, j, 3)) < nrad() for j in range(nrel(n)))
           for n in range(nid()))
@table(nid(), 11, 11, nmon())
def sig(n: Nat, s: Nat, t: Nat, g: Nat) -> Real:
    return sum(agg(vb(n, j), s, t, g) for j in range(nvb(n)))
def beta(n: Nat, k: Nat) -> Real:
    return 1 / 2 if k == 0 else mass(n) / 2
assert all(sig(n, s, t, g) == sig(n, t, s, g) for n in range(nid()) for s in range(11) for t in range(11) for g in range(nmon()))
assert all(sig(n, 6 + s, 6 + t, g) == one(s, t) * kap(n, s) * one(g, 0) + -(one(s + 3, t) + one(s, t + 3)) * chisc(n) * chi(g)
           for n in range(nid()) for s in range(5) for t in range(5) for g in range(nmon()))
assert all((ald * sig(n, 9 + k, a, dn(6, g)) + ald * one(a, k) * beta(n, k) * chisc(n) * chi(dn(6, g)) if dn(6, g) < nmon() else 0) ==
           (wn(a, k) / 4 * chisc(n) * (ex(dn(a, g), a) * chi(dn(a, g))) if dn(a, g) < nmon() else 0)
           for n in range(nid()) for k in range(2) for a in range(6) for g in range(nall()))
def field(n: Nat, k: Nat, a: Nat, g: Nat) -> Real:
    return sig(n, 6 + k, a, g) + one(n, 1) * one(k, 1) * sig(0, 7, a, g)
def along(n: Nat, a: Nat, b: Nat, g: Nat) -> Real:
    return sum(wn(b, k) / 4 * field(n, k, a, g) for k in range(3))
def rsid(b: Nat, j: Nat) -> Nat:
    return ridx(side(b, 3), 6, side(b, j), 6)
def rrel(n: Nat, j: Nat, d: Nat) -> Nat:
    return ridx(rel(n, j, 0), rel(n, j, 1), rel(n, j, 2), d)
def part0(n: Nat, r: Nat, g: Nat, a: Nat) -> Real:
    return sum((-gam(a, b, c) * ald * sig(n, a, b, dn(6, g)) if ridx(a, b, c, c) == r and dn(6, g) < nmon() else 0) +
               (-gam(a, b, c) * (ex(dn(b, g), b) * along(n, a, b, dn(b, g))) if ridx(a, b, c, c) == r and dn(b, g) < nmon() else 0) for b in range(6) for c in range(6))
def part1(n: Nat, r: Nat, g: Nat, j: Nat) -> Real:
    return sum(((2 * one(k, 2) - 1) * ald * agg(sb(n, j), 0, 0, dn(6, g)) if rsid(sb(n, j), k) == r and dn(6, g) < nmon() else 0) for k in range(3))
def part2(n: Nat, r: Nat, g: Nat, j: Nat) -> Real:
    return ((lam(n, j, dn(rel(n, j, 3), g)) if rrel(n, j, 6) == r and dn(rel(n, j, 3), g) < nmon() else 0) +
            (lam(n, j, dn(rel(n, j, 3), g)) if rrel(n, j, rel(n, j, 3)) == r and dn(rel(n, j, 3), g) < nmon() else 0) +
            (-1 * lam(n, j, dn(6, g)) if rrel(n, j, 6) == r and dn(6, g) < nmon() else 0))
# For speed, lists give the parts that contain each monomial in r.
def cnt(n: Nat, k: Nat, r: Nat) -> Nat: ...
def lst(n: Nat, k: Nat, r: Nat, i: Nat) -> Nat: ...
def place(n: Nat, k: Nat, r: Nat, j: Nat) -> Nat: ...
def listed(n: Nat, k: Nat, r: Nat, j: Nat) -> Nat:
    return 1 if place(n, k, r, j) < cnt(n, k, r) and lst(n, k, r, place(n, k, r, j)) == j else 0
def total(n: Nat, r: Nat, g: Nat) -> Real:
    return (sum(part0(n, r, g, lst(n, 0, r, i)) for i in range(cnt(n, 0, r))) +
            sum((2 * along(n, a, a, dn(6, g)) + ald * scale(n) * chg(a) / 4 * one(dn(6, g), 0) if ridx(a, 6, 6, 6) == r and dn(6, g) < nmon() else 0) for a in range(6)) +
            (ald * const(n) * one(dn(6, g), 0) + ald * gain(n) * chi(dn(6, g)) if ridx(6, 6, 6, 6) == r and dn(6, g) < nmon() else 0) +
            sum(part1(n, r, g, lst(n, 1, r, i)) for i in range(cnt(n, 1, r))) + sum(part2(n, r, g, lst(n, 2, r, i)) for i in range(cnt(n, 2, r))))
assert all(all(lst(n, k, r, i) < (6 if k == 0 else nsb(n) if k == 1 else nrel(n)) and place(n, k, r, lst(n, k, r, i)) == i for r in range(nrad()) for k in range(3) for i in range(cnt(n, k, r))) and
           all(listed(n, 0, ridx(a, b, c, c), a) == 1 for a in range(6) for b in range(6) for c in range(6)) and
           all(listed(n, 1, rsid(sb(n, j), k), j) == 1 for j in range(nsb(n)) for k in range(3)) and
           all(listed(n, 2, rrel(n, j, 6), j) == 1 and listed(n, 2, rrel(n, j, rel(n, j, 3)), j) == 1 for j in range(nrel(n))) and
           all(total(n, r, g) == 0 for r in range(nrad()) for g in range(nall())) for n in range(nid()))

# Identities 0 and 1 cover the masses up to mass(0). The others bound the gap on the complement of the two ground states.
def mix() -> Real: ...
def delta(n: Nat) -> Real: ...
assert 2 <= nid() and 0 < mass(0) and 0 < scale(0) and scale(1) == scale(0) and all(gain(n) == 0 and kap(n, 0) == scale(0) for n in range(2))
assert (kap(0, 1) * mass(0) == scale(0) and kap(1, 1) == 0 and const(0) == scale(0) * (1 + mass(0)) / 4 and const(1) == scale(0) / 4 and
        (kap(0, 2) - kap(0, 1) / 4) * ald * ald == scale(0) * aln * (ald - aln) and kap(1, 2) == kap(0, 2) + kap(0, 1) / 4)
assert all(n < 2 or (0 < mass(n) and 0 < scale(n) and chisc(n) == scale(n) and kap(n, 0) == scale(n) and kap(n, 1) * mass(n) == scale(n) and
                     (kap(n, 2) - kap(n, 1) / 4) * ald * ald == scale(n) * aln * (ald - aln) and kap(n, 3) == kap(n, 1) and kap(n, 4) == scale(n) * mass(n) and
                     gain(n) == scale(n) * 3 * mass(n) / 8 * mix() and const(n) == scale(n) * ((1 + mass(n)) / 4 - 3 * mass(n) / 16 * mix() * mix() - delta(n)))
           for n in range(nid()))

# ---- Temple's inequality. Each run r covers a range of masses in small steps, with one set of trial functions. ----
def nrun() -> Nat: ...
def top(k: Nat) -> Nat: ...
def mref(r: Nat) -> Real: ...
def tw(r: Nat) -> Real: ...
def nmode(r: Nat) -> Nat: ...
def nx(r: Nat) -> Nat: ...
def xoff(r: Nat) -> Nat: ...
def xp(i: Nat, a: Nat) -> Real: ...
def nblock(r: Nat) -> Nat: ...
def xc(r: Nat, l: Nat, g: Nat, p: Nat) -> Real: ...
def xlen(r: Nat, l: Nat, g: Nat) -> Nat: ...
def nt(r: Nat) -> Nat: ...
def nnear(r: Nat) -> Nat: ...
def rt(r: Nat, j: Nat) -> Real: ...
def fc(r: Nat, a: Nat, j: Nat) -> Real: ...
def fn(r: Nat, a: Nat, j: Nat) -> Real: ...
def gc(r: Nat, a: Nat, j: Nat) -> Real: ...
def bc(r: Nat, a: Nat, b: Nat) -> Real: ...
def npair(r: Nat, f: Nat) -> Nat: ...
def ndeg(r: Nat, f: Nat) -> Nat: ...
def pab(r: Nat, f: Nat, p: Nat, k: Nat) -> Real: ...
def pc(r: Nat, f: Nat, l: Nat, p: Nat) -> Real: ...
tiny = 1 / real(2) ** 100
rpi = sqrt(pi)
twos = 2 / rpi
sixteens = 4 * twos * twos
right = pi / 2
pi9 = rpi ** 9
def cc(m: Real) -> Real:
    return 1 / m / 4 + al * (1 - al)
def NN(m: Real) -> Real:
    return 64 * pi ** 2 / m ** 3
def rc(a: Nat) -> Real:
    return -(al * (1 - al)) if a == 0 else -(1 / 4) if a == 1 else (1 - al) / 2 if a < 4 else al / 2
def mir(s: Nat, a: Nat) -> Nat:
    return a if s == 0 or a < 2 else 7 - a

# Families f: 0 and 1 are the correlated Gaussians, plain and weighted. 2 to 5 are the ground states times a radial function:
# the whole mode, its near part (weighted), the source (weighted), and the rest of the mode. 6 serves the bounds on the high modes.
def ns(f: Nat) -> Nat:
    return 1 + sym if f < 2 else 1
def ng(r: Nat, f: Nat) -> Nat:
    return nmode(r) if f < 2 else nnear(r) if f == 3 or f == 4 else nt(r)
def np(r: Nat, f: Nat) -> Nat:
    return nx(r) if f < 2 else npair(r, f)
def nl(r: Nat, f: Nat) -> Nat:
    return ndeg(r, 0) if f < 2 else ndeg(r, f)
def used(r: Nat, f: Nat, g: Nat, l: Nat) -> Nat:
    return xlen(r, l, g) if f < 2 else npair(r, f)
def item(r: Nat, f: Nat, g: Nat, p: Nat) -> Nat:
    return p if f < 2 else p + g * npair(r, f)
def ci(r: Nat, f: Nat, g: Nat, l: Nat, p: Nat) -> Real:
    return xc(r, l, g, p) if f < 2 else pc(r, f, l, p)
def co(r: Nat, f: Nat, a: Nat, g: Nat) -> Real:
    return one(a, g) if f < 2 else fc(r, a, g) if f == 2 else fn(r, a, g) if f == 3 else gc(r, a, g) if f == 4 else fc(r, a, g) - (fn(r, a, g) if g < nnear(r) else 0)
@table(nrun(), 7, top(0))
def ft(r: Nat, f: Nat, g: Nat) -> Real:
    return 0 if f == 0 else -tw(r) if f == 1 else max(rt(r, g) - tw(r), tiny) if f == 3 or f == 4 else max(rt(r, g), tiny)
@table(nrun(), 7, top(1), 2)
def pe(r: Nat, f: Nat, p: Nat, k: Nat) -> Real:
    return max(pab(r, f, p, k), tiny)
@table(nrun(), 7, top(0), 6)
def spread(r: Nat, f: Nat, g: Nat, a: Nat) -> Real:
    return ft(r, f, g) * rc(a)
def pex(r: Nat, f: Nat, g: Nat, p: Nat, s: Nat, a: Nat) -> Real:
    return xp(xoff(r) + p, mir(s, a)) + spread(r, f, g, a) if f < 2 else pe(r, f, p, a) + spread(r, f, g, a) if a < 2 else spread(r, f, g, a)

# Operators o: 1, W, H - E, the light pair's kinetic energy, and that of rho.
def kl(r: Nat, o: Nat, k: Nat) -> Real:
    return (1 if k == 0 else 1 / mref(r) if k == 1 else cc(mref(r))) if o == 2 else (0 if k == 0 else 1 if k == 1 else 1 / 4) if o == 3 else one(k, 2) if o == 4 else 0
def ke(r: Nat, o: Nat) -> Real:
    return (1 + mref(r)) / 4 if o == 2 else one(o, 0)
@table(5, 6)
def dz(o: Nat, a: Nat) -> Real:
    return chg(a) if o == 2 or (o == 1 and 2 <= a) else 0
@table(6, 3)
def w(a: Nat, k: Nat) -> Real:
    return wn(a, k) / ald
@table(top(2), 2, 3, 6)
def kb(i: Nat, s: Nat, k: Nat, c: Nat) -> Real:
    return sum(4 * xp(i, mir(s, a)) * w(a, k) * xp(i, mir(s, b)) * w(b, k) * gam(a, b, c) for a in range(6) for b in range(6))
@table(nrun(), 5, top(3), 2, 6)
def db(r: Nat, o: Nat, p: Nat, s: Nat, c: Nat) -> Real:
    return sum(kl(r, o, k) * kb(xoff(r) + p, s, k, c) for k in range(3))
@table(nrun(), 5, top(3), 2)
def dt(r: Nat, o: Nat, p: Nat, s: Nat) -> Real:
    return sum(kl(r, o, k) * (6 * sum(xp(xoff(r) + p, mir(s, a)) * w(a, k) * w(a, k) for a in range(6))) for k in range(3)) + ke(r, o)

def forest(a: Real, u: Real, v: Real) -> Real:
    return a * (u + v) + u * v
def cof(p0: Real, p1: Real, p2: Real, p3: Real, p4: Real, p5: Real, a: Nat) -> Real:
    return (forest(p1, p2 + p4, p3 + p5) if a == 0 else forest(p0, p2 + p3, p4 + p5) if a == 1 else forest(p5, p0 + p4, p1 + p3) if a == 2 else
            forest(p4, p0 + p5, p1 + p2) if a == 3 else forest(p3, p0 + p2, p1 + p5) if a == 4 else forest(p2, p0 + p3, p1 + p4))
def det(p0: Real, p1: Real, p2: Real, p3: Real, p4: Real, p5: Real) -> Real:
    return p0 * forest(p1, p2 + p4, p3 + p5) + forest(p1, p2, p3) * (p4 + p5) + p4 * p5 * (p2 + p3)
# The integral of two Coulomb factors is an angle of the tetrahedron whose squared sides are the variances d.
def over(t: Real, v: Real, s: Real) -> Real:
    return 1 / s if v == 0 else t / v
def angle(v: Real, z: Real) -> Real:
    s = sqrt(z)
    return over(arctan(v / s), v, s)
def face(k: Real, u: Real, v: Real, x: Real, z: Real) -> Real:
    s = sqrt(z)
    a = arctan(u / s)
    b = arctan(v / s)
    return k * (over(a, u, s) - over(b, v, s)) - over(right - a - b, x, s)
def body22(r: Nat, p: Nat, s: Nat, j: Nat, d0: Real, d1: Real, d2: Real, d3: Real, d4: Real, d5: Real, v10: Real, v43: Real, v52: Real) -> Real:
    e0 = d0 + d0
    e1 = d1 + d1
    e2 = d2 + d2
    e3 = d3 + d3
    e4 = d4 + d4
    e5 = d5 + d5
    t0 = d0 + d4 + d2
    v40 = t0 - e2
    v20 = t0 - e4
    v42 = t0 - e0
    t1 = d0 + d3 + d5
    v30 = t1 - e5
    v50 = t1 - e3
    v53 = t1 - e0
    t2 = d1 + d3 + d2
    v31 = t2 - e2
    v21 = t2 - e3
    v32 = t2 - e1
    t3 = d1 + d4 + d5
    v41 = t3 - e5
    v51 = t3 - e4
    v54 = t3 - e1
    e0s = e0 * e0
    v10s = v10 * v10
    e1s = e1 * e1
    v20s = v20 * v20
    v21s = v21 * v21
    e2s = e2 * e2
    v30s = v30 * v30
    v31s = v31 * v31
    v32s = v32 * v32
    e3s = e3 * e3
    v40s = v40 * v40
    v41s = v41 * v41
    v42s = v42 * v42
    v43s = v43 * v43
    e4s = e4 * e4
    v50s = v50 * v50
    v51s = v51 * v51
    v52s = v52 * v52
    v53s = v53 * v53
    v54s = v54 * v54
    e5s = e5 * e5
    m0 = dt(r, 2, p, s) - 1.5 * (db(r, 2, p, s, 0) * d0 + db(r, 2, p, s, 1) * d1 + db(r, 2, p, s, 2) * d2 + db(r, 2, p, s, 3) * d3 + db(r, 2, p, s, 4) * d4 + db(r, 2, p, s, 5) * d5)
    m1 = dt(r, 2, j, 0) - 1.5 * (db(r, 2, j, 0, 0) * d0 + db(r, 2, j, 0, 1) * d1 + db(r, 2, j, 0, 2) * d2 + db(r, 2, j, 0, 3) * d3 + db(r, 2, j, 0, 4) * d4 + db(r, 2, j, 0, 5) * d5)
    b0 = db(r, 2, j, 0, 0) * e0s + db(r, 2, j, 0, 1) * v10s + db(r, 2, j, 0, 2) * v20s + db(r, 2, j, 0, 3) * v30s + db(r, 2, j, 0, 4) * v40s + db(r, 2, j, 0, 5) * v50s
    b1 = db(r, 2, j, 0, 0) * v10s + db(r, 2, j, 0, 1) * e1s + db(r, 2, j, 0, 2) * v21s + db(r, 2, j, 0, 3) * v31s + db(r, 2, j, 0, 4) * v41s + db(r, 2, j, 0, 5) * v51s
    b2 = db(r, 2, j, 0, 0) * v20s + db(r, 2, j, 0, 1) * v21s + db(r, 2, j, 0, 2) * e2s + db(r, 2, j, 0, 3) * v32s + db(r, 2, j, 0, 4) * v42s + db(r, 2, j, 0, 5) * v52s
    b3 = db(r, 2, j, 0, 0) * v30s + db(r, 2, j, 0, 1) * v31s + db(r, 2, j, 0, 2) * v32s + db(r, 2, j, 0, 3) * e3s + db(r, 2, j, 0, 4) * v43s + db(r, 2, j, 0, 5) * v53s
    b4 = db(r, 2, j, 0, 0) * v40s + db(r, 2, j, 0, 1) * v41s + db(r, 2, j, 0, 2) * v42s + db(r, 2, j, 0, 3) * v43s + db(r, 2, j, 0, 4) * e4s + db(r, 2, j, 0, 5) * v54s
    b5 = db(r, 2, j, 0, 0) * v50s + db(r, 2, j, 0, 1) * v51s + db(r, 2, j, 0, 2) * v52s + db(r, 2, j, 0, 3) * v53s + db(r, 2, j, 0, 4) * v54s + db(r, 2, j, 0, 5) * e5s
    m = m0 + m1
    return (m0 * m1 + 0.375 * (db(r, 2, p, s, 0) * b0 + db(r, 2, p, s, 1) * b1 + db(r, 2, p, s, 2) * b2 + db(r, 2, p, s, 3) * b3 + db(r, 2, p, s, 4) * b4 + db(r, 2, p, s, 5) * b5) +
        twos * (
        (m + 0.125 * (b2 + db(r, 2, p, s, 0) * v20s + db(r, 2, p, s, 1) * v21s + db(r, 2, p, s, 2) * e2s + db(r, 2, p, s, 3) * v32s + db(r, 2, p, s, 4) * v42s + db(r, 2, p, s, 5) * v52s) / d2) / sqrt(d2)
        + (m + 0.125 * (b5 + db(r, 2, p, s, 0) * v50s + db(r, 2, p, s, 1) * v51s + db(r, 2, p, s, 2) * v52s + db(r, 2, p, s, 3) * v53s + db(r, 2, p, s, 4) * v54s + db(r, 2, p, s, 5) * e5s) / d5) / sqrt(d5)
        - (m + 0.125 * (b0 + db(r, 2, p, s, 0) * e0s + db(r, 2, p, s, 1) * v10s + db(r, 2, p, s, 2) * v20s + db(r, 2, p, s, 3) * v30s + db(r, 2, p, s, 4) * v40s + db(r, 2, p, s, 5) * v50s) / d0) / sqrt(d0)
        - (m + 0.125 * (b1 + db(r, 2, p, s, 0) * v10s + db(r, 2, p, s, 1) * e1s + db(r, 2, p, s, 2) * v21s + db(r, 2, p, s, 3) * v31s + db(r, 2, p, s, 4) * v41s + db(r, 2, p, s, 5) * v51s) / d1) / sqrt(d1)
        - (m + 0.125 * (b3 + db(r, 2, p, s, 0) * v30s + db(r, 2, p, s, 1) * v31s + db(r, 2, p, s, 2) * v32s + db(r, 2, p, s, 3) * e3s + db(r, 2, p, s, 4) * v43s + db(r, 2, p, s, 5) * v53s) / d3) / sqrt(d3)
        - (m + 0.125 * (b4 + db(r, 2, p, s, 0) * v40s + db(r, 2, p, s, 1) * v41s + db(r, 2, p, s, 2) * v42s + db(r, 2, p, s, 3) * v43s + db(r, 2, p, s, 4) * e4s + db(r, 2, p, s, 5) * v54s) / d4) / sqrt(d4)) +
        2.0 * (1.0 / d0 + 1.0 / d1 + 1.0 / d2 + 1.0 / d3 + 1.0 / d4 + 1.0 / d5) +
        sixteens * (angle(v43, e4 * e3 - v43s) + angle(v52, e5 * e2 - v52s) + angle(v10, e1 * e0 - v10s) + face(1.0, v40, v20, v42, e0 * e4 - v40s) + face(1.0, v30, v50, v53, e0 * e3 - v30s) + face(1.0, v31, v21, v32, e1 * e3 - v31s) + face(1.0, v41, v51, v54, e1 * e4 - v41s)))
# Left out here: 209 repetitive lines, which define body23, body21, body31, body33.

def body11(r: Nat, p: Nat, s: Nat, j: Nat, d0: Real, d1: Real, d2: Real, d3: Real, d4: Real, d5: Real, v10: Real, v43: Real, v52: Real) -> Real:
    e2 = d2 + d2
    e3 = d3 + d3
    e4 = d4 + d4
    e5 = d5 + d5
    v42 = d4 + d2 - d0
    v53 = d3 + d5 - d0
    v32 = d3 + d2 - d1
    v54 = d4 + d5 - d1
    v32s = v32 * v32
    v42s = v42 * v42
    v43s = v43 * v43
    v52s = v52 * v52
    v53s = v53 * v53
    v54s = v54 * v54
    return (2.0 * (1.0 / d2 + 1.0 / d3 + 1.0 / d4 + 1.0 / d5) +
        sixteens * (angle(v43, e4 * e3 - v43s) + angle(v52, e5 * e2 - v52s) - angle(v42, e4 * e2 - v42s) - angle(v53, e3 * e5 - v53s) - angle(v32, e3 * e2 - v32s) - angle(v54, e4 * e5 - v54s)))
def klight(r: Nat, o: Nat, p: Nat, s: Nat, p0: Real, p1: Real, p2: Real, p3: Real, p4: Real, p5: Real) -> Real:
    D = det(p0, p1, p2, p3, p4, p5)
    root = sqrt(D)
    return pi9 / (D * root) * (1 if o == 0 else twos * root * sum(dz(1, 2 + a) / sqrt(cof(p0, p1, p2, p3, p4, p5, 2 + a)) for a in range(4)) if o == 1 else
                               dt(r, o, p, s) - 1.5 * sum(db(r, o, p, s, c) * cof(p0, p1, p2, p3, p4, p5, c) for c in range(6)) / D +
                               (twos * root * sum(dz(2, a) / sqrt(cof(p0, p1, p2, p3, p4, p5, a)) for a in range(6)) if o == 2 else 0))
def kfull(r: Nat, o: Nat, p: Nat, s: Nat, q: Nat, j: Nat, p0: Real, p1: Real, p2: Real, p3: Real, p4: Real, p5: Real) -> Real:
    D = det(p0, p1, p2, p3, p4, p5)
    i = 1.0 / D
    x0 = cof(p0, p1, p2, p3, p4, p5, 0) * i
    x1 = cof(p0, p1, p2, p3, p4, p5, 1) * i
    x2 = cof(p0, p1, p2, p3, p4, p5, 2) * i
    x3 = cof(p0, p1, p2, p3, p4, p5, 3) * i
    x4 = cof(p0, p1, p2, p3, p4, p5, 4) * i
    x5 = cof(p0, p1, p2, p3, p4, p5, 5) * i
    # Covariances of opposite pairs can be tiny, so they aren't computed as differences of variances.
    y0 = p0 * p1
    y2 = p2 * p5
    y3 = p3 * p4
    k = i + i
    z0 = (y2 - y3) * k
    z3 = (y0 - y2) * k
    z2 = (y0 - y3) * k
    return pi9 / (D * sqrt(D)) * (
        body22(r, p, s, j, x0, x1, x2, x3, x4, x5, z0, z3, z2) if o == 2 and q == 2 else
        body23(r, p, s, j, x0, x1, x2, x3, x4, x5, z0, z3, z2) if o == 2 and q == 3 else
        body21(r, p, s, j, x0, x1, x2, x3, x4, x5, z0, z3, z2) if o == 2 and q == 1 else
        body31(r, p, s, j, x0, x1, x2, x3, x4, x5, z0, z3, z2) if o == 3 and q == 1 else
        body33(r, p, s, j, x0, x1, x2, x3, x4, x5, z0, z3, z2) if o == 3 and q == 3 else
        body11(r, p, s, j, x0, x1, x2, x3, x4, x5, z0, z3, z2))

# The blocks of inner products: family and operator on the left, and on the right. Block 9 vanishes by parity. A narrow run may omit the last three.
def fl(b: Nat) -> Nat:
    return 0 if b < 5 else 3 if b == 8 or b == 9 else 4 if b == 10 else 5 if b == 13 else 1
def ol(b: Nat) -> Nat:
    return 0 if b == 0 or b == 10 or b == 12 else 1 if b == 3 or b == 8 or b == 9 or b == 13 else 3 if b == 2 or b == 11 or 15 <= b else 4 if b == 4 else 2
def fr(b: Nat) -> Nat:
    return 0 if b < 3 else 2 if b < 5 else 3 if b == 6 or b == 8 or b == 15 else 4 if b == 7 or b == 9 or b == 10 or b == 16 else 5 if b == 13 else 1
def orr(b: Nat) -> Nat:
    return 2 if b == 5 else 1 if b == 6 or b == 8 or b == 13 or b == 15 else 3 if b == 11 or b == 14 else 0
def kone(r: Nat, f: Nat, o: Nat, g: Nat, p: Nat, s: Nat, e: Nat, q: Nat, h: Nat, j: Nat) -> Real:
    def x(a: Nat) -> Real:
        return pex(r, f, g, p, s, a) + pex(r, e, h, j, 0, a)
    return klight(r, o, p, s, x(0), x(1), x(2), x(3), x(4), x(5)) if q == 0 else kfull(r, o, p, s, q, j, x(0), x(1), x(2), x(3), x(4), x(5))
def kraw(r: Nat, b: Nat, i: Nat, j: Nat) -> Real:
    return ns(fl(b)) * sum(kone(r, fl(b), ol(b), i // np(r, fl(b)), i % np(r, fl(b)), s, fr(b), orr(b), j // np(r, fr(b)), j % np(r, fr(b))) for s in range(ns(fr(b))))

# Two caches. A symmetric block is folded into half the rows. Each lookup confirms that the entry is the one that it wants.
def csize(c: Nat) -> Nat: ...
def coff(c: Nat, r: Nat, b: Nat) -> Nat: ...
def cwid(c: Nat, r: Nat, b: Nat) -> Nat: ...
def crows(r: Nat, b: Nat) -> Nat: ...
def page(c: Nat, z: Nat, k: Nat) -> Nat: ...
def zr(c: Nat, z: Nat) -> Nat:
    return page(c, z // 4096, 0)
def zb(c: Nat, z: Nat) -> Nat:
    return page(c, z // 4096, 1)
def zi(c: Nat, z: Nat) -> Nat:
    n = page(c, z // 4096, 3)
    y = z - page(c, z // 4096, 2)
    return n - 2 - y // n if page(c, z // 4096, 4) == 1 and y // n < y % n else y // n
def zj(c: Nat, z: Nat) -> Nat:
    n = page(c, z // 4096, 3)
    y = z - page(c, z // 4096, 2)
    return n - 1 - y % n if page(c, z // 4096, 4) == 1 and y // n < y % n else y % n
def kmaybe(r: Nat, b: Nat, i: Nat, j: Nat) -> Real:
    return kraw(r, b, i, j) if i < crows(r, b) and (j <= i or fl(b) != fr(b) or b == 14) else 0
@table(csize(0))
def kflat(z: Nat) -> Real:
    return kmaybe(zr(0, z), zb(0, z), zi(0, z), zj(0, z))
def ktimes(c: Real, r: Nat, b: Nat, i: Nat, j: Nat) -> Real:
    n = cwid(0, r, b)
    z = coff(0, r, b) + ((n - 2 - i) * n + (n - 1 - j) if fl(b) == fr(b) and b != 14 and n < 2 * i + 2 else i * n + j)
    return c * kflat(z) if zr(0, z) == r and zb(0, z) == b and zi(0, z) == i and zj(0, z) == j and i < crows(r, b) and (j <= i or fl(b) != fr(b) or b == 14) else c * kraw(r, b, i, j)
def h1raw(r: Nat, b: Nat, i: Nat, g: Nat, l: Nat) -> Real:
    return sum((ktimes(ci(r, fr(b), g, l, p), r, b, item(r, fr(b), g, p), i) if i < item(r, fr(b), g, p) and fl(b) == fr(b) and b != 14 else
                ktimes(ci(r, fr(b), g, l, p), r, b, i, item(r, fr(b), g, p))) for p in range(used(r, fr(b), g, l)))
def h1maybe(r: Nat, b: Nat, i: Nat, j: Nat) -> Real:
    return h1raw(r, b, i, j // nl(r, fr(b)), j % nl(r, fr(b))) if i < crows(r, b) else 0
@table(csize(1))
def h1flat(z: Nat) -> Real:
    return h1maybe(zr(1, z), zb(1, z), zi(1, z), zj(1, z))
def h1(r: Nat, b: Nat, i: Nat, g: Nat, l: Nat) -> Real:
    z = coff(1, r, b) + i * cwid(1, r, b) + g * nl(r, fr(b)) + l
    return (h1flat(z) if zr(1, z) == r and zb(1, z) == b and zi(1, z) == i and zj(1, z) // nl(r, fr(b)) == g and zj(1, z) % nl(r, fr(b)) == l and i < crows(r, b)
            else h1raw(r, b, i, g, l))
@table(nrun(), 17, top(4), top(4), top(0), top(0))
def h2(r: Nat, b: Nat, l: Nat, k: Nat, g: Nat, h: Nat) -> Real:
    return (sum(ci(r, fl(b), g, l, p) * h1(r, b, item(r, fl(b), g, p), h, k) for p in range(used(r, fl(b), g, l)))
            if (b < 14 + nblock(r) and b != 9) and l < nl(r, fl(b)) and k < nl(r, fr(b)) and g < ng(r, fl(b)) and h < ng(r, fr(b)) else 0)
@table(nrun(), 17, top(4), top(4), top(0), top(0))
def h3(r: Nat, b: Nat, l: Nat, k: Nat, g: Nat, c: Nat) -> Real:
    return sum(co(r, fr(b), c, h) * h2(r, b, l, k, g, h) for h in range(ng(r, fr(b)))) if (b < 14 + nblock(r) and b != 9) and l < nl(r, fl(b)) and k < nl(r, fr(b)) else 0
@table(nrun(), 17, top(4), top(4), top(0), top(0))
def h4(r: Nat, b: Nat, l: Nat, k: Nat, a: Nat, c: Nat) -> Real:
    return sum(co(r, fl(b), a, g) * h3(r, b, l, k, g, c) for g in range(ng(r, fl(b)))) if (b < 14 + nblock(r) and b != 9) and l < nl(r, fl(b)) and k < nl(r, fr(b)) else 0
def row(r: Nat, b: Nat, u: Real, l: Nat, a: Nat, c: Nat) -> Real:
    return h4(r, b, l, 0, a, c) + u * (h4(r, b, l, 1, a, c) + u * h4(r, b, l, 2, a, c))
def Q(r: Nat, b: Nat, u: Real, a: Nat, c: Nat) -> Real:
    return (row(r, b, u, 0, a, c) + u * (row(r, b, u, 1, a, c) + u * row(r, b, u, 2, a, c)) if nl(r, fl(b)) == 3 and nl(r, fr(b)) == 3 else
            sum(u ** l * sum(u ** k * h4(r, b, l, k, a, c) for k in range(nl(r, fr(b)))) for l in range(nl(r, fl(b)))))

# Radial integrals.
def mom(k: Nat, t: Real) -> Real:
    return 2 * pi * (rpi / sqrt(t)) * prod((i + 1 / 2) / t for i in range(k))
@table(nrun(), 7, 5, top(0), top(0))
def moms(r: Nat, f: Nat, k: Nat, i: Nat, j: Nat) -> Real:
    return mom(k, ft(r, f, i) + ft(r, f, j))
def hc(r: Nat, a: Nat, j: Nat) -> Real:
    return sum(bc(r, a, b) * fc(r, b, j) for b in range(nmode(r)))
@table(nrun(), 7, top(0), top(0))
def ru(r: Nat, f: Nat, a: Nat, j: Nat) -> Real:
    return gc(r, a, j) if f == 4 else (gc(r, a, j) if j < nnear(r) else 0) / (2 * ft(r, f, j)) - hc(r, a, j) if f == 6 else -2 * ft(r, f, j) * co(r, f, a, j)
@table(nrun(), 7, top(0), top(0))
def rw(r: Nat, f: Nat, a: Nat, j: Nat) -> Real:
    return 2 * ft(r, f, j) * hc(r, a, j) if f == 6 else 0
def rk(f: Nat) -> Nat:
    return 0 if f == 6 else 1 if f == 4 else 2
@table(nrun(), 7, 2, top(0), top(0))
def rhalf(r: Nat, f: Nat, k: Nat, i: Nat, c: Nat) -> Real:
    return sum(ru(r, f, c, j) * moms(r, f, rk(f) + k, i, j) + rw(r, f, c, j) * moms(r, f, rk(f) + k + 1, i, j) for j in range(ng(r, f)))
@table(nrun(), 7, top(0), top(0))
def RG(r: Nat, f: Nat, a: Nat, c: Nat) -> Real:
    return sum(ru(r, f, a, i) * rhalf(r, f, 0, i, c) + rw(r, f, a, i) * rhalf(r, f, 1, i, c) for i in range(ng(r, f)))

# The squared distance from the exact ground states to their Gaussian approximation.
def ovl(a: Real, b: Real) -> Real:
    return pi / a ** 2 * ((a + b ** 2 / 2) * (rpi / sqrt(a) * exp(b ** 2 / (4 * a)) * (1 - erf(b / (2 * sqrt(a))))) - b)
def lapraw(r: Nat, f: Nat, p: Nat, q: Nat) -> Real:
    return mom(1, pe(r, f, p, 0) + pe(r, f, q, 0)) * mom(1, pe(r, f, p, 1) + pe(r, f, q, 1))
@table(nrun(), 7, top(1), top(1))
def laps(r: Nat, f: Nat, p: Nat, q: Nat) -> Real:
    return lapraw(r, f, p, q) if p < npair(r, f) and q < npair(r, f) else 0
def miss(r: Nat, f: Nat, m: Real, u: Real) -> Real:
    @table(npair(r, f))
    def c(p: Nat) -> Real:
        return sum(u ** l * pc(r, f, l, p) for l in range(ndeg(r, f)))
    return (NN(m) - 2 * sum(c(p) * (ovl(pe(r, f, p, 0), 1 / 2) * ovl(pe(r, f, p, 1), m / 2)) for p in range(npair(r, f))) +
            sum(c(p) * laps(r, f, p, q) * c(q) for p in range(npair(r, f)) for q in range(npair(r, f))))

def nstep(r: Nat) -> Nat: ...
def ms(r: Nat, n: Nat) -> Real: ...
def d1(r: Nat) -> Real: ...
def d2(r: Nat) -> Real: ...
def eps(r: Nat) -> Real: ...
def sc(r: Nat) -> Real: ...
def AA(r: Nat, f: Nat, p: Nat, s: Nat, k: Nat, l: Nat) -> Real:
    return sum(pex(r, f, 0, p, s, a) * w(a, k) * w(a, l) for a in range(6))
assert sym == 0 or (sym == 1 and 2 * aln == ald)
assert all(0 < nx(r) and 0 < tw(r) and 0 < ms(r, 0) and 0 < d1(r) and 0 < d2(r) and 0 < eps(r) and 0 < sc(r) and nnear(r) <= nt(r) and
           all(tiny <= rt(r, j) - tw(r) for j in range(nnear(r))) and
           all(0 < AA(r, f, p, s, 0, 0) and 0 < AA(r, f, p, s, 0, 0) * AA(r, f, p, s, 1, 1) - AA(r, f, p, s, 0, 1) ** 2 and
               0 < det(pex(r, f, 0, p, s, 0), pex(r, f, 0, p, s, 1), pex(r, f, 0, p, s, 2), pex(r, f, 0, p, s, 3), pex(r, f, 0, p, s, 4), pex(r, f, 0, p, s, 5))
               for f in range(2) for p in range(nx(r)) for s in range(ns(f))) for r in range(nrun()))

# The radial functions that are orthogonal to all the modes have kinetic energy to spare.
def ncell(r: Nat) -> Nat: ...
def cell(r: Nat, k: Nat) -> Real: ...
def nbump(r: Nat) -> Nat: ...
def bt(r: Nat, b: Nat) -> Real: ...
def bn(r: Nat, b: Nat) -> Nat: ...
def cb(r: Nat, i: Nat) -> Nat: ...
@table(nrun(), top(5) + 1)
def cp(r: Nat, i: Nat) -> Real:
    return cell(r, 0) * cell(r, 1) ** i
def wpair(r: Nat, t: Real, p: Nat, q: Nat) -> Real:
    def x(a: Nat) -> Real:
        return (pe(r, 6, p, a) + pe(r, 6, q, a) if a < 2 else 0) + t * rc(a)
    return pc(r, 6, 0, p) * kfull(r, 1, 0, 0, 1, 0, x(0), x(1), x(2), x(3), x(4), x(5)) * pc(r, 6, 0, q)
@table(nrun(), top(6))
def wbump(r: Nat, b: Nat) -> Real:
    return (sum((-1) ** l * choose(bn(r, b), l) * sum(wpair(r, (bn(r, b) + l) * bt(r, b), p, p) + 2 * sum(wpair(r, (bn(r, b) + l) * bt(r, b), p, q) for q in range(p))
                                                      for p in range(npair(r, 6))) for l in range(bn(r, b) + 1)) if b < nbump(r) else 0)
def bmp(t: Real, n: Nat, x: Real) -> Real:
    z = exp(-t * x ** 2)
    return (z * (1 - z)) ** n
@table(nrun(), top(6), top(5))
def blow(r: Nat, b: Nat, j: Nat) -> Real:
    return min(bmp(bt(r, b), bn(r, b), cp(r, j)), bmp(bt(r, b), bn(r, b), cp(r, j + 1))) * cp(r, j) ** 7
@table(nrun(), top(5))
def bsum(r: Nat, i: Nat) -> Real:
    return sum(blow(r, cb(r, i), j) for j in range(i + 1))
@table(nrun(), top(5))
def mu(r: Nat, i: Nat) -> Real:
    return ((1 + cell(r, 2)) * (wbump(r, cb(r, i)) / bsum(r, i) * cp(r, i) ** 7) / d1(r) +
            d2(r) * NN(ms(r, 0)) * exp(-tw(r) * cp(r, i) ** 2) ** 2 * (4 * pi * ((cp(r, i + 1) ** 3 - cp(r, i) ** 3) / 3)))
@table(nrun(), top(5), top(0))
def gval(r: Nat, i: Nat, j: Nat) -> Real:
    return exp(-ft(r, 2, j) * cp(r, i) ** 2)
@table(nrun(), top(5), top(0))
def fval(r: Nat, i: Nat, a: Nat) -> Real:
    return sum(fc(r, a, j) * gval(r, i, j) for j in range(nt(r)))
assert all(all(0 < cell(r, k) for k in range(6)) and 1 < cell(r, 1) and ndeg(r, 6) == 1 and all(0 <= pc(r, 6, 0, p) for p in range(npair(r, 6))) and
           all(0 < bt(r, b) and 0 < bn(r, b) for b in range(nbump(r))) and
           all(cb(r, i) < nbump(r) and 0 < bsum(r, i) and 0 < mu(r, i) and mu(r, i) * (1 / cp(r, i) - 1 / cp(r, i + 1)) <= cell(r, 4) ** 2 for i in range(ncell(r))) and
           psd(nmode(r), lambda a, c: one(a, c) - cell(r, 5) * (RG(r, 2, a, c) / (4 * pi))) and
           psd(ncell(r), lambda i, j: (cell(r, 3) ** 2 / mu(r, i) if i == j else 0) - 1 / cp(r, max(i, j)) + cell(r, 5) * sum(fval(r, i, a) * fval(r, j, a) for a in range(nmode(r)))) and
           (cell(r, 3) + cell(r, 4)) ** 2 / (4 * pi) +
           ((1 + cell(r, 2)) / cell(r, 2) * 64 * miss(r, 6, ms(r, 0), 0) + 256 * ms(r, 0) ** 2 * NN(ms(r, 0)) * cp(r, 0) ** 2 +
            4096 * (4 + 4 / ms(r, 0)) ** 2 * NN(ms(r, 0)) / cp(r, ncell(r)) ** 2) / d1(r) +
           d2(r) * NN(ms(r, 0)) * 4 * (cp(r, 0) ** 2 + 1 / (tw(r) * cp(r, ncell(r))) ** 2) + eps(r) <= cc(ms(r, nstep(r))) * NN(ms(r, nstep(r))) for r in range(nrun()))

# For every mass in a step, the energy of each combination of trial functions exceeds what its residual can gain.
def wt(r: Nat, n: Nat, k: Nat) -> Real: ...
def node(r: Nat, n: Nat) -> Nat: ...
@table(nrun(), top(7), 6)
def eta(r: Nat, n: Nat, f: Nat) -> Real:
    return (0 if nstep(r) <= n or f < 2 else sqrt(miss(r, 5, ms(r, 0), ms(r, n + 1) - mref(r))) if f == 5 else
            sqrt(NN(ms(r, n)) - 2 * NN((ms(r, n) + ms(r, n + 1)) / 2) + NN(ms(r, n + 1))) + sqrt(miss(r, f, ms(r, n + 1), ms(r, n + 1) - mref(r))))
def energy(r: Nat, lo: Real, hi: Real, e: Real, a: Nat, c: Nat) -> Real:
    u = hi - mref(r)
    k = cc(hi)
    return ((k * NN(hi) + e * (2 * k + 8) * sc(r)) * RG(r, 2, a, c) + 2 * k * Q(r, 4, u, a, c) + 2 * Q(r, 3, u, a, c) + Q(r, 1, u, a, c) +
            (1 / hi - 1 / mref(r) + e * 2 * k / sc(r)) * Q(r, 2, u, a, c) + ((lo - mref(r)) / 4 + e * 8 / sc(r)) * Q(r, 0, u, a, c))
def loss(r: Nat, n: Nat, a: Nat, c: Nat) -> Real:
    lo = ms(r, n)
    hi = ms(r, n + 1)
    u = hi - mref(r)
    x = 1 / hi - 1 / mref(r) if nblock(r) == 3 else 0
    return (((x ** 2 * Q(r, 11, u, a, c) + 2 * x * (Q(r, 14, u, a, c) + Q(r, 15, u, a, c) + Q(r, 16, u, a, c)) +
              Q(r, 5, u, a, c) + Q(r, 8, u, a, c) + Q(r, 10, u, a, c) + 2 * (Q(r, 6, u, a, c) + Q(r, 7, u, a, c))) / wt(r, n, 0) +
             max(abs(1 / hi - (1 / mref(r) + x)), abs(1 / lo - (1 / mref(r) + x))) ** 2 * Q(r, 11, u, a, c) / wt(r, n, 1) +
             max(abs((lo - mref(r)) / 4), abs((hi - mref(r)) / 4)) ** 2 * Q(r, 12, u, a, c) / wt(r, n, 2) +
             64 * eta(r, n, 3) ** 2 * RG(r, 3, a, c) / wt(r, n, 3) + eta(r, n, 4) ** 2 * RG(r, 4, a, c) / wt(r, n, 4) +
             Q(r, 13, u, a, c) / wt(r, n, 5) + 64 * eta(r, n, 5) ** 2 * RG(r, 5, a, c) / wt(r, n, 6)) / d2(r) + NN(lo) ** 2 * RG(r, 6, a, c) / eps(r))
def gapline(n: Nat, x: Real) -> Real:
    t = (x - 1 / mass(n + 1)) / (1 / mass(n) - 1 / mass(n + 1))
    return t * (delta(n) - mass(n) / 4) + (1 - t) * (delta(n + 1) - mass(n + 1) / 4)
assert all(nstep(r) <= n or (
           ms(r, 0) <= ms(r, n) and ms(r, n + 1) <= ms(r, nstep(r)) and all(0 < wt(r, n, k) for k in range(7)) and sum(wt(r, n, k) for k in range(7)) <= 1 and
           (2 <= node(r, n) and node(r, n) + 1 < nid() and 0 < mass(node(r, n)) and mass(node(r, n)) < mass(node(r, n) + 1) and
            mass(node(r, n)) <= ms(r, n) and ms(r, n + 1) <= mass(node(r, n) + 1) and
            all(d1(r) + d2(r) <= gapline(node(r, n), 1 / ms(r, n + k)) + ms(r, n) / 4 for k in range(2))) and
           psd(nmode(r), lambda a, c: energy(r, ms(r, n), ms(r, n + 1), -eta(r, n, 2), a, c) - loss(r, n, a, c) - tiny * one(a, c)))
           for n in range(top(7)) for r in range(nrun()))
def reach(r: Nat) -> Real:
    return mass(0) if r == 0 else ms(r - 1, nstep(r - 1))
assert all(ms(r, 0) <= reach(r) and nstep(r) <= top(7) for r in range(nrun())) and lower <= 2 * al * reach(nrun())

# At the mass mup, the last run's first trial function lies below the threshold.
def mup() -> Real: ...
assert upper <= 0 or (0 < nrun() and 0 < mup() and 2 * al * mup() <= upper and 0 < nmode(nrun() - 1) and
                       show(energy(nrun() - 1, mup(), mup(), sqrt(miss(nrun() - 1, 2, mup(), mup() - mref(nrun() - 1))), 0, 0)) < 0)
```

The certificate's arrays, by value or by size: ymain: 524172; nterm: 663; nbas: 663; kind: 663 × 349; mon: 663 × 349 × 6; own: 663 × 349; sg: 663 × 349; shf: 663 × 6; cutv: 663; nh: 663; side: 663 × 4; yoff: 663; toff: 663; yfix: 2 × 524172; vb: 7 × 9; nvb = [1, 1, 9, 9, 9, 9, 9]; sb: 7 × 178; nsb = [178, 178, 52, 52, 52, 52, 52]; cnt: 7 × 3 × 280; lst: 7 × 3 × 280 × 98; place: 7 × 3 × 280 × 178; supp: 663 × 4763; mass = [0.09375, 0.09375, 0.09375, 0.15625, 0.28125, 0.40625, 0.455078125]; delta = [0.0, 0.0, 0.011436611778663064, 0.01927479953974398, 0.03224348477124295, 0.03385074195830384, 0.028320741404058936]; ysc: 663; const = [0.8203125, 0.75, 0.7728190709140108, 1.31231740855128, 2.4739687933088135, 3.88269426079205, 73.1892616376199]; gain = [0.0, 0.0, 0.052734375, 0.146484375, 0.474609375, 0.990234375, 19.8812255859375]; chisc = [0.0, 0.0, 3.0, 5.0, 9.0, 13.0, 233.0]; scale = [3.0, 3.0, 3.0, 5.0, 9.0, 13.0, 233.0]; kap: 7 × 5; nmon = 4763; nall = 9767; nrad = 280; ex: 9767 × 6; up: 7 × 4763; dn: 7 × 9767; rex: 280 × 6; nblk = 663; nlimb = 2; nid = 7; lamb: 2 × 7 × 114 × 4763; chi: 4763; ridx: 7 × 7 × 7 × 7; tg: 1160709; mix = 0.5; nrel = [114, 114, 114, 114, 114, 114, 114]; rel: 7 × 114 × 4; mref: 10; tw: 10; nnear = [18, 19, 20, 21, 23, 25, 24, 26, 28, 41]; d1: 10; d2: 10; eps: 10; sc: 10; cell: 10 × 6; ncell = [1494, 1499, 1497, 1495, 1504, 1504, 1493, 1501, 1505, 2705]; rt: 10 × 61; fc: 10 × 61 × 61; fn: 10 × 61 × 61; gc: 10 × 61 × 61; bc: 10 × 61 × 61; nrun = 10; nmode = [23, 24, 25, 27, 29, 31, 30, 32, 34, 61]; nt = [23, 24, 25, 27, 29, 31, 30, 32, 34, 61]; nx = [145, 151, 238, 237, 259, 276, 327, 401, 565, 3649]; xoff = [0, 145, 296, 534, 771, 1030, 1306, 1633, 2034, 2599]; xc: 10 × 3 × 61 × 3649; xlen: 10 × 3 × 61; nblock = [3, 3, 3, 3, 3, 3, 3, 3, 3, 3]; ms: 10 × 901; wt: 10 × 900 × 7; npair: 10 × 7; ndeg: 10 × 7; nstep = [88, 94, 90, 93, 151, 178, 159, 204, 336, 900]; pab: 10 × 7 × 338 × 2; pc: 10 × 7 × 3 × 338; cb: 10 × 2705; nbump = [30, 30, 30, 30, 30, 30, 30, 30, 30, 42]; bt: 10 × 42; bn: 10 × 42; ….

The calls to `show` printed:

```text
[-2.150478290689990667642816e-7 +/- 5.82e-26]
```

## Proof

Comments that start with `-->` or `/->` are Lean's own output: what is new in the first goal and its hypotheses before the next tactic, apart from very long entries. In them, … is a subterm that hasn't changed since that goal or hypothesis was last shown.

```lean
noncomputable section
namespace S
open Finset Real Filter Topology

/-! ## Functions with exponential decay -/
section Decay
variable {E : Type*} [NormedAddCommGroup E] [NormedSpace ℝ E] [FiniteDimensional ℝ E] [MeasureSpace E]
  [BorelSpace E] [(volume : Measure E).IsAddHaarMeasure]

def Dec (F : E → ℝ) : Prop :=
  AEStronglyMeasurable F volume ∧ ∃ C ε : ℝ, 0 < ε ∧ ∀ᵐ x, |F x| ≤ C * exp (-ε * ‖x‖)

/-- Growth slower than every exponential. -/
def Tame (F : E → ℝ) : Prop :=
  AEStronglyMeasurable F volume ∧ ∀ ε : ℝ, 0 < ε → ∃ C : ℝ, ∀ᵐ x, |F x| ≤ C * exp (ε * ‖x‖)

def L2 (F : E → ℝ) : Prop := MemLp F 2 volume
def ip (F G : E → ℝ) : ℝ := ∫ x, F x * G x
def n2 (F : E → ℝ) : ℝ := ∫ x, F x ^ 2
def nm (F : E → ℝ) : ℝ := √(n2 F)

variable {F G H : E → ℝ}

lemma exp_add_bound {a b C D ε δ t : ℝ} (ht : 0 ≤ t) (ha : a ≤ C * exp (-ε * t)) (hb : b ≤ D * exp (-δ * t)) :
    a + b ≤ (|C| + |D|) * exp (-(min ε δ) * t) := by
  rw [add_mul]
  --> ⊢ a + b ≤ |C| * rexp (-min ε δ * t) + |D| * rexp (-min ε δ * t)
  exact add_le_add (ha.trans (by gcongr; /-> ⊢ C ≤ |C| -/ exacts [le_abs_self _, min_le_left _ _]))
    (hb.trans (by gcongr; /-> ⊢ D ≤ |D| -/ exacts [le_abs_self _, min_le_right _ _]))

lemma Dec.congr (h : Dec F) (e : ∀ᵐ x, F x = G x) : Dec G := by
  obtain ⟨m, C, ε, hε, b⟩ := h
  --> m : AEStronglyMeasurable F volume;  C ε : ℝ;  hε : 0 < ε;  b : ∀ᵐ (x : E), |F x| ≤ C * rexp (-ε * ‖x‖)
  exact ⟨m.congr e, C, ε, hε, by filter_upwards [b, e] with x b e; /-> x : E;  b : |F x| ≤ C * rexp (-ε * ‖x‖);  e : F x = G x  ⊢ |G x| ≤ C * rexp (-ε * ‖x‖) -/ rwa [← e]⟩

lemma Dec.add (h : Dec F) (g : Dec G) : Dec fun x => F x + G x := by
  obtain ⟨m, C, ε, hε, b⟩ := h
  --> m : AEStronglyMeasurable F volume;  C ε : ℝ;  hε : 0 < ε;  b : ∀ᵐ (x : E), |F x| ≤ C * rexp (-ε * ‖x‖)
  obtain ⟨m', D, δ, hδ, b'⟩ := g
  --> m' : AEStronglyMeasurable G volume;  D δ : ℝ;  hδ : 0 < δ
  --> b' : ∀ᵐ (x : E), |G x| ≤ D * rexp (-δ * ‖x‖)
  refine ⟨m.add m', |C| + |D|, min ε δ, lt_min hε hδ, ?_⟩
  --> ⊢ ∀ᵐ (x : E), |(fun x => F x + G x) x| ≤ (|C| + |D|) * rexp (-min ε δ * ‖x‖)
  filter_upwards [b, b'] with x b b'
  --> x : E;  b : |F x| ≤ C * rexp (-ε * ‖x‖);  b' : |G x| ≤ D * rexp (-δ * ‖x‖)
  --> ⊢ |F x + G x| ≤ (|C| + |D|) * rexp (-min ε δ * ‖x‖)
  exact (abs_add_le _ _).trans (exp_add_bound (norm_nonneg _) b b')

lemma Dec.zero : Dec fun _ : E => (0 : ℝ) := ⟨by fun_prop, 0, 1, one_pos, by simp⟩

lemma Tame.dec (g : Tame G) (h : Dec F) : Dec fun x => G x * F x := by
  obtain ⟨m, C, ε, hε, b⟩ := h
  --> m : AEStronglyMeasurable F volume;  C ε : ℝ;  hε : 0 < ε;  b : ∀ᵐ (x : E), |F x| ≤ C * rexp (-ε * ‖x‖)
  obtain ⟨D, b'⟩ := g.2 (ε / 2) (by positivity)
  --> D : ℝ;  b' : ∀ᵐ (x : E), |G x| ≤ D * rexp (ε / 2 * ‖x‖)
  refine ⟨g.1.mul m, D * C, ε / 2, by positivity, ?_⟩
  --> ⊢ ∀ᵐ (x : E), |(fun x => G x * F x) x| ≤ D * C * rexp (-(ε / 2) * ‖x‖)
  filter_upwards [b, b'] with x b b'
  --> x : E;  b : |F x| ≤ C * rexp (-ε * ‖x‖);  b' : |G x| ≤ D * rexp (ε / 2 * ‖x‖)
  --> ⊢ |G x * F x| ≤ D * C * rexp (-(ε / 2) * ‖x‖)
  rw [abs_mul]
  --> ⊢ |G x| * |F x| ≤ D * C * rexp (-(ε / 2) * ‖x‖)
  refine (mul_le_mul b' b (abs_nonneg _) ((abs_nonneg _).trans b')).trans_eq ?_
  --> ⊢ D * rexp (ε / 2 * ‖x‖) * (C * rexp (-ε * ‖x‖)) = D * C * rexp (-(ε / 2) * ‖x‖)
  rw [mul_mul_mul_comm, ← exp_add]; /-> ⊢ D * C * rexp (ε / 2 * ‖x‖ + -ε * ‖x‖) = D * C * rexp (-(ε / 2) * ‖x‖) -/ ring_nf

lemma Tame.of_le (m : AEStronglyMeasurable F volume) (C D : ℝ) (h : ∀ᵐ x, |F x| ≤ C + D * ‖x‖) : Tame F := by
  refine ⟨m, fun ε hε => ⟨|C| + |D| / ε, ?_⟩⟩
  --> ε : ℝ;  hε : 0 < ε  ⊢ ∀ᵐ (x : E), |F x| ≤ (|C| + |D| / ε) * rexp (ε * ‖x‖)
  filter_upwards [h] with x h
  --> x : E;  h : |F x| ≤ C + D * ‖x‖
  have h1 := add_one_le_exp (ε * ‖x‖)
  --> h1 : ε * ‖x‖ + 1 ≤ rexp (ε * ‖x‖)
  have h2 : 0 ≤ ε * ‖x‖ := by positivity
  calc _ ≤ |C| + |D| * ‖x‖ := h.trans (by gcongr <;> exact le_abs_self _)
    _ = |C| * 1 + |D| / ε * (ε * ‖x‖) := by field_simp
    _ ≤ _ := by rw [add_mul]; /-> ⊢ |C| * 1 + |D| / ε * (ε * ‖x‖) ≤ |C| * rexp (ε * ‖x‖) + |D| / ε * rexp (ε * ‖x‖) -/ gcongr <;> linarith

lemma Tame.const (c : ℝ) : Tame fun _ : E => c := .of_le (by fun_prop) |c| 0 (by simp)

lemma Dec.tame (h : Dec F) : Tame F := by
  obtain ⟨m, C, ε, hε, b⟩ := h
  --> m : AEStronglyMeasurable F volume;  C ε : ℝ;  hε : 0 < ε;  b : ∀ᵐ (x : E), |F x| ≤ C * rexp (-ε * ‖x‖)
  refine ⟨m, fun δ hδ => ⟨|C|, ?_⟩⟩
  --> δ : ℝ;  hδ : 0 < δ  ⊢ ∀ᵐ (x : E), |F x| ≤ |C| * rexp (δ * ‖x‖)
  filter_upwards [b] with x b
  --> x : E;  b : |F x| ≤ C * rexp (-ε * ‖x‖)
  exact b.trans (by gcongr; exacts [le_abs_self _, by linarith])

lemma Tame.add (h : Tame F) (g : Tame G) : Tame fun x => F x + G x := by
  refine ⟨h.1.add g.1, fun ε hε => ?_⟩
  --> ε : ℝ;  hε : 0 < ε  ⊢ ∃ C, ∀ᵐ (x : E), |(fun x => F x + G x) x| ≤ C * rexp (ε * ‖x‖)
  obtain ⟨C, b⟩ := h.2 ε hε
  --> C : ℝ;  b : ∀ᵐ (x : E), |F x| ≤ C * rexp (ε * ‖x‖)
  obtain ⟨D, b'⟩ := g.2 ε hε
  --> D : ℝ;  b' : ∀ᵐ (x : E), |G x| ≤ D * rexp (ε * ‖x‖)
  exact ⟨C + D, by filter_upwards [b, b'] with x b b'; /-> x : E;  b : |F x| ≤ C * rexp (ε * ‖x‖);  b' : |G x| ≤ D * rexp (ε * ‖x‖)  ⊢ |F x + G x| ≤ (C + D) * rexp (ε * ‖x‖) -/ linarith [abs_add_le (F x) (G x)]⟩

lemma Tame.mul (h : Tame F) (g : Tame G) : Tame fun x => F x * G x := by
  refine ⟨h.1.mul g.1, fun ε hε => ?_⟩
  --> ε : ℝ;  hε : 0 < ε  ⊢ ∃ C, ∀ᵐ (x : E), |(fun x => F x * G x) x| ≤ C * rexp (ε * ‖x‖)
  obtain ⟨C, b⟩ := h.2 (ε / 2) (by positivity)
  --> C : ℝ;  b : ∀ᵐ (x : E), |F x| ≤ C * rexp (ε / 2 * ‖x‖)
  obtain ⟨D, b'⟩ := g.2 (ε / 2) (by positivity)
  --> D : ℝ;  b' : ∀ᵐ (x : E), |G x| ≤ D * rexp (ε / 2 * ‖x‖)
  refine ⟨C * D, ?_⟩
  --> ⊢ ∀ᵐ (x : E), |(fun x => F x * G x) x| ≤ C * D * rexp (ε * ‖x‖)
  filter_upwards [b, b'] with x b b'
  --> x : E;  b : |F x| ≤ C * rexp (ε / 2 * ‖x‖);  b' : |G x| ≤ D * rexp (ε / 2 * ‖x‖)
  --> ⊢ |F x * G x| ≤ C * D * rexp (ε * ‖x‖)
  rw [abs_mul]
  --> ⊢ |F x| * |G x| ≤ C * D * rexp (ε * ‖x‖)
  refine (mul_le_mul b b' (abs_nonneg _) ((abs_nonneg _).trans b)).trans_eq ?_
  --> ⊢ C * rexp (ε / 2 * ‖x‖) * (D * rexp (ε / 2 * ‖x‖)) = C * D * rexp (ε * ‖x‖)
  rw [mul_mul_mul_comm, ← exp_add]; /-> ⊢ C * D * rexp (ε / 2 * ‖x‖ + ε / 2 * ‖x‖) = C * D * rexp (ε * ‖x‖) -/ ring_nf

lemma sum_closed {α : Type*} (P : (α → ℝ) → Prop) (h0 : P fun _ => 0) (ha : ∀ F G, P F → P G → P fun x => F x + G x)
    {n : ℕ} {F : ℕ → α → ℝ} (h : ∀ i < n, P (F i)) : P fun x => ∑ i ∈ range n, F i x := by
  induction n with
  --> h : ∀ i < 0, P (F i)  ⊢ P fun x => ∑ i ∈ range 0, F i x
  | zero => simpa using h0
  --> ih : (∀ i < n, P (F i)) → P fun x => ∑ i ∈ range n, F i x;  h : ∀ i < n + 1, P (F i)
  --> ⊢ P fun x => ∑ i ∈ range (n + 1), F i x
  | succ n ih => simp only [sum_range_succ]; /-> ⊢ P fun x => ∑ i ∈ range n, F i x + F n x -/ exact ha _ _ (ih fun i hi => h i (by omega)) (h n (by omega))

lemma Tame.sum {n : ℕ} {F : ℕ → E → ℝ} (h : ∀ i < n, Tame (F i)) : Tame fun x => ∑ i ∈ range n, F i x :=
  sum_closed Tame (.const 0) (fun _ _ => .add) h
lemma Dec.sum {n : ℕ} {F : ℕ → E → ℝ} (h : ∀ i < n, Dec (F i)) : Dec fun x => ∑ i ∈ range n, F i x :=
  sum_closed Dec .zero (fun _ _ => .add) h
lemma Dec.smul (h : Dec F) (c : ℝ) : Dec fun x => c * F x := (Tame.const c).dec h
lemma Dec.mul (h : Dec F) (g : Dec G) : Dec fun x => F x * G x := h.tame.dec g
lemma Dec.sub (h : Dec F) (g : Dec G) : Dec fun x => F x - G x := by
  simpa [sub_eq_add_neg] using h.add (g.smul (-1))
lemma tame_norm : Tame fun x : E => ‖x‖ := .of_le (by fun_prop) 0 1 (by simp)
lemma Tame.pow (h : Tame F) (n : ℕ) : Tame fun x => F x ^ n := by
  induction n with
  --> ⊢ Tame fun x => F x ^ 0
  | zero => simpa using Tame.const 1
  --> ih : Tame fun x => F x ^ n  ⊢ Tame fun x => F x ^ (n + 1)
  | succ n ih => simpa only [pow_succ] using ih.mul h

lemma Dec.int (h : Dec F) : Integrable F := by
  set n := Module.finrank ℝ E + 1
  obtain ⟨-, C, ε, hε, b⟩ := (((Tame.const 1).add tame_norm).pow n).dec h
  --> C ε : ℝ;  hε : 0 < ε;  b : ∀ᵐ (x : E), |(fun x => (1 + ‖x‖) ^ n * F x) x| ≤ C * rexp (-ε * ‖x‖)
  refine ((integrable_one_add_norm (E := E) (μ := volume) (r := n) (by simp [n])).const_mul |C|).mono' h.1 ?_
  --> ⊢ ∀ᵐ (a : E), ‖F a‖ ≤ |C| * (1 + ‖a‖) ^ (-↑n)
  filter_upwards [b] with x b
  --> x : E;  b : |(1 + ‖x‖) ^ n * F x| ≤ C * rexp (-ε * ‖x‖)  ⊢ ‖F x‖ ≤ |C| * (1 + ‖x‖) ^ (-↑n)
  rw [rpow_neg (by positivity), rpow_natCast, le_mul_inv_iff₀ (by positivity), mul_comm]
  --> ⊢ (1 + ‖x‖) ^ n * ‖F x‖ ≤ |C|
  rw [abs_mul, abs_of_pos (by positivity)] at b
  --> b : (1 + ‖x‖) ^ n * |F x| ≤ C * rexp (-ε * ‖x‖)
  refine b.trans (le_trans ?_ (mul_one _).le)
  --> ⊢ C * rexp (-ε * ‖x‖) ≤ |C| * 1
  gcongr
  --> ⊢ C ≤ |C|
  exacts [le_abs_self _, exp_le_one_iff.2 (by nlinarith [norm_nonneg x])]

lemma dec_exp {ε : ℝ} (h : 0 < ε) : Dec fun x : E => exp (-ε * ‖x‖) := ⟨by fun_prop, 1, ε, h, by simp⟩
lemma Dec.l2 (h : Dec F) : L2 F := (memLp_two_iff_integrable_sq h.1).2 (by simpa only [sq] using (h.mul h).int)

lemma L2.add (h : L2 F) (g : L2 G) : L2 fun x => F x + G x := MemLp.add h g
lemma L2.sub (h : L2 F) (g : L2 G) : L2 fun x => F x - G x := MemLp.sub h g
lemma L2.smul (h : L2 F) (c : ℝ) : L2 fun x => c * F x := MemLp.const_mul h c
lemma L2.sum {n : ℕ} {F : ℕ → E → ℝ} (h : ∀ i < n, L2 (F i)) : L2 fun x => ∑ i ∈ range n, F i x :=
  sum_closed L2 Dec.zero.l2 (fun _ _ => .add) h
lemma L2.mul (h : L2 F) (g : L2 G) : Integrable fun x => F x * G x := MemLp.integrable_mul h g
lemma L2.sq (h : L2 F) : Integrable fun x => F x ^ 2 := MemLp.integrable_sq h
lemma L2.congr (h : L2 F) (e : ∀ᵐ x, F x = G x) : L2 G := MemLp.ae_eq e h
lemma L2.of_eq (h : L2 F) (e : ∀ x, F x = G x) : L2 G := h.congr (.of_forall e)

lemma ip_comm (F G : E → ℝ) : ip F G = ip G F := by simp only [ip, mul_comm]
lemma ip_self (F : E → ℝ) : ip F F = n2 F := by simp only [ip, n2, sq]
lemma n2_nonneg (F : E → ℝ) : 0 ≤ n2 F := integral_nonneg fun _ => sq_nonneg _
lemma nm_nonneg (F : E → ℝ) : 0 ≤ nm F := sqrt_nonneg _
lemma nm_sq (F : E → ℝ) : nm F ^ 2 = n2 F := sq_sqrt (n2_nonneg F)
lemma ip_add (f : L2 F) (g : L2 G) (h : L2 H) : ip (fun x => F x + G x) H = ip F H + ip G H := by
  simp only [ip, add_mul]; /-> ⊢ ∫ (x : E), F x * H x + G x * H x = (∫ (x : E), F x * H x) + ∫ (x : E), G x * H x -/ exact integral_add (f.mul h) (g.mul h)
lemma ip_sub (f : L2 F) (g : L2 G) (h : L2 H) : ip (fun x => F x - G x) H = ip F H - ip G H := by
  simp only [ip, sub_mul]; /-> ⊢ ∫ (x : E), F x * H x - G x * H x = (∫ (x : E), F x * H x) - ∫ (x : E), G x * H x -/ exact integral_sub (f.mul h) (g.mul h)
lemma ip_smul (c : ℝ) (F H : E → ℝ) : ip (fun x => c * F x) H = c * ip F H := by
  simp only [ip, mul_assoc, integral_const_mul]
lemma n2_smul (c : ℝ) (F : E → ℝ) : n2 (fun x => c * F x) = c ^ 2 * n2 F := by
  simp only [n2, mul_pow, integral_const_mul]
lemma nm_smul (c : ℝ) (F : E → ℝ) : nm (fun x => c * F x) = |c| * nm F := by
  rw [nm, n2_smul, sqrt_mul (sq_nonneg _), sqrt_sq_eq_abs, nm]
lemma n2_add (f : L2 F) (g : L2 G) : n2 (fun x => F x + G x) = n2 F + 2 * ip F G + n2 G := by
  rw [← ip_self, ip_add f g (f.add g), ip_comm F, ip_comm G, ip_add f g f, ip_add f g g, ip_self, ip_self, ip_comm G]; /-> ⊢ n2 F + ip F G + (ip F G + n2 G) = n2 F + 2 * ip F G + n2 G -/ ring
lemma abs_ip_le (f : L2 F) (g : L2 G) : |ip F G| ≤ nm F * nm G := by
  rw [nm, nm, ← sqrt_mul (n2_nonneg F)]
  --> ⊢ |ip F G| ≤ √(n2 F * n2 G)
  apply abs_le_sqrt
  --> ⊢ ip F G ^ 2 ≤ n2 F * n2 G
  have := discrim_le_zero (a := n2 F) (b := 2 * ip F G) (c := n2 G) fun t => by
    --> t : ℝ  ⊢ 0 ≤ n2 F * (t * t) + 2 * ip F G * t + n2 G
    have := n2_nonneg fun x => t * F x + G x
    --> this : 0 ≤ n2 fun x => t * F x + G x
    rw [n2_add (f.smul t) g, n2_smul, ip_smul] at this; /-> this : 0 ≤ t ^ 2 * n2 F + 2 * (t * ip F G) + n2 G -/ linarith
  --> this : discrim (n2 F) (2 * ip F G) (n2 G) ≤ 0
  rw [discrim] at this; /-> this : (2 * ip F G) ^ 2 - 4 * n2 F * n2 G ≤ 0 -/ linarith
lemma nm_add (f : L2 F) (g : L2 G) : nm (fun x => F x + G x) ≤ nm F + nm G := by
  refine sqrt_le_iff.2 ⟨add_nonneg (nm_nonneg _) (nm_nonneg _), ?_⟩
  --> ⊢ (n2 fun x => F x + G x) ≤ (nm F + nm G) ^ 2
  rw [n2_add f g, add_sq, nm_sq, nm_sq]; /-> ⊢ n2 F + 2 * ip F G + n2 G ≤ n2 F + 2 * nm F * nm G + n2 G -/ linarith [(abs_le.1 (abs_ip_le f g)).2]
lemma nm_le_add (f : L2 F) (g : L2 G) (e : ∀ x, H x = F x + G x) : nm H ≤ nm F + nm G := by
  rw [funext e]; /-> ⊢ (nm fun x => F x + G x) ≤ nm F + nm G -/ exact nm_add f g
lemma ip_sum {n : ℕ} {F : ℕ → E → ℝ} (c : ℕ → ℝ) (f : ∀ i < n, L2 (F i)) (h : L2 H) :
    ip (fun x => ∑ i ∈ range n, c i * F i x) H = ∑ i ∈ range n, c i * ip (F i) H := by
  simp only [ip, sum_mul, mul_assoc]
  --> ⊢ ∫ (x : E), ∑ x_1 ∈ range n, c x_1 * (F x_1 x * H x) = ∑ i ∈ range n, c i * ∫ (x : E), F i x * H x
  rw [integral_finset_sum _ fun i hi => ((f i (mem_range.1 hi)).mul h).const_mul _]
  --> ⊢ ∑ i ∈ range n, ∫ (a : E), c i * (F i a * H a) = ∑ i ∈ range n, c i * ∫ (x : E), F i x * H x
  simp only [integral_const_mul]
lemma ip_sums {n k : ℕ} {F G : ℕ → E → ℝ} (c d : ℕ → ℝ) (f : ∀ i < n, L2 (F i)) (g : ∀ i < k, L2 (G i)) :
    ip (fun x => ∑ i ∈ range n, c i * F i x) (fun x => ∑ j ∈ range k, d j * G j x) =
      ∑ i ∈ range n, ∑ j ∈ range k, c i * ip (F i) (G j) * d j := by
  rw [ip_sum c f (.sum fun i hi => (g i hi).smul _)]
  --> ⊢ (∑ i ∈ range n, c i * ip (F i) fun x => ∑ i ∈ range k, d i * G i x) = …
  refine sum_congr rfl fun i hi => ?_
  --> i : ℕ;  hi : i ∈ range n
  --> ⊢ (c i * ip (F i) fun x => ∑ i ∈ range k, d i * G i x) = ∑ j ∈ range k, c i * ip (F i) (G j) * d j
  rw [ip_comm, ip_sum d g (f i (mem_range.1 hi)), mul_sum]
  --> ⊢ ∑ i_1 ∈ range k, c i * (d i_1 * ip (G i_1) (F i)) = ∑ j ∈ range k, c i * ip (F i) (G j) * d j
  exact sum_congr rfl fun j _ => by rw [ip_comm]; /-> j : ℕ;  x✝ : j ∈ range k  ⊢ c i * (d j * ip (F i) (G j)) = c i * ip (F i) (G j) * d j -/ ring
end Decay

/-- An integrable function together with its integral. -/
def HI {α : Type*} [MeasurableSpace α] (μ : Measure α) (F : α → ℝ) (v : ℝ) : Prop := Integrable F μ ∧ ∫ x, F x ∂μ = v
section HI
variable {α : Type*} [MeasurableSpace α] {μ : Measure α} {F G : α → ℝ} {u v : ℝ}
lemma HI.of (h : Integrable F μ) : HI μ F (∫ x, F x ∂μ) := ⟨h, rfl⟩
lemma HI.add (f : HI μ F u) (g : HI μ G v) : HI μ (fun x => F x + G x) (u + v) :=
  ⟨f.1.add g.1, by rw [integral_add f.1 g.1, f.2, g.2]⟩
lemma HI.sub (f : HI μ F u) (g : HI μ G v) : HI μ (fun x => F x - G x) (u - v) :=
  ⟨f.1.sub g.1, by rw [integral_sub f.1 g.1, f.2, g.2]⟩
lemma HI.smul (f : HI μ F u) (c : ℝ) : HI μ (fun x => c * F x) (c * u) :=
  ⟨f.1.const_mul c, by rw [integral_const_mul, f.2]⟩
lemma HI.sum {ι : Type*} (s : Finset ι) {F : ι → α → ℝ} {u : ι → ℝ} (h : ∀ i ∈ s, HI μ (F i) (u i)) :
    HI μ (fun x => ∑ i ∈ s, F i x) (∑ i ∈ s, u i) :=
  ⟨integrable_finset_sum _ fun i hi => (h i hi).1, by
    rw [integral_finset_sum _ fun i hi => (h i hi).1]; exact sum_congr rfl fun i hi => (h i hi).2⟩
lemma HI.le (f : HI μ F u) (g : HI μ G v) (h : ∀ᵐ x ∂μ, F x ≤ G x) : u ≤ v := by
  rw [← f.2, ← g.2]; exact integral_mono_ae f.1 g.1 h
lemma HI.nonneg (f : HI μ F u) (h : ∀ᵐ x ∂μ, 0 ≤ F x) : 0 ≤ u := f.2 ▸ integral_nonneg_of_ae h
lemma HI.congr (f : HI μ F u) (h : ∀ᵐ x ∂μ, F x = G x) (e : u = v) : HI μ G v :=
  ⟨f.1.congr h, by rw [← integral_congr_ae h, f.2, e]⟩
lemma HI.eq (f : HI μ F u) (g : HI μ G v) (h : ∀ᵐ x ∂μ, F x = G x) : u = v := (f.congr h rfl).2.symm.trans g.2
end HI

/-! ## Jacobi coordinates `((R, r), ρ)` -/
abbrev Y := Space × Space
abbrev X := Y × Space
instance : (volume : Measure Y).IsAddHaarMeasure := Measure.prod.instIsAddHaarMeasure _ _
instance : (volume : Measure X).IsAddHaarMeasure := Measure.prod.instIsAddHaarMeasure _ _

lemma L2.hi {F G : X → ℝ} (f : L2 F) (g : L2 G) : HI volume (fun x => F x * G x) (ip F G) := .of (f.mul g)
lemma L2.hn {F : X → ℝ} (f : L2 F) : HI volume (fun x => F x ^ 2) (n2 F) := .of f.sq

def al : ℝ := partnerMass / (1 + partnerMass)
lemma pm_pos : 0 < partnerMass := by norm_num [partnerMass]
lemma al_pos : 0 < al := by have := pm_pos; unfold al; /-> this : 0 < partnerMass  ⊢ 0 < partnerMass / (1 + partnerMass) -/ positivity
lemma al_lt : al < 1 := by have := pm_pos; unfold al; /-> this : 0 < partnerMass  ⊢ partnerMass / (1 + partnerMass) < 1 -/ rw [div_lt_one] <;> linarith

/-- The six separations 12, 34, 31, 41, 32, 42 in terms of the Jacobi vectors. -/
def w (a k : ℕ) : ℝ :=
  if k = 0 then (if a = 0 then 1 else if a = 1 then 0 else if a < 4 then -al else 1 - al)
  else if k = 1 then (if a = 0 then 0 else if a = 1 then 1 else if a % 2 = 0 then 1 / 2 else -(1 / 2))
  else if a < 2 then 0 else 1
def xa (a : ℕ) (x : X) : Space := w a 0 • x.1.1 + w a 1 • x.1.2 + w a 2 • x.2
def rr (a : ℕ) (x : X) : ℝ := ‖xa a x‖
def nn (a : ℕ) (i : Fin 3) (x : X) : ℝ := xa a x i / rr a x
def ee (i : Fin 3) : Space := EuclideanSpace.single i 1
def dir (k : ℕ) (i : Fin 3) : X := if k = 0 then ((ee i, 0), 0) else if k = 1 then ((0, ee i), 0) else ((0, 0), ee i)
def Om (x : X) : Prop := ∀ a, xa a x ≠ 0

@[simp] lemma xa0 (x : X) : xa 0 x = x.1.1 := by simp [xa, w]
@[simp] lemma xa1 (x : X) : xa 1 x = x.1.2 := by simp [xa, w]
def xaL (a : ℕ) : X →ₗ[ℝ] Space where
  toFun := xa a
  map_add' x y := by simp only [xa, Prod.fst_add, Prod.snd_add]; /-> ⊢ w a 0 • (x.1.1 + y.1.1) + w a 1 • (x.1.2 + y.1.2) + w a 2 • (x.2 + y.2) = w a 0 • x.1.1 + w a 1 • x.1.2 + w a 2 • x.2 + (w a 0 • y.1.1 + w a 1 • y.1.2 + w a 2 • y.2) -/ module
  map_smul' c x := by simp only [xa, Prod.smul_fst, Prod.smul_snd, RingHom.id_apply]; /-> ⊢ w a 0 • c • x.1.1 + w a 1 • c • x.1.2 + w a 2 • c • x.2 = c • (w a 0 • x.1.1 + w a 1 • x.1.2 + w a 2 • x.2) -/ module
@[fun_prop] lemma xa_smooth (a : ℕ) {n : WithTop ℕ∞} : ContDiff ℝ n (xa a) := by unfold xa; /-> ⊢ ContDiff ℝ n fun x => w a 0 • x.1.1 + w a 1 • x.1.2 + w a 2 • x.2 -/ fun_prop
@[fun_prop] lemma xa_cont (a : ℕ) : Continuous (xa a) := by unfold xa; /-> ⊢ Continuous fun x => w a 0 • x.1.1 + w a 1 • x.1.2 + w a 2 • x.2 -/ fun_prop
@[fun_prop] lemma rr_cont (a : ℕ) : Continuous (rr a) := by unfold rr; /-> ⊢ Continuous fun x => ‖xa a x‖ -/ fun_prop
@[fun_prop] lemma nn_meas (a : ℕ) (i : Fin 3) : Measurable (nn a i) := by unfold nn; /-> ⊢ Measurable fun x => (xa a x).ofLp i / rr a x -/ fun_prop
lemma xa_dir (a k : ℕ) (i : Fin 3) : xa a (dir k i) = w a k • ee i := by
  unfold dir; split_ifs with h g <;> simp [xa, *]
  --> h : ¬k = 0;  g : ¬k = 1  ⊢ w a 2 • ee i = w a k • ee i
  simp [w, h, g]
lemma xa_line (a k : ℕ) (i : Fin 3) (x : X) (t : ℝ) : xa a (x + t • dir k i) = xa a x + t • w a k • ee i := by
  rw [← xa_dir]; /-> ⊢ xa a (x + t • dir k i) = xa a x + t • xa a (dir k i) -/ exact ((xaL a).map_add _ _).trans (congrArg _ ((xaL a).map_smul _ _))
lemma ee_apply (i j : Fin 3) : ee i j = if j = i then 1 else 0 := by simp [ee]
lemma w_one (a : ℕ) : w a (min a 2) = 1 := by
  rcases a with _ | _ | a <;> simp [w]
lemma rr_nonneg (a : ℕ) (x : X) : 0 ≤ rr a x := norm_nonneg _
lemma Om.pos {x : X} (h : Om x) (a : ℕ) : 0 < rr a x := norm_pos_iff.2 (h a)
lemma sp_sq (v : Space) : ‖v‖ ^ 2 = ∑ i, v i ^ 2 := by simp [EuclideanSpace.norm_sq_eq]
lemma Om.nn {x : X} (h : Om x) (a : ℕ) : ∑ i, nn a i x ^ 2 = 1 := by
  simp only [S.nn, div_pow, ← sum_div, ← sp_sq]; /-> ⊢ ‖xa a x‖ ^ 2 / rr a x ^ 2 = 1 -/ exact div_self (pow_pos (h.pos a) 2).ne'

lemma ae_coord (j : Fin 3) : ∀ᵐ x : X, ∀ a, xa a x j ≠ 0 := by
  refine ae_all_iff.2 fun a => ?_
  --> a : ℕ  ⊢ ∀ᵐ (a_1 : X), (xa a a_1).ofLp j ≠ 0
  have := Measure.addHaar_submodule (volume : Measure X) (LinearMap.ker ((EuclideanSpace.projₗ j).comp (xaL a))) fun h => by
    --> h : (EuclideanSpace.projₗ j ∘ₗ xaL a).ker = ⊤  ⊢ False
    have h1 : xa a (dir (min a 2) j) j = 0 := (Submodule.eq_top_iff'.1 h) (dir (min a 2) j)
    simp [xa_dir, w_one, ee] at h1
  --> this : volume ↑(EuclideanSpace.projₗ j ∘ₗ xaL a).ker = 0
  exact measure_eq_zero_iff_ae_notMem.1 this
lemma ae_om {P : X → Prop} (h : ∀ x, Om x → P x) : ∀ᵐ x, P x := by
  filter_upwards [ae_coord 0] with x hx using h x fun a e => hx a (by simp [e])

lemma tame_rr (a : ℕ) : Tame (rr a) :=
  .of_le (rr_cont a).aestronglyMeasurable 0 ‖(xaL a).toContinuousLinearMap‖ (.of_forall fun x => by
    --> ⊢ |rr a x| ≤ 0 + ‖LinearMap.toContinuousLinearMap (xaL a)‖ * ‖x‖
    rw [zero_add, abs_of_nonneg (rr_nonneg _ _)]; /-> ⊢ rr a x ≤ ‖LinearMap.toContinuousLinearMap (xaL a)‖ * ‖x‖ -/ exact (xaL a).toContinuousLinearMap.le_opNorm x)
lemma abs_nn (a : ℕ) (i : Fin 3) (x : X) : |nn a i x| ≤ 1 := by
  rw [nn, abs_div, abs_of_nonneg (rr_nonneg _ _)]
  --> ⊢ |(xa a x).ofLp i| / rr a x ≤ 1
  exact div_le_one_of_le₀ (PiLp.norm_apply_le (xa a x) i) (rr_nonneg _ _)
lemma tame_nn (a : ℕ) (i : Fin 3) : Tame (nn a i) :=
  .of_le (nn_meas a i).aestronglyMeasurable 1 0 (.of_forall fun x => by simpa using abs_nn a i x)

lemma int_inv_sq {ε : ℝ} (h : 0 < ε) : Integrable fun v : Space => exp (-ε * ‖v‖) / ‖v‖ ^ 2 := by
  refine (integrable_fun_norm_addHaar (volume : Measure Space) (f := fun r => exp (-ε * r) / r ^ 2)).2 ?_
  --> ⊢ IntegrableOn (fun y => y ^ (Module.finrank ℝ Space - 1) • (rexp (-ε * y) / y ^ 2)) (Set.Ioi 0) volume
  refine (exp_neg_integrableOn_Ioi 0 h).congr_fun (fun r (hr : 0 < r) => ?_) measurableSet_Ioi
  --> r : ℝ;  hr : 0 < r
  --> ⊢ (fun x => rexp (-ε * x)) r = r ^ (Module.finrank ℝ Space - 1) • (rexp (-ε * r) / r ^ 2)
  simp; /-> ⊢ rexp (-(ε * r)) = r ^ 2 * (rexp (-(ε * r)) / r ^ 2) -/ field_simp

lemma int_comp_equiv {A B : Type*} [NormedAddCommGroup A] [NormedSpace ℝ A] [FiniteDimensional ℝ A] [MeasureSpace A]
    [BorelSpace A] [(volume : Measure A).IsAddHaarMeasure] [NormedAddCommGroup B] [NormedSpace ℝ B] [FiniteDimensional ℝ B]
    [MeasureSpace B] [BorelSpace B] [(volume : Measure B).IsAddHaarMeasure] (e : A ≃L[ℝ] B) :
    ∃ c : ℝ, 0 < c ∧ ∀ F : B → ℝ, (Integrable F → Integrable fun x => F (e x)) ∧ ∫ x, F (e x) = c * ∫ y, F y := by
  have h := Measure.isAddLeftInvariant_eq_smul (Measure.map e volume) (volume : Measure B)
  --> h : Measure.map (⇑e) volume = (Measure.map (⇑e) volume).addHaarScalarFactor volume • volume
  have m := e.toHomeomorph.measurableEmbedding
  --> m : MeasurableEmbedding ⇑e.toHomeomorph
  refine ⟨Measure.addHaarScalarFactor (Measure.map e volume) (volume : Measure B),
    Measure.addHaarScalarFactor_pos_of_isAddHaarMeasure _ _, fun F => ⟨fun hF => m.integrable_map_iff.1 ?_, ?_⟩⟩
  --> F : B → ℝ;  hF : Integrable F volume  ⊢ Integrable F (Measure.map (⇑e.toHomeomorph) volume)
  · exact h.symm ▸ hF.smul_measure_nnreal
  --> F : B → ℝ
  --> ⊢ ∫ (x : A), F (e x) = ↑((Measure.map (⇑e) volume).addHaarScalarFactor volume) * ∫ (y : B), F y
  · refine (m.integral_map F).symm.trans ?_
    --> ⊢ ∫ (y : B), F y ∂Measure.map (⇑e.toHomeomorph) volume = …
    exact (congrArg (fun μ => ∫ y, F y ∂μ) h).trans (integral_smul_nnreal_measure _ _)

lemma Dec.over {F : X → ℝ} (h : Dec F) (a : ℕ) : L2 fun x => F x / rr a x := by
  have hm : AEStronglyMeasurable (fun x => F x / rr a x) volume :=
    (h.1.aemeasurable.div (rr_cont a).aemeasurable).aestronglyMeasurable
  refine (memLp_two_iff_integrable_sq hm).2 ?_
  --> ⊢ Integrable (fun x => (F x / rr a x) ^ 2) volume
  obtain ⟨L, hL⟩ : ∃ L : X →ₗ[ℝ] Y, ∀ x, L x = 0 → xa a x = 0 → x = 0 := by
    rcases a with _ | _ | a
    --> hm : AEStronglyMeasurable (fun x => F x / rr 0 x) volume
    --> ⊢ ∃ L, ∀ (x : X), L x = 0 → xa 0 x = 0 → x = 0
    · exact ⟨(LinearMap.snd ℝ _ _).prodMap LinearMap.id, by simp +contextual [Prod.ext_iff]⟩
    --> hm : AEStronglyMeasurable (fun x => F x / rr (0 + 1) x) volume
    --> ⊢ ∃ L, ∀ (x : X), L x = 0 → xa (0 + 1) x = 0 → x = 0
    · exact ⟨(LinearMap.fst ℝ _ _).prodMap LinearMap.id, by simp +contextual [Prod.ext_iff]⟩
    --> hm : AEStronglyMeasurable (fun x => F x / rr (a + 1 + 1) x) volume
    --> ⊢ ∃ L, ∀ (x : X), L x = 0 → xa (a + 1 + 1) x = 0 → x = 0
    · exact ⟨LinearMap.fst ℝ _ _, by simp +contextual [Prod.ext_iff, xa, w]⟩
  let e : X ≃L[ℝ] X := (LinearEquiv.ofInjectiveEndo (L.prod (xaL a))
    ((injective_iff_map_eq_zero _).2 fun x hx => hL x (congrArg Prod.fst hx) (congrArg Prod.snd hx))).toContinuousLinearEquiv
  obtain ⟨-, C, ε, hε, b⟩ := h.mul h
  --> C ε : ℝ;  hε : 0 < ε;  b : ∀ᵐ (x : X), |(fun x => F x * F x) x| ≤ C * rexp (-ε * ‖x‖)
  obtain ⟨K, hK, hb⟩ := (e : X →L[ℝ] X).bound
  --> K : ℝ;  hK : 0 < K;  hb : ∀ (x : X), ‖↑e x‖ ≤ K * ‖x‖
  have hδ : 0 < ε / (2 * K) := by positivity
  obtain ⟨c, -, hc⟩ := int_comp_equiv e
  --> c : ℝ
  --> hc : ∀ (F : X → ℝ), (Integrable F volume → Integrable (fun x => F (e x)) volume) ∧ ∫ (x : X), F (e x) = c * ∫ (y : X), F y
  refine (((hc _).1 ((dec_exp (E := Y) hδ).int.mul_prod (int_inv_sq hδ))).const_mul |C|).mono' (hm.pow 2) ?_
  --> ⊢ ∀ᵐ (a_1 : X), ‖(F a_1 / rr a a_1) ^ 2‖ ≤ |C| * (rexp (-(ε / (2 * K)) * ‖(e a_1).1‖) * (rexp (-(ε / (2 * K)) * ‖(e a_1).2‖) / ‖(e a_1).2‖ ^ 2))
  filter_upwards [b] with x b
  --> x : X;  b : |F x * F x| ≤ C * rexp (-ε * ‖x‖)
  --> ⊢ ‖(F x / rr a x) ^ 2‖ ≤ |C| * (rexp (-(ε / (2 * K)) * ‖(e x).1‖) * (rexp (-(ε / (2 * K)) * ‖(e x).2‖) / ‖(e x).2‖ ^ 2))
  rw [norm_of_nonneg (sq_nonneg _), div_pow, ← mul_div_assoc, ← mul_div_assoc, ← exp_add]
  --> ⊢ F x ^ 2 / rr a x ^ 2 ≤ |C| * rexp (-(ε / (2 * K)) * ‖(e x).1‖ + -(ε / (2 * K)) * ‖(e x).2‖) / ‖(e x).2‖ ^ 2
  refine div_le_div_of_nonneg_right ?_ (sq_nonneg (rr a x))
  --> ⊢ F x ^ 2 ≤ |C| * rexp (-(ε / (2 * K)) * ‖(e x).1‖ + -(ε / (2 * K)) * ‖(e x).2‖)
  rw [abs_mul_self, ← sq] at b
  --> b : F x ^ 2 ≤ C * rexp (-ε * ‖x‖)
  refine b.trans ?_
  --> ⊢ C * rexp (-ε * ‖x‖) ≤ |C| * rexp (-(ε / (2 * K)) * ‖(e x).1‖ + -(ε / (2 * K)) * ‖(e x).2‖)
  gcongr
  --> ⊢ C ≤ |C|
  · exact le_abs_self _
  --> ⊢ -ε * ‖x‖ ≤ -(ε / (2 * K)) * ‖(e x).1‖ + -(ε / (2 * K)) * ‖(e x).2‖
  have h1 : ‖(e x).1‖ + ‖(e x).2‖ ≤ 2 * K * ‖x‖ := by
    have : ‖e x‖ ≤ K * ‖x‖ := hb x
    linarith [norm_fst_le (e x), norm_snd_le (e x)]
  have h2 := mul_le_mul_of_nonneg_left h1 hδ.le
  --> h2 : ε / (2 * K) * (‖(e x).1‖ + ‖(e x).2‖) ≤ ε / (2 * K) * (2 * K * ‖x‖)
  rw [← mul_assoc, div_mul_cancel₀ _ (by positivity)] at h2
  --> h2 : ε / (2 * K) * (‖(e x).1‖ + ‖(e x).2‖) ≤ ε * ‖x‖
  linarith

/-! ## Partial derivatives away from the collisions -/
def HD (k : ℕ) (i : Fin 3) (F F' : X → ℝ) : Prop := ∀ x, Om x → HasDerivAt (fun t : ℝ => F (x + t • dir k i)) (F' x) 0
def pd (k : ℕ) (i : Fin 3) (F : X → ℝ) (x : X) : ℝ := lineDeriv ℝ F x (dir k i)

section HD
variable {k : ℕ} {i : Fin 3} {F G F' G' : X → ℝ}
lemma HD.pd (h : HD k i F F') {x : X} (o : Om x) : pd k i F x = F' x := (h x o).deriv
lemma HD.to (h : HD k i F F') (e : ∀ x, Om x → F' x = G' x) : HD k i F G' := fun x o => e x o ▸ h x o
lemma HD.const (c : ℝ) : HD k i (fun _ => c) fun _ => 0 := fun _ _ => hasDerivAt_const _ _
lemma HD.add (f : HD k i F F') (g : HD k i G G') : HD k i (fun x => F x + G x) fun x => F' x + G' x :=
  fun x o => (f x o).add (g x o)
lemma HD.mul (f : HD k i F F') (g : HD k i G G') : HD k i (fun x => F x * G x) fun x => F' x * G x + F x * G' x :=
  fun x o => by simpa only [zero_smul, add_zero] using (f x o).fun_mul (g x o)
lemma HD.smul (f : HD k i F F') (c : ℝ) : HD k i (fun x => c * F x) fun x => c * F' x := fun x o => (f x o).const_mul c
lemma HD.sum {n : ℕ} {F F' : ℕ → X → ℝ} (h : ∀ j < n, HD k i (F j) (F' j)) :
    HD k i (fun x => ∑ j ∈ range n, F j x) fun x => ∑ j ∈ range n, F' j x :=
  fun x o => HasDerivAt.fun_sum fun j hj => h j (mem_range.1 hj) x o
lemma HD.comp (f : HD k i F F') {g : ℝ → ℝ} (h : ∀ x, Om x → HasDerivAt g (G' x) (F x)) :
    HD k i (fun x => g (F x)) fun x => G' x * F' x :=
  fun x o => (h x o).comp_of_eq 0 (f x o) (by simp)
lemma HD.div (f : HD k i F F') (g : HD k i G G') (h : ∀ x, Om x → G x ≠ 0) :
    HD k i (fun x => F x / G x) fun x => (F' x * G x - F x * G' x) / G x ^ 2 :=
  fun x o => by simpa only [zero_smul, add_zero] using (f x o).fun_div (g x o) (by simpa using h x o)
lemma hd_xa (a : ℕ) (j : Fin 3) : HD k i (fun x => xa a x j) fun _ => w a k * ee i j := fun x _ => by
  --> ⊢ HasDerivAt (fun t => (fun x => (xa a x).ofLp j) (x + t • dir k i)) ((fun x => w a k * (ee i).ofLp j) x) 0
  simp only [xa_line, PiLp.add_apply, PiLp.smul_apply, smul_eq_mul]
  --> ⊢ HasDerivAt (fun t => (xa a x).ofLp j + t * (w a k * (ee i).ofLp j)) (w a k * (ee i).ofLp j) 0
  exact (hasDerivAt_mul_const _).const_add _
lemma hd_rr (a : ℕ) : HD k i (rr a) fun x => w a k * nn a i x := fun x o => by
  --> ⊢ HasDerivAt (fun t => rr a (x + t • dir k i)) ((fun x => w a k * nn a i x) x) 0
  have h := (HasDerivAt.fun_sum (u := univ) fun j _ => (hd_xa (k := k) (i := i) a j x o).fun_pow 2).sqrt
    (by rw [← sp_sq]; /-> ⊢ ‖xa a (x + 0 • dir k i)‖ ^ 2 ≠ 0 -/ simpa using o a)
  --> h : HasDerivAt (fun y => √(∑ i_1, (fun x => (xa a x).ofLp i_1) (x + y • dir k i) ^ 2)) ((∑ i_1, ↑2 * (fun x => (xa a x).ofLp i_1) (x + 0 • dir k i) ^ (2 - 1) * (fun x => w a k * (ee i).ofLp i_1) x) / (2 * √(∑ i_1, (fun x => (xa a x).ofLp i_1) (x + 0 • dir k i) ^ 2))) 0
  simp only [← sp_sq, sqrt_sq (norm_nonneg _)] at h
  --> h : HasDerivAt (fun y => ‖xa a (x + y • dir k i)‖) ((∑ x_1, ↑2 * (xa a (x + 0 • dir k i)).ofLp x_1 ^ (2 - 1) * (w a k * (ee i).ofLp x_1)) / (2 * ‖xa a (x + 0 • dir k i)‖)) 0
  refine h.congr_deriv ?_
  --> ⊢ (∑ x_1, ↑2 * (xa a (x + 0 • dir k i)).ofLp x_1 ^ (2 - 1) * (w a k * (ee i).ofLp x_1)) / (2 * ‖xa a (x + 0 • dir k i)‖) = (fun x => w a k * nn a i x) x
  simp [ee_apply, nn, rr]; /-> ⊢ 2 * (xa a x).ofLp i * w a k / (2 * ‖xa a x‖) = w a k * ((xa a x).ofLp i / ‖xa a x‖) -/ ring
lemma hd_nn (a : ℕ) : HD k i (nn a i) fun x => w a k * (1 - nn a i x ^ 2) / rr a x :=
  ((hd_xa a i).div (hd_rr a) fun x o => (o.pos a).ne').to fun x o => by
    --> ⊢ (w a k * (ee i).ofLp i * rr a x - (xa a x).ofLp i * (w a k * nn a i x)) / rr a x ^ 2 = w a k * (1 - nn a i x ^ 2) / rr a x
    have := o.pos a
    --> this : 0 < rr a x
    simp only [ee_apply, if_true, nn]; /-> ⊢ (w a k * 1 * rr a x - (xa a x).ofLp i * (w a k * ((xa a x).ofLp i / rr a x))) / rr a x ^ 2 = w a k * (1 - ((xa a x).ofLp i / rr a x) ^ 2) / rr a x -/ field_simp

/-- Integration by parts: almost every coordinate line misses the collisions. -/
lemma HD.ibp (h : HD k i F F') (f : Integrable F) (f' : Integrable F') : HI volume F' 0 := by
  classical
  let T : Set X := {x | ∀ a, xa a x (i + 1) ≠ 0}
  have e (G : X → ℝ) : G =ᵐ[volume] T.indicator G := by
    filter_upwards [ae_coord (i + 1)] with x hx using (Set.indicator_of_mem (s := T) hx G).symm
  have := integral_bilinear_hasLineDerivAt_right_eq_neg_left_of_integrable (μ := (volume : Measure X))
    (f := fun _ => (1 : ℝ)) (f' := fun _ => 0) (g := T.indicator F) (g' := T.indicator F') (v := dir k i)
    (B := ContinuousLinearMap.mul ℝ ℝ) (by simp) (by simpa using f'.congr (e F')) (by simpa using f.congr (e F))
    (fun x _ => hasDerivAt_const _ _) (fun x _ => by
      --> x : X;  x✝ : x ∈ tsupport fun x => 1
      --> ⊢ HasLineDerivAt ℝ (T.indicator F) (T.indicator F' x) x (dir k i)
      have hT (t : ℝ) : x + t • dir k i ∈ T ↔ x ∈ T := by simp [T, xa_line, ee_apply]
      simp only [HasLineDerivAt, Set.indicator_apply, hT]
      --> ⊢ HasDerivAt (fun t => if x ∈ T then F (x + t • dir k i) else 0) (if x ∈ T then F' x else 0) 0
      split_ifs with hx
      --> hx : x ∈ T  ⊢ HasDerivAt (fun t => F (x + t • dir k i)) (F' x) 0
      exacts [h x fun a e => hx a (by simp [e]), hasDerivAt_const _ _])
  --> this : ∫ (x : X), ((ContinuousLinearMap.mul ℝ ℝ) 1) (T.indicator F' x) = -∫ (x : X), ((ContinuousLinearMap.mul ℝ ℝ) 0) (T.indicator F x)
  exact ⟨f', by rw [integral_congr_ae (e F')]; /-> ⊢ ∫ (a : X), T.indicator F' a = 0 -/ simpa using this⟩

lemma Dec.over_int (h : Dec F) (a : ℕ) : Integrable fun x => F x / rr a x := by
  obtain ⟨m, C, ε, hε, b⟩ := h
  --> m : AEStronglyMeasurable F volume;  C ε : ℝ;  hε : 0 < ε;  b : ∀ᵐ (x : X), |F x| ≤ C * rexp (-ε * ‖x‖)
  have d := dec_exp (E := X) (half_pos hε)
  --> d : Dec fun x => rexp (-(ε / 2) * ‖x‖)
  refine (((d.over a).mul d.l2).const_mul C).mono' (m.aemeasurable.div (rr_cont a).aemeasurable).aestronglyMeasurable ?_
  --> ⊢ ∀ᵐ (a_1 : X), ‖F a_1 / rr a a_1‖ ≤ C * (rexp (-(ε / 2) * ‖a_1‖) / rr a a_1 * rexp (-(ε / 2) * ‖a_1‖))
  filter_upwards [b] with x b
  --> x : X;  b : |F x| ≤ C * rexp (-ε * ‖x‖)
  --> ⊢ ‖F x / rr a x‖ ≤ C * (rexp (-(ε / 2) * ‖x‖) / rr a x * rexp (-(ε / 2) * ‖x‖))
  rw [norm_div, norm_of_nonneg (rr_nonneg _ _), div_mul_eq_mul_div, ← exp_add, ← mul_div_assoc]
  --> ⊢ ‖F x‖ / rr a x ≤ C * rexp (-(ε / 2) * ‖x‖ + -(ε / 2) * ‖x‖) / rr a x
  exact div_le_div_of_nonneg_right (b.trans_eq (by ring_nf)) (rr_nonneg _ _)

/-- The divergence of `F n_a` integrates to zero. -/
lemma div_zero {F' : Fin 3 → X → ℝ} (f : Dec F) (h : ∀ i, HD k i F (F' i)) (f' : ∀ i, Dec (F' i)) (a : ℕ) :
    HI volume (fun x => 2 * w a k * F x / rr a x + ∑ i, nn a i x * F' i x) 0 := by
  refine (HI.sum univ fun i _ => ((hd_nn a).mul (h i)).ibp ((tame_nn a i).dec f).int
    (Integrable.add ?_ ((tame_nn a i).dec (f' i)).int)).congr (ae_om fun x o => ?_) (by simp)
  --> i : Fin 3;  x✝ : i ∈ univ  ⊢ Integrable (fun x => w a k * (1 - nn a i x ^ 2) / rr a x * F x) volume
  · exact (((f.sub (((tame_nn a i).pow 2).dec f)).smul (w a k)).over_int a).congr (.of_forall fun x => by ring)
  --> x : X;  o : Om x  ⊢ ∑ i, (w a k * (1 - nn a i x ^ 2) / rr a x * F x + nn a i x * F' i x) = …
  · have := o.nn a
    --> this : ∑ i, nn a i x ^ 2 = 1
    simp only [Fin.sum_univ_three] at *
    --> this : nn a 0 x ^ 2 + nn a 1 x ^ 2 + nn a 2 x ^ 2 = 1
    --> ⊢ w a k * (1 - nn a 0 x ^ 2) / rr a x * F x + nn a 0 x * F' 0 x + (w a k * (1 - nn a 1 x ^ 2) / rr a x * F x + nn a 1 x * F' 1 x) + (w a k * (1 - nn a 2 x ^ 2) / rr a x * F x + nn a 2 x * F' 2 x) = 2 * w a k * F x / rr a x + (nn a 0 x * F' 0 x + nn a 1 x * F' 1 x + nn a 2 x * F' 2 x)
    linear_combination (-(w a k * F x / rr a x)) * this

lemma hardy {F' : Fin 3 → X → ℝ} (f : Dec F) (h : ∀ i, HD k i F (F' i)) (f' : ∀ i, Dec (F' i)) (a : ℕ) :
    w a k ^ 2 * n2 (fun x => F x / rr a x) ≤ 4 * ∑ i, n2 (F' i) := by
  have H (i : Fin 3) : HI volume (fun x => w a k * (F x / rr a x) ^ 2 - 2 * w a k * (nn a i x * F x / rr a x) ^ 2
      + 2 * (nn a i x * F x / rr a x * F' i x)) 0 := by
    have d := ((tame_nn a i).dec f).over a
    --> d : L2 fun x => nn a i x * F x / rr a x
    refine ((((hd_nn a).mul ((h i).mul (h i))).div (hd_rr a) fun x o => (o.pos a).ne').to fun x o => ?_).ibp
      (((tame_nn a i).dec (f.mul f)).over_int a)
      ((((f.over a).sq.const_mul _).sub (d.sq.const_mul _)).add ((d.mul (f' i).l2).const_mul _))
    --> x : X;  o : Om x
    --> ⊢ ((w a k * (1 - nn a i x ^ 2) / rr a x * (F x * F x) + nn a i x * (F' i x * F x + F x * F' i x)) * rr a x - nn a i x * (F x * F x) * (w a k * nn a i x)) / rr a x ^ 2 = …
    have := o.pos a
    --> this : 0 < rr a x
    field_simp; /-> ⊢ F x * (w a k * (1 - nn a i x ^ 2) * F x + nn a i x * rr a x * F' i x * (1 + 1) - w a k * nn a i x ^ 2 * F x) = F x * (w a k * F x * (1 - nn a i x ^ 2 * 2) + nn a i x * rr a x * F' i x * 2) -/ ring
  have := (((HI.sum univ fun i _ => (H i).smul (2 * w a k)).add ((HI.sum univ fun i _ => (f' i).l2.hn).smul 4)).sub
    ((f.over a).hn.smul (w a k ^ 2))).nonneg (ae_om fun x o => by
      --> x : X;  o : Om x
      --> ⊢ 0 ≤ ∑ i, 2 * w a k * (w a k * (F x / rr a x) ^ 2 - 2 * w a k * (nn a i x * F x / rr a x) ^ 2 + 2 * (nn a i x * F x / rr a x * F' i x)) + 4 * ∑ i, F' i x ^ 2 - w a k ^ 2 * (F x / rr a x) ^ 2
      refine (sum_nonneg (s := univ) fun i _ => sq_nonneg (2 * F' i x + w a k * (nn a i x * F x / rr a x))).trans_eq ?_
      --> ⊢ ∑ i, (2 * F' i x + w a k * (nn a i x * F x / rr a x)) ^ 2 = …
      have := o.nn a
      --> this : ∑ i, nn a i x ^ 2 = 1
      simp only [Fin.sum_univ_three] at *
      --> this : nn a 0 x ^ 2 + nn a 1 x ^ 2 + nn a 2 x ^ 2 = 1  ⊢ (long)
      linear_combination (5 * (w a k * F x / rr a x) ^ 2) * this)
  --> this : 0 ≤ ∑ i, 2 * w a k * 0 + 4 * ∑ i, n2 (F' i) - w a k ^ 2 * n2 fun x => F x / rr a x
  simpa using this
end HD

/-! ## The class of trial functions and the quadratic form -/
structure Nice (F : X → ℝ) : Prop where
  dec : Dec F
  smooth : ∀ x, Om x → ContDiffAt ℝ 1 F x
  ex : ∀ k i, ∃ F', HD k i F F' ∧ Dec F'
structure Mult (F : X → ℝ) : Prop where
  tame : Tame F
  smooth : ∀ x, Om x → ContDiffAt ℝ 1 F x
  ex : ∀ k i, ∃ F', HD k i F F' ∧ Tame F'

def chg (a : ℕ) : ℝ := if a = 2 ∨ a = 5 then 1 else -1
def kin (k : ℕ) (F G : X → ℝ) : ℝ := ∑ i, ip (pd k i F) (pd k i G)
def cou (a : ℕ) (F G : X → ℝ) : ℝ := ip (fun x => F x / rr a x) G
def pot (F G : X → ℝ) : ℝ := ∑ a ∈ range 6, chg a * cou a F G
def cc (m : ℝ) : ℝ := 1 / m / 4 + al * (1 - al)
/-- The Hamiltonian minus the threshold, in units where the heavy atom has reduced mass 1/2. -/
def qq (m : ℝ) (F G : X → ℝ) : ℝ :=
  kin 0 F G + 1 / m * kin 1 F G + cc m * kin 2 F G + pot F G + (1 + m) / 4 * ip F G
def WW (x : X) : ℝ := 1 / rr 2 x - 1 / rr 3 x - 1 / rr 4 x + 1 / rr 5 x

section Nice
variable {F G H : X → ℝ}
lemma Nice.hd (h : Nice F) (k : ℕ) (i : Fin 3) : HD k i F (pd k i F) := by
  obtain ⟨F', d, -⟩ := h.ex k i; /-> F' : X → ℝ;  d : HD k i F F' -/ exact d.to fun x o => (d.pd o).symm
lemma Nice.dd (h : Nice F) (k : ℕ) (i : Fin 3) : Dec (pd k i F) := by
  obtain ⟨F', d, e⟩ := h.ex k i; /-> F' : X → ℝ;  d : HD k i F F';  e : Dec F' -/ exact e.congr (ae_om fun x o => (d.pd o).symm)
lemma Nice.l2 (h : Nice F) : L2 F := h.dec.l2
lemma Nice.add (f : Nice F) (g : Nice G) : Nice fun x => F x + G x :=
  ⟨f.dec.add g.dec, fun x o => (f.smooth x o).add (g.smooth x o), fun k i => ⟨_, (f.hd k i).add (g.hd k i), (f.dd k i).add (g.dd k i)⟩⟩
lemma Mult.const (c : ℝ) : Mult fun _ => c := ⟨.const c, fun _ _ => contDiffAt_const, fun _ _ => ⟨_, .const c, .const 0⟩⟩
lemma Mult.nice (g : Mult G) (f : Nice F) : Nice fun x => G x * F x :=
  ⟨g.tame.dec f.dec, fun x o => (g.smooth x o).mul (f.smooth x o), fun k i =>
    let ⟨_, d, t⟩ := g.ex k i; ⟨_, d.mul (f.hd k i), (t.dec f.dec).add (g.tame.dec (f.dd k i))⟩⟩
lemma Nice.mult (f : Nice F) : Mult F := ⟨f.dec.tame, f.smooth, fun k i => ⟨_, f.hd k i, (f.dd k i).tame⟩⟩
lemma Mult.add (f : Mult F) (g : Mult G) : Mult fun x => F x + G x :=
  ⟨f.tame.add g.tame, fun x o => (f.smooth x o).add (g.smooth x o), fun k i =>
    let ⟨_, d, t⟩ := f.ex k i; let ⟨_, e, u⟩ := g.ex k i; ⟨_, d.add e, t.add u⟩⟩
lemma Mult.mul (f : Mult F) (g : Mult G) : Mult fun x => F x * G x :=
  ⟨f.tame.mul g.tame, fun x o => (f.smooth x o).mul (g.smooth x o), fun k i =>
    let ⟨_, d, t⟩ := f.ex k i; let ⟨_, e, u⟩ := g.ex k i; ⟨_, d.mul e, (t.mul g.tame).add (f.tame.mul u)⟩⟩
lemma Mult.sum {n : ℕ} {F : ℕ → X → ℝ} (h : ∀ i < n, Mult (F i)) : Mult fun x => ∑ i ∈ range n, F i x :=
  sum_closed Mult (.const 0) (fun _ _ => .add) h
lemma Nice.smul (f : Nice F) (c : ℝ) : Nice fun x => c * F x := (Mult.const c).nice f
lemma Nice.sub (f : Nice F) (g : Nice G) : Nice fun x => F x - G x := by
  simpa [sub_eq_add_neg] using f.add (g.smul (-1))
lemma Nice.zero : Nice fun _ => 0 := ⟨.zero, fun _ _ => contDiffAt_const, fun _ _ => ⟨_, .const 0, .zero⟩⟩
lemma Nice.sum {n : ℕ} {F : ℕ → X → ℝ} (h : ∀ i < n, Nice (F i)) : Nice fun x => ∑ i ∈ range n, F i x :=
  sum_closed Nice .zero (fun _ _ => .add) h
lemma Dec.ww (f : Dec F) : L2 fun x => WW x * F x :=
  ((((f.over 2).sub (f.over 3)).sub (f.over 4)).add (f.over 5)).of_eq fun x => by unfold WW; /-> ⊢ F x / rr 2 x - F x / rr 3 x - F x / rr 4 x + F x / rr 5 x = (1 / rr 2 x - 1 / rr 3 x - 1 / rr 4 x + 1 / rr 5 x) * F x -/ ring

lemma Nice.hkin (f : Nice F) (g : Nice G) (k : ℕ) : HI volume (fun x => ∑ i, pd k i F x * pd k i G x) (kin k F G) :=
  .sum _ fun i _ => (f.dd k i).l2.hi (g.dd k i).l2
lemma Nice.hcou (f : Nice F) (g : Nice G) (a : ℕ) : HI volume (fun x => F x / rr a x * G x) (cou a F G) :=
  (f.dec.over a).hi g.l2
lemma Nice.hpot (f : Nice F) (g : Nice G) : HI volume (fun x => (∑ a ∈ range 6, chg a / rr a x) * F x * G x) (pot F G) :=
  (HI.sum _ fun a _ => (f.hcou g a).smul (chg a)).congr (.of_forall fun x => by
    --> ⊢ ∑ i ∈ range 6, chg i * (F x / rr i x * G x) = (∑ a ∈ range 6, chg a / rr a x) * F x * G x
    simp only [sum_mul]; exact sum_congr rfl fun a _ => by ring) rfl
lemma pot_eq (f : Nice F) (g : Nice G) : pot F G = ip (fun x => WW x * F x) G - cou 0 F G - cou 1 F G :=
  (f.hpot g).eq (((f.dec.ww.hi g.l2).sub (f.hcou g 0)).sub (f.hcou g 1)) (.of_forall fun x => by
    --> ⊢ (∑ a ∈ range 6, chg a / rr a x) * F x * G x = WW x * F x * G x - F x / rr 0 x * G x - F x / rr 1 x * G x
    simp [sum_range_succ, chg, WW]; /-> ⊢ (-1 / rr 0 x + -1 / rr 1 x + (rr 2 x)⁻¹ + -1 / rr 3 x + -1 / rr 4 x + (rr 5 x)⁻¹) * F x * G x = ((rr 2 x)⁻¹ - (rr 3 x)⁻¹ - (rr 4 x)⁻¹ + (rr 5 x)⁻¹) * F x * G x - F x / rr 0 x * G x - F x / rr 1 x * G x -/ ring)
lemma kin_comm (k : ℕ) (F G : X → ℝ) : kin k F G = kin k G F := sum_congr rfl fun _ _ => ip_comm _ _
lemma cou_comm (a : ℕ) (F G : X → ℝ) : cou a F G = cou a G F := by unfold cou ip; congr 1; ext x; /-> x : X  ⊢ (fun x => F x / rr a x) x * G x = (fun x => G x / rr a x) x * F x -/ ring
lemma kin_nonneg (k : ℕ) (F : X → ℝ) : 0 ≤ kin k F F := sum_nonneg fun _ _ => by rw [ip_self]; /-> ⊢ 0 ≤ n2 (pd k x✝¹ F) -/ exact n2_nonneg _
lemma qq_comm (m : ℝ) (F G : X → ℝ) : qq m F G = qq m G F := by
  simp only [qq, pot, kin_comm _ F, cou_comm _ F, ip_comm F]
lemma kin_add (f : Nice F) (g : Nice G) (h : Nice H) (k : ℕ) : kin k (fun x => F x + G x) H = kin k F H + kin k G H :=
  ((f.add g).hkin h k).eq ((f.hkin h k).add (g.hkin h k)) (ae_om fun x o => by
    --> ⊢ ∑ i, pd k i (fun x => F x + G x) x * pd k i H x = ∑ i, pd k i F x * pd k i H x + ∑ i, pd k i G x * pd k i H x
    simp only [((f.hd k _).add (g.hd k _)).pd o, add_mul, sum_add_distrib])
lemma qq_add (m : ℝ) (f : Nice F) (g : Nice G) (h : Nice H) : qq m (fun x => F x + G x) H = qq m F H + qq m G H := by
  have := ((f.add g).hpot h).eq ((f.hpot h).add (g.hpot h)) (.of_forall fun x => by ring)
  --> this : pot (fun x => F x + G x) H = pot F H + pot G H
  simp only [qq, kin_add f g h, this, ip_add f.l2 g.l2 h.l2]; /-> ⊢ kin 0 F H + kin 0 G H + 1 / m * (kin 1 F H + kin 1 G H) + cc m * (kin 2 F H + kin 2 G H) + (pot F H + pot G H) + (1 + m) / 4 * (ip F H + ip G H) = kin 0 F H + 1 / m * kin 1 F H + cc m * kin 2 F H + pot F H + (1 + m) / 4 * ip F H + (kin 0 G H + 1 / m * kin 1 G H + cc m * kin 2 G H + pot G H + (1 + m) / 4 * ip G H) -/ ring
lemma qq_sq (m : ℝ) (f : Nice F) (g : Nice G) (e : ∀ x, H x = F x + G x) : qq m H H = qq m F F + 2 * qq m F G + qq m G G := by
  rw [funext e, qq_add m f g (f.add g), qq_comm m F, qq_comm m G, qq_add m f g f, qq_add m f g g, qq_comm m G F]; /-> ⊢ qq m F F + qq m F G + (qq m F G + qq m G G) = qq m F F + 2 * qq m F G + qq m G G -/ ring

/-- The hydrogen form, factorised through its ground state. -/
lemma hyd (f : Nice F) (g : Nice G) {k : ℕ} (hk : k < 2) (b : ℝ) :
    HI volume (fun x => ∑ i, (pd k i F x + b * nn k i x * F x) * (pd k i G x + b * nn k i x * G x))
      (kin k F G - 2 * b * cou k F G + b ^ 2 * ip F G) := by
  have d := div_zero (f.dec.mul g.dec) (fun i => (f.hd k i).mul (g.hd k i))
    (fun i => ((f.dd k i).mul g.dec).add (f.dec.mul (g.dd k i))) k
  --> d : HI volume (fun x => 2 * w k k * (F x * G x) / rr k x + ∑ i, nn k i x * (pd k i F x * G x + F x * pd k i G x)) 0
  refine ((((f.hkin g k).sub ((f.hcou g k).smul (2 * b))).add ((f.l2.hi g.l2).smul (b ^ 2))).add (d.smul b)).congr
    (ae_om fun x o => ?_) (by ring)
  --> x : X;  o : Om x
  --> ⊢ ∑ i, pd k i F x * pd k i G x - 2 * b * (F x / rr k x * G x) + b ^ 2 * (F x * G x) + b * (2 * w k k * (F x * G x) / rr k x + ∑ i, nn k i x * (pd k i F x * G x + F x * pd k i G x)) = …
  have := o.nn k
  --> this : ∑ i, nn k i x ^ 2 = 1
  have hw : w k k = 1 := by interval_cases k <;> simp [w]
  simp only [Fin.sum_univ_three, hw] at *
  --> d : HI volume (fun x => 2 * 1 * (F x * G x) / rr k x + (nn k 0 x * (pd k 0 F x * G x + F x * pd k 0 G x) + nn k 1 x * (pd k 1 F x * G x + F x * pd k 1 G x) + nn k 2 x * (pd k 2 F x * G x + F x * pd k 2 G x))) 0
  --> this : nn k 0 x ^ 2 + nn k 1 x ^ 2 + nn k 2 x ^ 2 = 1;  hw : True  ⊢ (long)
  linear_combination (-(b ^ 2 * F x * G x)) * this
end Nice

/-! ## Scalar products in terms of distances -/
def src (a : ℕ) : ℕ := if a = 0 then 0 else if a = 3 ∨ a = 5 then 3 else 2
def dst (a : ℕ) : ℕ := if a = 1 then 3 else if a = 2 ∨ a = 3 then 0 else 1
def inc (a i : ℕ) : ℝ := (if src a = i then 1 else 0) - (if dst a = i then 1 else 0)
def gam (a b c : ℕ) : ℝ := -(inc a (src c) * inc b (dst c) + inc a (dst c) * inc b (src c)) / 2
lemma gam_comm (a b c : ℕ) : gam a b c = gam b a c := by unfold gam; /-> ⊢ -(inc a (src c) * inc b (dst c) + inc a (dst c) * inc b (src c)) / 2 = -(inc b (src c) * inc a (dst c) + inc b (dst c) * inc a (src c)) / 2 -/ ring
lemma sum6 (f : ℕ → ℝ) : ∑ a ∈ range 6, f a = f 0 + f 1 + f 2 + f 3 + f 4 + f 5 := by simp [sum_range_succ]
lemma xa_apply (a : ℕ) (x : X) (i : Fin 3) : xa a x i = w a 0 * x.1.1 i + w a 1 * x.1.2 i + w a 2 * x.2 i := rfl
lemma dot_gam {a b : ℕ} (ha : a < 6) (hb : b < 6) (x : X) : ∑ i, xa a x i * xa b x i = ∑ c ∈ range 6, gam a b c * rr c x ^ 2 := by
  simp only [rr, sp_sq, mul_sum]
  --> ⊢ ∑ x_1, (xa a x).ofLp x_1 * (xa b x).ofLp x_1 = ∑ x_1 ∈ range 6, ∑ i, gam a b x_1 * (xa x_1 x).ofLp i ^ 2
  rw [sum_comm]
  --> ⊢ ∑ x_1, (xa a x).ofLp x_1 * (xa b x).ofLp x_1 = ∑ y, ∑ x_1 ∈ range 6, gam a b x_1 * (xa x_1 x).ofLp y ^ 2
  refine sum_congr rfl fun i _ => ?_
  --> i : Fin 3;  x✝ : i ∈ univ
  --> ⊢ (xa a x).ofLp i * (xa b x).ofLp i = ∑ x_1 ∈ range 6, gam a b x_1 * (xa x_1 x).ofLp i ^ 2
  have h {a : ℕ} (ha : a < 6) : xa a x i = -inc a 1 * xa 0 x i + inc a 2 * xa 2 x i + inc a 3 * xa 3 x i ∧ inc a 0 = -inc a 1 - inc a 2 - inc a 3 := by
    simp only [xa_apply]
    --> ⊢ w a 0 * x.1.1.ofLp i + w a 1 * x.1.2.ofLp i + w a 2 * x.2.ofLp i = -inc a 1 * (w 0 0 * x.1.1.ofLp i + w 0 1 * x.1.2.ofLp i + w 0 2 * x.2.ofLp i) + inc a 2 * (w 2 0 * x.1.1.ofLp i + w 2 1 * x.1.2.ofLp i + w 2 2 * x.2.ofLp i) + inc a 3 * (w 3 0 * x.1.1.ofLp i + w 3 1 * x.1.2.ofLp i + w 3 2 * x.2.ofLp i) ∧ …
    interval_cases a <;> simp [inc, src, dst, w] <;> ring
  rw [(h ha).1, (h hb).1]
  --> ⊢ (-inc a 1 * (xa 0 x).ofLp i + inc a 2 * (xa 2 x).ofLp i + inc a 3 * (xa 3 x).ofLp i) * (-inc b 1 * (xa 0 x).ofLp i + inc b 2 * (xa 2 x).ofLp i + inc b 3 * (xa 3 x).ofLp i) = …
  simp only [sum6, xa_apply]
  simp [gam, src, dst, w, (h ha).2, (h hb).2]; ring

/-! ## The spectral gap of hydrogen, as a sharp Poincaré inequality -/
def C1 (g g' : ℝ → ℝ) : Prop := (∀ t, HasDerivAt g (g' t) t) ∧ Continuous g'
lemma C1.cont {g g' : ℝ → ℝ} (h : C1 g g') : Continuous g := continuous_iff_continuousAt.2 fun t => (h.1 t).continuousAt

lemma jacobi {g g' y y' p v : ℝ → ℝ} {a b c : ℝ} (hab : a ≤ b) (hg : C1 g g') (hy : C1 y y') (hp : Continuous p)
    (hv : Continuous v) (hz : ∀ t, HasDerivAt (fun t => p t * y' t) (-(v t * y t)) t)
    (hi : ∀ t ∈ Set.Ioo a b, 0 ≤ p t ∧ y t ≠ 0) (ha : y a = 0 → y' a ≠ 0 ∧ g a = c) (hb : y b = 0 → y' b ≠ 0 ∧ g b = c)
    (ea : p a * y' a / y a = 0) (eb : 0 ≤ p b * y' b / y b) :
    0 ≤ ∫ t in a..b, p t * g' t ^ 2 - v t * (g t - c) ^ 2 := by
  have := hg.cont; have := hg.2; have := hy.cont; have := hy.2
  --> this✝² : Continuous g;  this✝¹ : Continuous g';  this✝ : Continuous y;  this : Continuous y'
  refine le_trans ?_ (intervalIntegral.sub_le_integral_of_hasDeriv_right_of_le (g := fun t => p t * y' t * ((g t - c) ^ 2 / y t)) hab
    (fun t ht => ContinuousAt.continuousWithinAt (ContinuousAt.mul (by fun_prop) ?_))
    (fun t ht => ((hz t).fun_mul ((((hg.1 t).sub_const c).fun_pow 2).fun_div (hy.1 t) (hi t ht).2)).hasDerivWithinAt)
    (Continuous.integrableOn_Icc (by fun_prop)) fun t ht => ?_)
  --> ⊢ 0 ≤ p b * y' b * ((g b - c) ^ 2 / y b) - p a * y' a * ((g a - c) ^ 2 / y a)
  · refine (mul_nonneg eb (sq_nonneg (g b - c))).trans_eq ?_
    --> ⊢ p b * y' b / y b * (g b - c) ^ 2 = p b * y' b * ((g b - c) ^ 2 / y b) - p a * y' a * ((g a - c) ^ 2 / y a)
    linear_combination (g a - c) ^ 2 * ea
  --> t : ℝ;  ht : t ∈ Set.Icc a b  ⊢ ContinuousAt (fun t => (g t - c) ^ 2 / y t) t
  · by_cases h0 : y t = 0
    --> h0 : y t = 0
    · obtain ⟨h1, h2⟩ : y' t ≠ 0 ∧ g t = c := by
        rcases Set.eq_endpoints_or_mem_Ioo_of_mem_Icc ht with rfl | rfl | h
        --> hab : t ≤ b;  hi : ∀ t_1 ∈ Set.Ioo t b, 0 ≤ p t_1 ∧ y t_1 ≠ 0;  ha : y t = 0 → y' t ≠ 0 ∧ g t = c
        --> ea : p t * y' t / y t = 0;  ht : t ∈ Set.Icc t b
        exacts [ha h0, hb h0, absurd h0 (hi t h).2]
      have c1 := continuousAt_dslope_same.2 (hg.1 t).differentiableAt
      --> c1 : ContinuousAt (dslope g t) t
      have c2 := continuousAt_dslope_same.2 (hy.1 t).differentiableAt
      --> c2 : ContinuousAt (dslope y t) t
      have c3 : ContinuousAt (fun s => (s - t) * dslope g t s ^ 2 / dslope y t s) t :=
        ContinuousAt.div (by fun_prop) c2 (by rwa [dslope_same, (hy.1 t).deriv])
      refine c3.congr (.of_forall fun s => ?_)
      --> s : ℝ  ⊢ (fun s => (s - t) * dslope g t s ^ 2 / dslope y t s) s = (fun t => (g t - c) ^ 2 / y t) s
      have e1 := sub_smul_dslope g t s
      --> e1 : (s - t) • dslope g t s = g s - g t
      have e2 := sub_smul_dslope y t s
      --> e2 : (s - t) • dslope y t s = y s - y t
      simp only [smul_eq_mul, h0, h2, sub_zero] at e1 e2 ⊢
      --> e1 : (s - t) * dslope g t s = g s - c;  e2 : (s - t) * dslope y t s = y s
      --> ⊢ (s - t) * dslope g t s ^ 2 / dslope y t s = (g s - c) ^ 2 / y s
      rw [← e1, ← e2]
      --> ⊢ (s - t) * dslope g t s ^ 2 / dslope y t s = ((s - t) * dslope g t s) ^ 2 / ((s - t) * dslope y t s)
      by_cases h : s - t = 0
      --> h : s - t = 0
      · simp [h]
      --> h : ¬s - t = 0
      · rw [← mul_div_mul_left _ _ h]; /-> ⊢ (s - t) * ((s - t) * dslope g t s ^ 2) / ((s - t) * dslope y t s) = … -/ ring
    --> h0 : ¬y t = 0
    · exact ContinuousAt.div (by fun_prop) (by fun_prop) h0
  --> t : ℝ;  ht : t ∈ Set.Ioo a b
  --> ⊢ -(v t * y t) * ((g t - c) ^ 2 / y t) + p t * y' t * ((↑2 * (g t - c) ^ (2 - 1) * g' t * y t - (g t - c) ^ 2 * y' t) / y t ^ 2) ≤ …
  · obtain ⟨h1, h2⟩ := hi t ht
    --> h1 : 0 ≤ p t;  h2 : y t ≠ 0
    refine sub_nonneg.1 ((mul_nonneg h1 (sq_nonneg (g' t - y' t * (g t - c) / y t))).trans_eq ?_)
    --> ⊢ p t * (g' t - y' t * (g t - c) / y t) ^ 2 = … - (-(v t * y t) * ((g t - c) ^ 2 / y t) + p t * y' t * ((↑2 * (g t - c) ^ (2 - 1) * g' t * y t - (g t - c) ^ 2 * y' t) / y t ^ 2))
    norm_num; field_simp; /-> ⊢ p t * (g' t * y t - y' t * (g t - c)) ^ 2 = y t ^ 2 * (p t * g' t ^ 2 - (g t - c) ^ 2 * v t) - (g t - c) * (-((g t - c) * y t ^ 2 * v t) + p t * y' t * (g' t * y t * 2 - y' t * (g t - c))) -/ ring

lemma int_split {f : ℝ → ℝ} {a c : ℝ} (b : ℝ) (hf : Continuous f) (h : 0 ≤ ∫ t in a..b, f t) (g : 0 ≤ ∫ t in b..c, f t) :
    0 ≤ ∫ t in a..c, f t := by
  rw [← intervalIntegral.integral_add_adjacent_intervals (hf.intervalIntegrable a b) (hf.intervalIntegrable b c)]
  positivity

lemma wirtinger {g g' : ℝ → ℝ} (hg : C1 g g') (h : ∀ t, g (t + 2 * π) = g t) (h' : ∀ t, g' (t + 2 * π) = g' t) :
    ∃ c, 0 ≤ ∫ t in -π..π, 1 * g' t ^ 2 - 1 * (g t - c) ^ 2 := by
  have := hg.cont; have := hg.2
  --> this✝ : Continuous g;  this : Continuous g'
  obtain ⟨s, -, hs⟩ := intermediate_value_uIcc (f := fun t => g (t + π) - g t) (a := 0) (b := π) (by fun_prop) (show (0 : ℝ) ∈ _ by
    have := h 0
    --> this : g (0 + 2 * π) = g 0
    simp only [Set.mem_uIcc, zero_add, ← two_mul] at *
    --> this : g (2 * π) = g 0  ⊢ g π - g 0 ≤ 0 ∧ 0 ≤ g (2 * π) - g π ∨ g (2 * π) - g π ≤ 0 ∧ 0 ≤ g π - g 0
    rw [this]; rcases le_total (g π) (g 0) with h | h
    --> h : g π ≤ g 0  ⊢ g π - g 0 ≤ 0 ∧ 0 ≤ g 0 - g π ∨ g 0 - g π ≤ 0 ∧ 0 ≤ g π - g 0
    exacts [.inl ⟨by linarith, by linarith⟩, .inr ⟨by linarith, by linarith⟩])
  --> s : ℝ;  hs : (fun t => g (t + π) - g t) s = 0
  have hs : g (s + π) = g s := sub_eq_zero.1 hs
  have half (a : ℝ) (h1 : g a = g s) (h2 : g (a + π) = g s) : 0 ≤ ∫ t in a..a + π, 1 * g' t ^ 2 - 1 * (g t - g s) ^ 2 :=
    jacobi (y := fun t => sin (t - a)) (y' := fun t => cos (t - a)) (p := fun _ => 1) (v := fun _ => 1) (by linarith [pi_pos]) hg
      ⟨fun t => by simpa using ((hasDerivAt_id t).sub_const a).sin, by fun_prop⟩ (by fun_prop) (by fun_prop)
      (fun t => by simpa using ((hasDerivAt_id t).sub_const a).cos)
      (fun t ht => ⟨zero_le_one, (sin_pos_of_pos_of_lt_pi (by linarith [ht.1]) (by linarith [ht.2])).ne'⟩)
      (by simp [h1]) (by simp [h2]) (by simp) (by simp)
  refine ⟨g s, (int_split _ (by fun_prop) (half s rfl hs) (half _ hs (by rw [add_assoc, ← two_mul, h]))).trans_eq ?_⟩
  --> ⊢ ∫ (t : ℝ) in s..s + π + π, 1 * g' t ^ 2 - 1 * (g t - g s) ^ 2 = ∫ (t : ℝ) in -π..π, 1 * g' t ^ 2 - 1 * (g t - g s) ^ 2
  have p : Function.Periodic (fun t => 1 * g' t ^ 2 - 1 * (g t - g s) ^ 2) (2 * π) := fun t => by simp only [h, h']
  convert p.intervalIntegral_add_eq s (-π) using 2 <;> ring

lemma legendre {g g' : ℝ → ℝ} (hg : C1 g g') : 0 ≤ ∫ t in 0..π, sin t * g' t ^ 2 - 2 * sin t * (g t - g (π / 2)) ^ 2 := by
  have := hg.cont; have := hg.2; have := pi_pos
  --> this✝¹ : Continuous g;  this✝ : Continuous g';  this : 0 < π
  have hy : C1 cos fun t => -sin t := ⟨hasDerivAt_cos, by fun_prop⟩
  have hz (t : ℝ) : HasDerivAt (fun t => sin t * -sin t) (-(2 * sin t * cos t)) t :=
    ((hasDerivAt_sin t).fun_mul (hasDerivAt_sin t).fun_neg).congr_deriv (by ring)
  refine int_split (π / 2) (by fun_prop) ?_ ?_ <;>
    refine jacobi (by linarith) hg hy (by fun_prop) (by fun_prop) hz (fun t ⟨h1, h2⟩ =>
      ⟨sin_nonneg_of_nonneg_of_le_pi (by linarith) (by linarith), ?_⟩) (by simp) (by simp) (by simp) (by simp)
  --> t : ℝ;  x✝ : t ∈ Set.Ioo 0 (π / 2);  h1 : 0 < t;  h2 : t < π / 2  ⊢ cos t ≠ 0
  exacts [(cos_pos_of_mem_Ioo ⟨by linarith, h2⟩).ne', (cos_neg_of_pi_div_two_lt_of_lt h1 (by linarith)).ne]

lemma laguerre {g g' : ℝ → ℝ} (hg : C1 g g') {b R : ℝ} (hb : 0 < b) (hR : 4 / b < R) :
    0 ≤ ∫ t in 0..R, t ^ 2 * exp (-b * t) * g' t ^ 2 - 3 * b ^ 2 / 16 * (t ^ 2 * exp (-b * t)) * (g t - g (4 / b)) ^ 2 := by
  have := hg.cont; have := hg.2
  --> this✝ : Continuous g;  this : Continuous g'
  have h4 : 0 < 4 / b := by positivity
  have d (c t : ℝ) := ((hasDerivAt_id' t).const_mul c).exp
  --> d : ∀ (c t : ℝ), HasDerivAt (fun x => rexp (c * x)) (rexp (c * t) * (c * 1)) t
  have hy : C1 (fun t => (t - 4 / b) * exp (b / 4 * t)) fun t => b / 4 * t * exp (b / 4 * t) :=
    ⟨fun t => (((hasDerivAt_id' t).sub_const _).fun_mul (d _ t)).congr_deriv (by field_simp; ring), by fun_prop⟩
  have hz (t : ℝ) : HasDerivAt (fun t => t ^ 2 * exp (-b * t) * (b / 4 * t * exp (b / 4 * t)))
      (-(3 * b ^ 2 / 16 * (t ^ 2 * exp (-b * t)) * ((t - 4 / b) * exp (b / 4 * t)))) t :=
    (((hasDerivAt_pow 2 t).fun_mul (d _ t)).fun_mul (((hasDerivAt_id' t).const_mul _).fun_mul (d _ t))).congr_deriv
      (by norm_num; field_simp; /-> t : ℝ  ⊢ t ^ 2 * ((2 + -(t * b)) * 4 + (4 + t * b)) * 16 = -(t ^ 2 * 4 ^ 2 * 3 * (t * b - 4)) -/ ring)
  have h5 := sub_pos.2 hR
  --> h5 : 0 < R - 4 / b
  have h6 := h4.trans hR
  --> h6 : 0 < R
  refine int_split (4 / b) (by fun_prop) ?_ ?_
  --> ⊢ 0 ≤ ∫ (t : ℝ) in 0..4 / b, …
  · exact jacobi h4.le hg hy (by fun_prop) (by fun_prop) hz (fun t ⟨_, h⟩ => ⟨by positivity, by simp [sub_eq_zero, h.ne]⟩)
      (by simp [hb.ne']) (by simp [hb.ne']) (by simp) (by simp)
  --> ⊢ 0 ≤ ∫ (t : ℝ) in 4 / b..R, …
  · exact jacobi hR.le hg hy (by fun_prop) (by fun_prop) hz (fun t ⟨h, _⟩ => ⟨by positivity, by simp [sub_eq_zero, h.ne']⟩)
      (by simp [hb.ne']) (by simp [h5.ne']) (by simp) (by positivity)

section Mean
variable {T : Type*} [NormedAddCommGroup T] [ProperSpace T] [MeasureSpace T] [BorelSpace T] [IsLocallyFiniteMeasure (volume : Measure T)]
  {K : Set T}

lemma c1_int (hK : IsCompact K) {u u' : ℝ → T → ℝ} (c : Continuous fun z : ℝ × T => u z.1 z.2)
    (c' : Continuous fun z : ℝ × T => u' z.1 z.2) (d : ∀ t y, HasDerivAt (u · y) (u' t y) t) :
    C1 (fun t => ∫ y in K, u t y) fun t => ∫ y in K, u' t y := by
  refine ⟨fun t => ?_, continuous_parametric_integral_of_continuous (f := u') c' hK⟩
  --> t : ℝ  ⊢ HasDerivAt (fun t => ∫ (y : T) in K, u t y) ((fun t => ∫ (y : T) in K, u' t y) t) t
  obtain ⟨C, hC⟩ := ((isCompact_closedBall t 1).prod hK).exists_bound_of_continuousOn c'.continuousOn
  --> C : ℝ;  hC : ∀ x ∈ Metric.closedBall t 1 ×ˢ K, ‖u' x.1 x.2‖ ≤ C
  have s (t : ℝ) : Continuous (u t) := c.comp (Continuous.prodMk_right t)
  exact (hasDerivAt_integral_of_dominated_loc_of_deriv_le (F := u) (F' := u') (bound := fun _ => C) (Metric.closedBall_mem_nhds t one_pos)
    (.of_forall fun t => (s t).aestronglyMeasurable) ((s t).continuousOn.integrableOn_compact hK)
    (c'.comp (Continuous.prodMk_right t)).aestronglyMeasurable
    (ae_restrict_of_forall_mem hK.measurableSet fun y hy x hx => hC (x, y) ⟨hx, hy⟩)
    (continuousOn_const.integrableOn_compact hK) (.of_forall fun y x _ => d x y)).2

/-- Separates a function into its mean over `K` and the rest, which obeys a Hardy inequality. -/
lemma warp (hK : IsCompact K) {o : T → ℝ} (co : Continuous o) (o0 : ∀ y ∈ K, 0 ≤ o y) (hV : 0 < ∫ y in K, o y)
    {u u' Q : ℝ → T → ℝ} (c : Continuous fun z : ℝ × T => u z.1 z.2) (c' : Continuous fun z : ℝ × T => u' z.1 z.2)
    (cQ : Continuous fun z : ℝ × T => Q z.1 z.2) (d : ∀ t y, HasDerivAt (u · y) (u' t y) t)
    {p σ h h' : ℝ → ℝ} (l : ℝ) (cp : Continuous p) (hh : C1 h h')
    (hQ : ∀ t, ∃ c, 0 ≤ ∫ y in K, o y * (σ t * Q t y - (u t y - c) ^ 2)) (s0 : σ 0 = 0) :
    ∃ g g', C1 g g' ∧ ∀ b k, 0 ≤ b → (σ b = 0 ∨ 0 ≤ h b) →
      (∀ t ∈ Set.Ioo 0 b, 0 < p t ∧ 0 < σ t ∧ h' t = p t / σ t - h t ^ 2 / p t - l * p t) →
      (0 ≤ ∫ t in 0..b, p t * g' t ^ 2 - l * p t * (g t - k) ^ 2) →
        0 ≤ ∫ t in 0..b, ∫ y in K, p t * (o y * (u' t y ^ 2 + Q t y - l * (u t y - k) ^ 2)) := by
  set V := ∫ y in K, o y with eV
  have I {f : T → ℝ} (hf : Continuous f) := HI.of (hf.continuousOn.integrableOn_compact (μ := volume) hK)
  --> I : ∀ {f : T → ℝ}, Continuous[PseudoMetricSpace.toUniformSpace.toTopologicalSpace, _] f → HI (volume.restrict K) f (∫ (x : T) in K, f x)
  have s (t : ℝ) : Continuous (u t) := c.comp (Continuous.prodMk_right t)
  have s' (t : ℝ) : Continuous (u' t) := c'.comp (Continuous.prodMk_right t)
  have sQ (t : ℝ) : Continuous (Q t) := cQ.comp (Continuous.prodMk_right t)
  obtain ⟨g, g', hg, m, m'⟩ : ∃ g g', C1 g g' ∧ (∀ t, HI (volume.restrict K) (fun y => o y * u t y) (V * g t)) ∧
      ∀ t, HI (volume.restrict K) (fun y => o y * u' t y) (V * g' t) :=
    ⟨_, _, c1_int hK (u := fun t y => o y / V * u t y) (by fun_prop) (by fun_prop) fun t y => (d t y).const_mul _,
      fun t => ((I (f := fun y => o y / V * u t y) (by fun_prop)).smul V).congr (.of_forall fun y => by field_simp) rfl,
      fun t => ((I (f := fun y => o y / V * u' t y) (by fun_prop)).smul V).congr (.of_forall fun y => by field_simp) rfl⟩
  have m1 : HI (volume.restrict K) o V := I co
  clear_value V
  have := hg.cont; have := hg.2
  --> this✝ : Continuous g;  this : Continuous g'
  obtain ⟨S, S', hS, v, v'⟩ : ∃ S S', C1 S S' ∧ (∀ t, HI (volume.restrict K) (fun y => o y * (u t y - g t) ^ 2) (S t)) ∧
      ∀ t, HI (volume.restrict K) (fun y => o y * (2 * (u t y - g t) * (u' t y - g' t))) (S' t) :=
    ⟨_, _, c1_int hK (u := fun t y => o y * (u t y - g t) ^ 2) (u' := fun t y => o y * (2 * (u t y - g t) * (u' t y - g' t)))
      (by fun_prop) (by fun_prop) fun t y => ((((d t y).fun_sub (hg.1 t)).fun_pow 2).const_mul _).congr_deriv (by simp),
      fun t => I (by fun_prop), fun t => I (by fun_prop)⟩
  have ae {f : T → ℝ} (hf : ∀ y, 0 ≤ o y → 0 ≤ f y) : ∀ᵐ y ∂volume.restrict K, 0 ≤ f y :=
    ae_restrict_of_forall_mem hK.measurableSet fun y hy => hf y (o0 y hy)
  have S0 (t : ℝ) : 0 ≤ S t := (v t).nonneg (ae fun y _ => by positivity)
  have q (t : ℝ) := I (f := fun y => o y * Q t y) (by fun_prop)
  --> q : ∀ (t : ℝ), HI (volume.restrict K) (fun y => o y * Q t y) (∫ (x : T) in K, o x * Q t x)
  have var (t k : ℝ) : HI (volume.restrict K) (fun y => o y * (u t y - k) ^ 2) (S t + V * (g t - k) ^ 2) :=
    (((v t).add ((m t).smul (2 * (g t - k)))).add (m1.smul (k ^ 2 - g t ^ 2))).congr (.of_forall fun y => by ring) (by ring)
  have S1 (t : ℝ) : S t ≤ σ t * ∫ y in K, o y * Q t y := by
    obtain ⟨k, hk⟩ := hQ t
    --> k : ℝ;  hk : 0 ≤ ∫ (y : T) in K, o y * (σ t * Q t y - (u t y - k) ^ 2)
    rw [((((q t).smul (σ t)).sub (var t k)).congr (.of_forall fun y => by ring) rfl).2] at hk
    --> hk : 0 ≤ (σ t * ∫ (x : T) in K, o x * Q t x) - (S t + V * (g t - k) ^ 2)
    linarith [mul_nonneg hV.le (sq_nonneg (g t - k))]
  have S2 (t : ℝ) (e : σ t = 0) : S t = 0 := le_antisymm (by simpa [e] using S1 t) (S0 t)
  refine ⟨g, g', hg, fun b k hb eb hi hm => (mul_nonneg hV.le hm).trans ?_⟩
  --> b k : ℝ;  hb : 0 ≤ b;  eb : σ b = 0 ∨ 0 ≤ h b
  --> hi : ∀ t ∈ Set.Ioo 0 b, 0 < p t ∧ 0 < σ t ∧ h' t = p t / σ t - h t ^ 2 / p t - l * p t
  --> hm : 0 ≤ ∫ (t : ℝ) in 0..b, p t * g' t ^ 2 - l * p t * (g t - k) ^ 2
  --> ⊢ V * ∫ (t : ℝ) in 0..b, p t * g' t ^ 2 - l * p t * (g t - k) ^ 2 ≤ ∫ (t : ℝ) in 0..b, ∫ (y : T) in K, p t * (o y * (u' t y ^ 2 + Q t y - l * (u t y - k) ^ 2))
  rw [← intervalIntegral.integral_const_mul]
  --> ⊢ ∫ (x : ℝ) in 0..b, V * (p x * g' x ^ 2 - l * p x * (g x - k) ^ 2) ≤ …
  have c1 : Continuous fun t => ∫ y in K, p t * (o y * (u' t y ^ 2 + Q t y - l * (u t y - k) ^ 2)) :=
    continuous_parametric_integral_of_continuous (by simp only [Function.uncurry_def]; fun_prop) hK
  have c2 : Continuous fun t => V * (p t * g' t ^ 2 - l * p t * (g t - k) ^ 2) := by fun_prop
  rw [← sub_nonneg, ← intervalIntegral.integral_sub (c1.intervalIntegrable _ _) (c2.intervalIntegrable _ _)]
  --> ⊢ 0 ≤ ∫ (x : ℝ) in 0..b, (∫ (y : T) in K, p x * (o y * (u' x y ^ 2 + Q x y - l * (u x y - k) ^ 2))) - …
  refine le_trans ?_ (intervalIntegral.sub_le_integral_of_hasDeriv_right_of_le (g := fun t => h t * S t) hb
    (hh.cont.mul hS.cont).continuousOn (fun t _ => ((hh.1 t).fun_mul (hS.1 t)).hasDerivWithinAt) (c1.sub c2).integrableOn_Icc fun t ht => ?_)
  --> ⊢ 0 ≤ h b * S b - h 0 * S 0
  · rcases eb with e | e
    --> e : σ b = 0
    · simp [S2 0 s0, S2 b e]
    --> e : 0 ≤ h b
    · simpa [S2 0 s0] using mul_nonneg e (S0 b)
  --> t : ℝ;  ht : t ∈ Set.Ioo 0 b
  --> ⊢ h' t * S t + h t * S' t ≤ (∫ (y : T) in K, p t * (o y * (u' t y ^ 2 + Q t y - l * (u t y - k) ^ 2))) - V * (p t * g' t ^ 2 - l * p t * (g t - k) ^ 2)
  obtain ⟨h1, h2, h3⟩ := hi t ht
  --> h1 : 0 < p t;  h2 : 0 < σ t;  h3 : h' t = p t / σ t - h t ^ 2 / p t - l * p t
  have k1 := I (f := fun y => o y * u' t y ^ 2) (by fun_prop)
  --> k1 : HI (volume.restrict K) (fun y => o y * u' t y ^ 2) (∫ (x : T) in K, o x * u' t x ^ 2)
  have e1 := ((((k1.add (q t)).sub ((var t k).smul l)).smul (p t)).congr
    (G := fun y => p t * (o y * (u' t y ^ 2 + Q t y - l * (u t y - k) ^ 2))) (.of_forall fun y => by ring) rfl).2
  --> e1 : ∫ (x : T) in K, (fun y => p t * (o y * (u' t y ^ 2 + Q t y - l * (u t y - k) ^ 2))) x = p t * (((∫ (x : T) in K, o x * u' t x ^ 2) + ∫ (x : T) in K, o x * Q t x) - l * (S t + V * (g t - k) ^ 2))
  have e2 := (((((k1.sub ((m' t).smul (2 * g' t))).add (m1.smul (g' t ^ 2))).smul (p t)).sub ((v' t).smul (h t))).add
    ((v t).smul (h t ^ 2 / p t))).nonneg (ae fun y hy =>
      (mul_nonneg hy (div_nonneg (sq_nonneg (p t * (u' t y - g' t) - h t * (u t y - g t))) h1.le)).trans_eq (by field_simp; /-> y : T;  hy : 0 ≤ o y  ⊢ o y * (p t * (u' t y - g' t) - h t * (u t y - g t)) ^ 2 = o y * (p t * (p t * (u' t y * (u' t y - g' t * 2) + g' t ^ 2) - (u' t y - g' t) * h t * (u t y - g t) * 2) + h t ^ 2 * (u t y - g t) ^ 2) -/ ring))
  --> e2 : 0 ≤ p t * ((∫ (x : T) in K, o x * u' t x ^ 2) - 2 * g' t * (V * g' t) + g' t ^ 2 * V) - h t * S' t + h t ^ 2 / p t * S t
  have e3 := mul_le_mul_of_nonneg_left (S1 t) (div_pos h1 h2).le
  --> e3 : p t / σ t * S t ≤ p t / σ t * (σ t * ∫ (y : T) in K, o y * Q t y)
  rw [← mul_assoc, div_mul_cancel₀ _ h2.ne'] at e3
  --> e3 : p t / σ t * S t ≤ p t * ∫ (y : T) in K, o y * Q t y
  rw [e1, h3]; /-> ⊢ (p t / σ t - h t ^ 2 / p t - l * p t) * S t + h t * S' t ≤ p t * (((∫ (x : T) in K, o x * u' t x ^ 2) + ∫ (x : T) in K, o x * Q t x) - l * (S t + V * (g t - k) ^ 2)) - … -/ linarith
end Mean

def vec (a b c : ℝ) : Space := a • ee 0 + b • ee 1 + c • ee 2
def sph (y : ℝ × ℝ) : Space := vec (cos y.1) (sin y.1 * cos y.2) (sin y.1 * sin y.2)
def Box : Set (ℝ × ℝ) := Set.Icc 0 π ×ˢ Set.Icc (-π) π
lemma box_compact : IsCompact Box := isCompact_Icc.prod isCompact_Icc
@[fun_prop] lemma sph_cont : Continuous sph := by unfold sph vec; fun_prop
lemma box_sin (y : ℝ × ℝ) (h : y ∈ Box) : 0 ≤ sin y.1 := sin_nonneg_of_mem_Icc h.1
lemma box_int {f : ℝ × ℝ → ℝ} (h : Continuous f) : ∫ y in Box, f y = ∫ t in 0..π, ∫ s in Set.Icc (-π) π, f (t, s) := by
  rw [intervalIntegral.integral_of_le pi_pos.le, ← integral_Icc_eq_integral_Ioc]
  exact setIntegral_prod _ (h.continuousOn.integrableOn_compact box_compact)

lemma spherical_l {F : Space → ENNReal} (hF : Measurable F) :
    ∫⁻ v, F v = ∫⁻ r in Set.Ioi (0 : ℝ), ∫⁻ y in Box, ENNReal.ofReal (r ^ 2 * sin y.1) * F (r • sph y) := by
  have mp : MeasurePreserving (fun z : ℝ × ℝ × ℝ => vec z.1 z.2.1 z.2.2) := by
    convert ((PiLp.volume_preserving_toLp (Fin 3)).comp (volume_preserving_piFinSuccAbove (fun _ : Fin 3 => ℝ) 0).symm).comp
      ((MeasurePreserving.id (volume : Measure ℝ)).prod (volume_preserving_finTwoArrow ℝ).symm) using 1
    all_goals first | rfl | skip
    --> ⊢ (fun z => vec z.1 z.2.1 z.2.2) = (WithLp.toLp 2 ∘ ⇑(MeasurableEquiv.piFinSuccAbove (fun x => ℝ) 0).symm) ∘ Prod.map id ⇑MeasurableEquiv.finTwoArrow.symm
    ext z i; /-> z : ℝ × ℝ × ℝ;  i : Fin 3  ⊢ (vec z.1 z.2.1 z.2.2).ofLp i = ((… ∘ …) z).ofLp i -/ fin_cases i <;> simp [vec, ee_apply] <;> rfl
  have pol {f : ℝ × ℝ → ENNReal} (hf : Measurable f) :
      ∫⁻ p, f p = ∫⁻ r in Set.Ioi (0 : ℝ), ∫⁻ t in Set.Ioo (-π) π, ENNReal.ofReal r * f (r * cos t, r * sin t) := by
    rw [← lintegral_comp_polarCoord_symm]
    --> ⊢ ∫⁻ (p : ℝ × ℝ) in polarCoord.target, ENNReal.ofReal p.1 • f (↑polarCoord.symm p) = …
    exact setLIntegral_prod (fun p : ℝ × ℝ => ENNReal.ofReal p.1 * f (p.1 * cos p.2, p.1 * sin p.2)) (by fun_prop)
  let G (p : ℝ × ℝ) := ∫⁻ t in Set.Ioo (-π) π, ENNReal.ofReal p.2 * F (vec p.1 (p.2 * cos t) (p.2 * sin t))
  have mG : Measurable G := Measurable.lintegral_prod_right (by simp only [Function.uncurry_def, vec]; /-> ⊢ Measurable fun p => ENNReal.ofReal p.1.2 * F (p.1.1 • ee 0 + (p.1.2 * cos p.2) • ee 1 + (p.1.2 * sin p.2) • ee 2) -/ fun_prop)
  have e : ∫⁻ v, F v = ∫⁻ p, G p := by
    rw [← mp.lintegral_comp hF, Measure.volume_eq_prod, lintegral_prod _ (by unfold vec; /-> ⊢ AEMeasurable (fun a => F (a.1 • ee 0 + a.2.1 • ee 1 + a.2.2 • ee 2)) (volume.prod volume) -/ fun_prop)]
    --> ⊢ ∫⁻ (x : ℝ) (y : ℝ × ℝ), F (vec (x, y).1 (x, y).2.1 (x, y).2.2) = ∫⁻ (p : ℝ × ℝ), G p
    refine Eq.trans (lintegral_congr fun z => ?_) (lintegral_prod G mG.aemeasurable).symm
    --> z : ℝ  ⊢ ∫⁻ (y : ℝ × ℝ), F (vec (z, y).1 (z, y).2.1 (z, y).2.2) = ∫⁻ (y : ℝ), G (z, y) ∂volume
    rw [pol (by unfold vec; /-> ⊢ Measurable fun y => F ((z, y).1 • ee 0 + (z, y).2.1 • ee 1 + (z, y).2.2 • ee 2) -/ fun_prop)]
    --> ⊢ ∫⁻ (r : ℝ) in Set.Ioi 0, ∫⁻ (t : ℝ) in Set.Ioo (-π) π, ENNReal.ofReal r * F (vec (z, r * cos t, r * sin t).1 (z, r * cos t, r * sin t).2.1 (z, r * cos t, r * sin t).2.2) = ∫⁻ (y : ℝ), G (z, y) ∂volume
    refine setLIntegral_eq_of_support_subset (f := fun s => G (z, s)) fun s hs => ?_
    --> s : ℝ;  hs : s ∈ Function.support fun s => G (z, s)  ⊢ s ∈ Set.Ioi 0
    by_contra h; /-> h : s ∉ Set.Ioi 0  ⊢ False -/ exact hs (by simp [G, ENNReal.ofReal_of_nonpos (not_lt.1 h)])
  rw [e, pol mG]
  --> ⊢ ∫⁻ (r : ℝ) in Set.Ioi 0, ∫⁻ (t : ℝ) in Set.Ioo (-π) π, ENNReal.ofReal r * G (r * cos t, r * sin t) = …
  refine setLIntegral_congr_fun measurableSet_Ioi fun r (hr : 0 < r) => ?_
  --> r : ℝ;  hr : 0 < r
  --> ⊢ ∫⁻ (t : ℝ) in Set.Ioo (-π) π, ENNReal.ofReal r * G (r * cos t, r * sin t) = ∫⁻ (y : ℝ × ℝ) in Box, ENNReal.ofReal (r ^ 2 * sin y.1) * F (r • sph y)
  rw [Box, Measure.volume_eq_prod, setLIntegral_prod _ (by fun_prop), ← restrict_Ioo_eq_restrict_Icc, ← restrict_Ioo_eq_restrict_Icc,
    ← lintegral_indicator measurableSet_Ioo, ← lintegral_indicator (measurableSet_Ioo (a := 0))]
  --> ⊢ ∫⁻ (a : ℝ), (Set.Ioo (-π) π).indicator (fun t => …) a = ∫⁻ (a : ℝ), (Set.Ioo 0 π).indicator (fun x => ∫⁻ (y : ℝ) in Set.Ioo (-π) π, ENNReal.ofReal (r ^ 2 * sin (x, y).1) * F (r • sph (x, y))) a
  refine lintegral_congr fun t => ?_
  --> t : ℝ  ⊢ (Set.Ioo (-π) π).indicator … t = (Set.Ioo 0 π).indicator … t
  simp only [Set.indicator_apply, Set.mem_Ioo]
  --> ⊢ (if -π < t ∧ t < π then … else 0) = if 0 < t ∧ t < π then ∫⁻ (y : ℝ) in Set.Ioo (-π) π, ENNReal.ofReal (r ^ 2 * sin t) * F (r • sph (t, y)) else 0
  split_ifs with h1 h2 h2
  --> h1 : -π < t ∧ t < π;  h2 : 0 < t ∧ t < π
  --> ⊢ ENNReal.ofReal r * G (r * cos t, r * sin t) = ∫⁻ (y : ℝ) in Set.Ioo (-π) π, ENNReal.ofReal (r ^ 2 * sin t) * F (r • sph (t, y))
  · rw [← lintegral_const_mul' _ _ (by simp)]
    --> ⊢ ∫⁻ (a : ℝ) in Set.Ioo (-π) π, ENNReal.ofReal r * (ENNReal.ofReal (r * cos t, r * sin t).2 * F (vec (r * cos t, r * sin t).1 ((r * cos t, r * sin t).2 * cos a) ((r * cos t, r * sin t).2 * sin a))) = …
    refine lintegral_congr fun s => ?_
    --> s : ℝ
    --> ⊢ ENNReal.ofReal r * (… * F (vec (r * cos t, r * sin t).1 ((r * cos t, r * sin t).2 * cos s) ((r * cos t, r * sin t).2 * sin s))) = ENNReal.ofReal (r ^ 2 * sin t) * F (r • sph (t, s))
    rw [← mul_assoc, ← ENNReal.ofReal_mul hr.le]
    --> ⊢ ENNReal.ofReal (r * (r * cos t, r * sin t).2) * … = …
    congr 2
    --> ⊢ r * (r * cos t, r * sin t).2 = r ^ 2 * sin t
    · ring
    --> ⊢ vec (r * cos t, r * sin t).1 ((r * cos t, r * sin t).2 * cos s) ((r * cos t, r * sin t).2 * sin s) = r • sph (t, s)
    · simp only [sph, vec]; /-> ⊢ (r * cos t) • ee 0 + (r * sin t * cos s) • ee 1 + (r * sin t * sin s) • ee 2 = r • (cos t • ee 0 + (sin t * cos s) • ee 1 + (sin t * sin s) • ee 2) -/ module
  --> h1 : -π < t ∧ t < π;  h2 : ¬(0 < t ∧ t < π)  ⊢ ENNReal.ofReal r * G (r * cos t, r * sin t) = 0
  · have : r * sin t ≤ 0 := mul_nonpos_of_nonneg_of_nonpos hr.le
      (sin_nonpos_of_nonpos_of_neg_pi_le (not_lt.1 fun h => h2 ⟨h, h1.2⟩) h1.1.le)
    simp [G, ENNReal.ofReal_of_nonpos this]
  --> h1 : ¬(-π < t ∧ t < π);  h2 : 0 < t ∧ t < π
  --> ⊢ 0 = ∫⁻ (y : ℝ) in Set.Ioo (-π) π, ENNReal.ofReal (r ^ 2 * sin t) * F (r • sph (t, y))
  · exact absurd ⟨by linarith [pi_pos], h2.2⟩ h1
  --> h1 : ¬(-π < t ∧ t < π);  h2 : ¬(0 < t ∧ t < π)  ⊢ 0 = 0
  · rfl

lemma spherical {F : Space → ℝ} (c : Continuous F) (h0 : ∀ v, 0 ≤ F v) (hi : Integrable F) :
    HI (volume.restrict (Set.Ioi (0 : ℝ))) (fun r => ∫ y in Box, r ^ 2 * sin y.1 * F (r • sph y)) (∫ v, F v) := by
  have n (r : ℝ) : 0 ≤ᵐ[volume.restrict Box] fun y => r ^ 2 * sin y.1 * F (r • sph y) :=
    ae_restrict_of_forall_mem box_compact.measurableSet fun y hy => mul_nonneg (mul_nonneg (sq_nonneg r) (box_sin y hy)) (h0 _)
  have c1 : Continuous fun r : ℝ => ∫ y in Box, r ^ 2 * sin y.1 * F (r • sph y) :=
    continuous_parametric_integral_of_continuous (by simp only [Function.uncurry_def]; fun_prop) box_compact
  have e : ∫⁻ r in Set.Ioi (0 : ℝ), ENNReal.ofReal (∫ y in Box, r ^ 2 * sin y.1 * F (r • sph y)) = ENNReal.ofReal (∫ v, F v) := by
    rw [ofReal_integral_eq_lintegral_ofReal hi (.of_forall h0), spherical_l (by fun_prop)]
    --> ⊢ … = ∫⁻ (r : ℝ) in Set.Ioi 0, ∫⁻ (y : ℝ × ℝ) in Box, ENNReal.ofReal (r ^ 2 * sin y.1) * ENNReal.ofReal (F (r • sph y))
    refine lintegral_congr fun r => ?_
    --> r : ℝ
    --> ⊢ ENNReal.ofReal (∫ (y : ℝ × ℝ) in Box, r ^ 2 * sin y.1 * F (r • sph y)) = ∫⁻ (y : ℝ × ℝ) in Box, ENNReal.ofReal (r ^ 2 * sin y.1) * ENNReal.ofReal (F (r • sph y))
    rw [ofReal_integral_eq_lintegral_ofReal (ContinuousOn.integrableOn_compact box_compact (by fun_prop)) (n r)]
    --> ⊢ ∫⁻ (x : ℝ × ℝ) in Box, ENNReal.ofReal (r ^ 2 * sin x.1 * F (r • sph x)) ∂volume = …
    exact lintegral_congr fun y => ENNReal.ofReal_mul' (h0 _)
  have n1 := ae_of_all (volume.restrict (Set.Ioi (0 : ℝ))) fun r => integral_nonneg_of_ae (n r)
  --> n1 : ∀ᵐ (a : ℝ) ∂volume.restrict (Set.Ioi 0), 0 ≤ ∫ (x : ℝ × ℝ) in Box, a ^ 2 * sin x.1 * F (a • sph x) ∂volume
  exact ⟨⟨c1.aestronglyMeasurable, (hasFiniteIntegral_iff_ofReal n1).2 (e ▸ ENNReal.ofReal_lt_top)⟩, by
    --> ⊢ ∫ (x : ℝ) in Set.Ioi 0, … x = ∫ (v : Space), F v
    rw [integral_eq_lintegral_of_nonneg_ae n1 c1.aestronglyMeasurable, e, ENNReal.toReal_ofReal (integral_nonneg h0)]⟩

lemma vec_deriv {a b c : ℝ → ℝ} {a' b' c' t : ℝ} (ha : HasDerivAt a a' t) (hb : HasDerivAt b b' t) (hc : HasDerivAt c c' t) :
    HasDerivAt (fun t => vec (a t) (b t) (c t)) (vec a' b' c') t :=
  ((ha.smul_const _).add (hb.smul_const _)).add (hc.smul_const _)

lemma chain {u : Space → ℝ} {L : Space → Space →L[ℝ] ℝ} (d : ∀ v, HasFDerivAt u (L v) v) (r : ℝ) (f : ℝ → Space) {f' : Space} {t : ℝ}
    (h : HasDerivAt f f' t) : HasDerivAt (fun t => u (r • f t)) (L (r • f t) (r • f')) t :=
  (d (r • f t)).comp_hasDerivAt t (h.fun_const_smul r)

lemma sphere_gap {u : Space → ℝ} {L : Space → Space →L[ℝ] ℝ} (d : ∀ v, HasFDerivAt u (L v) v) (cL : Continuous L) (r : ℝ) :
    ∃ c, 0 ≤ ∫ y in Box, sin y.1 * (r ^ 2 / 2 * (∑ i, L (r • sph y) (ee i) ^ 2 - L (r • sph y) (sph y) ^ 2) - (u (r • sph y) - c) ^ 2) := by
  have cu : Continuous u := continuous_iff_continuousAt.2 fun v => (d v).continuousAt
  have hp := pi_pos
  --> hp : 0 < π
  obtain ⟨g, g', hg, H⟩ := warp (K := Set.Icc (-π) π) isCompact_Icc (o := fun _ => 1) (by fun_prop) (by simp) (by simpa)
    (u := fun t s => u (r • sph (t, s))) (u' := fun t s => L (r • sph (t, s)) (r • vec (-sin t) (cos t * cos s) (cos t * sin s)))
    (Q := fun t s => L (r • sph (t, s)) (r • vec 0 (-sin s) (cos s)) ^ 2) (by fun_prop) (by unfold vec; fun_prop) (by unfold vec; /-> ⊢ Continuous fun z => (L (r • sph (z.1, z.2))) (r • (0 • ee 0 + -sin z.2 • ee 1 + cos z.2 • ee 2)) ^ 2 -/ fun_prop)
    (fun t s => chain d r (fun t => sph (t, s)) (vec_deriv (hasDerivAt_cos t) ((hasDerivAt_sin t).mul_const (cos s))
      ((hasDerivAt_sin t).mul_const (sin s))))
    (p := sin) (σ := fun t => sin t ^ 2) (h := cos) (h' := fun t => -sin t) 2 (by fun_prop) ⟨hasDerivAt_cos, by fun_prop⟩ (fun t => by
      --> t : ℝ
      --> ⊢ ∃ c, 0 ≤ ∫ (y : ℝ) in Set.Icc (-π) π, 1 * (sin t ^ 2 * (L (r • sph (t, y))) (r • vec 0 (-sin y) (cos y)) ^ 2 - (u (r • sph (t, y)) - c) ^ 2)
      obtain ⟨c, hc⟩ := wirtinger (g := fun s => u (r • sph (t, s)))
        (g' := fun s => L (r • sph (t, s)) (r • vec 0 (sin t * -sin s) (sin t * cos s)))
        ⟨fun s => chain d r (fun s => sph (t, s)) (vec_deriv (hasDerivAt_const s (cos t)) ((hasDerivAt_cos s).const_mul (sin t))
          ((hasDerivAt_sin s).const_mul (sin t))), by unfold vec; fun_prop⟩ (by simp [sph]) (by simp [sph])
      --> c : ℝ
      --> hc : 0 ≤ ∫ (t_1 : ℝ) in -π..π, 1 * (L (r • sph (t, t_1))) (r • vec 0 (sin t * -sin t_1) (sin t * cos t_1)) ^ 2 - 1 * (u (r • sph (t, t_1)) - c) ^ 2
      refine ⟨c, hc.trans_eq ?_⟩
      --> ⊢ ∫ (t_1 : ℝ) in -π..π, 1 * (L (r • sph (t, t_1))) (r • vec 0 (sin t * -sin t_1) (sin t * cos t_1)) ^ 2 - 1 * (u (r • sph (t, t_1)) - c) ^ 2 = …
      rw [intervalIntegral.integral_of_le (by linarith), ← integral_Icc_eq_integral_Ioc]
      --> ⊢ ∫ (t_1 : ℝ) in Set.Icc (-π) π, … ∂volume = …
      congr 1; ext s
      --> s : ℝ
      --> ⊢ 1 * (L (r • sph (t, s))) (r • vec 0 (sin t * -sin s) (sin t * cos s)) ^ 2 - 1 * (u (r • sph (t, s)) - c) ^ 2 = 1 * (sin t ^ 2 * (L (r • sph (t, s))) (r • vec 0 (-sin s) (cos s)) ^ 2 - (u (r • sph (t, s)) - c) ^ 2)
      simp only [vec, map_add, map_smul, smul_eq_mul]; ring) (by simp)
  --> g g' : ℝ → ℝ;  hg : C1 g g'
  have := H π _ hp.le (by simp) (fun t ht => by
    --> t : ℝ;  ht : t ∈ Set.Ioo 0 π
    --> ⊢ 0 < sin t ∧ 0 < sin t ^ 2 ∧ -sin t = sin t / sin t ^ 2 - cos t ^ 2 / sin t - 2 * sin t
    have := sin_pos_of_mem_Ioo ht
    --> this : 0 < sin t
    refine ⟨this, by positivity, ?_⟩
    --> ⊢ -sin t = sin t / sin t ^ 2 - cos t ^ 2 / sin t - 2 * sin t
    rw [cos_sq']; field_simp; ring) (legendre hg)
  --> this : 0 ≤ ∫ (t : ℝ) in 0..π, ∫ (y : ℝ) in Set.Icc (-π) π, sin t * (1 * ((L (r • sph (t, y))) (r • vec (-sin t) (cos t * cos y) (cos t * sin y)) ^ 2 + (L (r • sph (t, y))) (r • vec 0 (-sin y) (cos y)) ^ 2 - 2 * (u (r • sph (t, y)) - g (π / 2)) ^ 2))
  refine ⟨g (π / 2), (div_nonneg this zero_le_two).trans_eq ?_⟩
  --> ⊢ (∫ (t : ℝ) in 0..π, ∫ (y : ℝ) in Set.Icc (-π) π, sin t * (1 * ((L (r • sph (t, y))) (r • vec (-sin t) (cos t * cos y) (cos t * sin y)) ^ 2 + (L (r • sph (t, y))) (r • vec 0 (-sin y) (cos y)) ^ 2 - 2 * (u (r • sph (t, y)) - g (π / 2)) ^ 2))) / 2 = ∫ (y : ℝ × ℝ) in Box, sin y.1 * (… - (u (r • sph y) - g (π / 2)) ^ 2)
  rw [box_int (by fun_prop), ← intervalIntegral.integral_div]
  congr 1; ext t
  --> t : ℝ
  --> ⊢ (∫ (y : ℝ) in Set.Icc (-π) π, …) / 2 = ∫ (s : ℝ) in Set.Icc (-π) π, sin (t, s).1 * (r ^ 2 / 2 * (∑ i, (L (r • sph (t, s))) (ee i) ^ 2 - (L (r • sph (t, s))) (sph (t, s)) ^ 2) - (u (r • sph (t, s)) - g (π / 2)) ^ 2)
  rw [← integral_div]
  --> ⊢ ∫ (a : ℝ) in Set.Icc (-π) π, sin t * (1 * ((L (r • sph (t, a))) (r • vec (-sin t) (cos t * cos a) (cos t * sin a)) ^ 2 + (L (r • sph (t, a))) (r • vec 0 (-sin a) (cos a)) ^ 2 - 2 * (u (r • sph (t, a)) - g (π / 2)) ^ 2)) / 2 = …
  congr 1; ext s
  --> s : ℝ
  --> ⊢ sin t * (1 * ((L (r • sph (t, s))) (r • vec (-sin t) (cos t * cos s) (cos t * sin s)) ^ 2 + (L (r • sph (t, s))) (r • vec 0 (-sin s) (cos s)) ^ 2 - 2 * …)) / 2 = sin (t, s).1 * (r ^ 2 / 2 * (∑ i, (L (r • sph (t, s))) (ee i) ^ 2 - (L (r • sph (t, s))) (sph (t, s)) ^ 2) - (u (r • sph (t, s)) - g (π / 2)) ^ 2)
  generalize r • sph (t, s) = v
  --> v : Space
  --> ⊢ sin t * (1 * ((L v) … ^ 2 + (L v) (r • vec 0 (-sin s) (cos s)) ^ 2 - 2 * (u v - g (π / 2)) ^ 2)) / 2 = sin (t, s).1 * (r ^ 2 / 2 * (∑ i, (L v) (ee i) ^ 2 - (L v) (sph (t, s)) ^ 2) - (u v - g (π / 2)) ^ 2)
  simp only [sph, vec, map_add, map_smul, smul_eq_mul, Fin.sum_univ_three]
  --> ⊢ sin t * (1 * ((r * (-sin t * (L v) (ee 0) + cos t * cos s * (L v) (ee 1) + cos t * sin s * (L v) (ee 2))) ^ 2 + (r * (0 * (L v) (ee 0) + -sin s * (L v) (ee 1) + cos s * (L v) (ee 2))) ^ 2 - 2 * (u v - g (π / 2)) ^ 2)) / 2 = sin t * (r ^ 2 / 2 * ((L v) (ee 0) ^ 2 + (L v) (ee 1) ^ 2 + (L v) (ee 2) ^ 2 - (cos t * (L v) (ee 0) + sin t * cos s * (L v) (ee 1) + sin t * sin s * (L v) (ee 2)) ^ 2) - (u v - g (π / 2)) ^ 2)
  linear_combination (sin t * r ^ 2 / 2 * (L v (ee 0) ^ 2 + (cos s * L v (ee 1) + sin s * L v (ee 2)) ^ 2)) * sin_sq_add_cos_sq t
    + (sin t * r ^ 2 / 2 * (L v (ee 1) ^ 2 + L v (ee 2) ^ 2)) * sin_sq_add_cos_sq s

lemma poincare3 {u : Space → ℝ} {L : Space → Space →L[ℝ] ℝ} (d : ∀ v, HasFDerivAt u (L v) v) (cL : Continuous L)
    (tu : Tame u) (tL : Tame fun v => ∑ i, L v (ee i) ^ 2) {b : ℝ} (hb : 0 < b) :
    ∃ c, 3 * b ^ 2 / 16 * ∫ v, (u v - c) ^ 2 * exp (-b * ‖v‖) ≤ ∫ v, (∑ i, L v (ee i) ^ 2) * exp (-b * ‖v‖) := by
  have cu : Continuous u := continuous_iff_continuousAt.2 fun v => (d v).continuousAt
  obtain ⟨g, g', hg, H⟩ := warp box_compact (o := fun y => sin y.1) (by fun_prop) box_sin (by rw [box_int (by fun_prop)]; /-> ⊢ 0 < ∫ (t : ℝ) in 0..π, ∫ (s : ℝ) in Set.Icc (-π) π, sin (t, s).1 -/ simp [pi_pos])
    (u := fun r y => u (r • sph y)) (u' := fun r y => L (r • sph y) (sph y))
    (Q := fun r y => ∑ i, L (r • sph y) (ee i) ^ 2 - L (r • sph y) (sph y) ^ 2) (by fun_prop) (by fun_prop) (by fun_prop)
    (fun r y => (d _).comp_hasDerivAt r (by simpa using (hasDerivAt_id r).smul_const (sph y)))
    (p := fun t => t ^ 2 * exp (-b * t)) (σ := fun t => t ^ 2 / 2) (3 * b ^ 2 / 16) (by fun_prop)
    ⟨fun t => ((hasDerivAt_id' t).fun_add ((hasDerivAt_pow 2 t).const_mul (b / 4))).fun_mul ((hasDerivAt_id' t).const_mul (-b)).exp, by fun_prop⟩
    (sphere_gap d cL) (by simp)
  --> g g' : ℝ → ℝ;  hg : C1 g g'
  refine ⟨g (4 / b), sub_nonneg.1 ?_⟩
  --> ⊢ 0 ≤ (∫ (v : Space), …) - 3 * b ^ 2 / 16 * ∫ (v : Space), (u v - g (4 / b)) ^ 2 * rexp (-b * ‖v‖)
  have I := (spherical (by fun_prop) (fun v => by positivity) (tL.dec (dec_exp hb)).int).sub
    ((spherical (F := fun v => (u v - g (4 / b)) ^ 2 * exp (-b * ‖v‖)) (by fun_prop) (fun v => by positivity)
      (((tu.add (.const (-g (4 / b)))).pow 2).dec (dec_exp hb)).int).smul (3 * b ^ 2 / 16))
  --> I : HI (volume.restrict (Set.Ioi 0)) (fun x => (∫ (y : ℝ × ℝ) in Box, x ^ 2 * sin y.1 * ((∑ i, (L (x • sph y)) (ee i) ^ 2) * rexp (-b * ‖x • sph y‖))) - 3 * b ^ 2 / 16 * ∫ (y : ℝ × ℝ) in Box, x ^ 2 * sin y.1 * ((u (x • sph y) - g (4 / b)) ^ 2 * rexp (-b * ‖x • sph y‖))) ((∫ (v : Space), (∑ i, (L v) (ee i) ^ 2) * rexp (-b * ‖v‖)) - 3 * b ^ 2 / 16 * ∫ (v : Space), (u v - g (4 / b)) ^ 2 * rexp (-b * ‖v‖))
  rw [← I.2]
  --> ⊢ 0 ≤ ∫ (x : ℝ) in Set.Ioi 0, (fun x => (∫ (y : ℝ × ℝ) in Box, x ^ 2 * sin y.1 * ((∑ i, (L (x • sph y)) (ee i) ^ 2) * rexp (-b * ‖x • sph y‖))) - 3 * b ^ 2 / 16 * ∫ (y : ℝ × ℝ) in Box, x ^ 2 * sin y.1 * ((u (x • sph y) - g (4 / b)) ^ 2 * rexp (-b * ‖x • sph y‖))) x
  refine ge_of_tendsto (intervalIntegral_tendsto_integral_Ioi 0 I.1 tendsto_id) ?_
  --> ⊢ ∀ᶠ (c : ℝ) in atTop, 0 ≤ ∫ (x : ℝ) in 0..id c, …
  filter_upwards [eventually_gt_atTop (4 / b), eventually_ge_atTop 0] with R hR h0
  --> R : ℝ;  hR : 4 / b < R;  h0 : 0 ≤ R  ⊢ 0 ≤ ∫ (x : ℝ) in 0..id R, …
  refine (H R _ h0 (.inr (by positivity)) (fun t ⟨ht, _⟩ =>
    ⟨by positivity, by positivity, by norm_num; field_simp; ring⟩) (laguerre hg hb hR)).trans_eq (intervalIntegral.integral_congr fun r hr => ?_)
  --> r : ℝ;  hr : r ∈ Set.uIcc 0 R  ⊢ (long)
  rw [Set.uIcc_of_le h0] at hr
  --> hr : r ∈ Set.Icc 0 R  ⊢ (long)
  have n (y : ℝ × ℝ) : ‖r • sph y‖ = r := by
    have : ‖sph y‖ = 1 := by
      rw [← sq_eq_sq₀ (norm_nonneg _) zero_le_one, sp_sq]
      --> ⊢ ∑ i, (sph y).ofLp i ^ 2 = 1 ^ 2
      simp [Fin.sum_univ_three, sph, vec, ee_apply, mul_pow, cos_sq']; /-> ⊢ 1 - sin y.1 ^ 2 + sin y.1 ^ 2 * (1 - sin y.2 ^ 2) + sin y.1 ^ 2 * sin y.2 ^ 2 = 1 -/ ring
    rw [norm_smul, this, mul_one, norm_of_nonneg hr.1]
  simp only [n]
  --> ⊢ ∫ (y : ℝ × ℝ) in Box, r ^ 2 * rexp (-b * r) * (sin y.1 * ((L (r • sph y)) (sph y) ^ 2 + (∑ i, (L (r • sph y)) (ee i) ^ 2 - (L (r • sph y)) (sph y) ^ 2) - 3 * b ^ 2 / 16 * (u (r • sph y) - g (4 / b)) ^ 2)) = (∫ (y : ℝ × ℝ) in Box, r ^ 2 * sin y.1 * ((∑ i, (L (r • sph y)) (ee i) ^ 2) * rexp (-b * r))) - 3 * b ^ 2 / 16 * ∫ (y : ℝ × ℝ) in Box, r ^ 2 * sin y.1 * ((u (r • sph y) - g (4 / b)) ^ 2 * rexp (-b * r))
  rw [← integral_const_mul (3 * b ^ 2 / 16), ← integral_sub]
  --> ⊢ … = ∫ (a : ℝ × ℝ) in Box, r ^ 2 * sin a.1 * ((∑ i, (L (r • sph a)) (ee i) ^ 2) * rexp (-b * r)) - 3 * b ^ 2 / 16 * (r ^ 2 * sin a.1 * ((u (r • sph a) - g (4 / b)) ^ 2 * rexp (-b * r)))
  · congr 1; ext y; /-> y : ℝ × ℝ  ⊢ … = r ^ 2 * sin y.1 * ((∑ i, (L (r • sph y)) (ee i) ^ 2) * rexp (-b * r)) - 3 * b ^ 2 / 16 * (r ^ 2 * sin y.1 * ((u (r • sph y) - g (4 / b)) ^ 2 * rexp (-b * r))) -/ ring
  --> ⊢ Integrable (fun y => …) (volume.restrict Box)
  all_goals exact ContinuousOn.integrableOn_compact box_compact (Continuous.continuousOn (by fun_prop))

/-! ## Cutting off the collisions and infinity -/
def theta (n : ℕ) (r : ℝ) : ℝ := smoothTransition (n * r - 1) * smoothTransition (n - r)
lemma theta_smooth (n : ℕ) : ContDiff ℝ (⊤ : ℕ∞) (theta n) :=
  (smoothTransition.contDiff.comp (by fun_prop)).mul (smoothTransition.contDiff.comp (by fun_prop))
lemma st_abs (t : ℝ) : |smoothTransition t| ≤ 1 := by
  rw [abs_of_nonneg (smoothTransition.nonneg t)]; /-> ⊢ t.smoothTransition ≤ 1 -/ exact smoothTransition.le_one t
lemma theta_abs (n : ℕ) (r : ℝ) : |theta n r| ≤ 1 := by
  rw [theta, abs_mul]; /-> ⊢ |(↑n * r - 1).smoothTransition| * |(↑n - r).smoothTransition| ≤ 1 -/ exact mul_le_one₀ (st_abs _) (abs_nonneg _) (st_abs _)
lemma theta_deriv : ∃ (T : ℕ → ℝ → ℝ) (C : ℝ), (∀ n r, HasDerivAt (theta n) (T n r) r) ∧ (∀ n, Continuous (T n)) ∧
    (∀ n r, |T n r| ≤ C * n + C) ∧ (∀ n r, 0 < r → |T n r| ≤ 2 * C / r + C) ∧
    ∀ r, 0 < r → ∀ᶠ n in atTop, theta n r = 1 ∧ T n r = 0 := by
  have c1 : ContDiff ℝ 1 smoothTransition := smoothTransition.contDiff (n := 1)
  have d (t : ℝ) := (c1.differentiable (by simp) t).hasDerivAt
  --> d : ∀ (t : ℝ), HasDerivAt smoothTransition (deriv smoothTransition t) t
  have cb := c1.continuous_deriv le_rfl
  --> cb : Continuous (deriv smoothTransition)
  have z1 (t : ℝ) (h : 1 < t) : deriv smoothTransition t = 0 :=
    ((hasDerivAt_const t (1 : ℝ)).congr_of_eventuallyEq ((eventually_gt_nhds h).mono fun s hs => smoothTransition.one_of_one_le hs.le)).deriv
  have z0 (t : ℝ) (h : t < 0) : deriv smoothTransition t = 0 :=
    ((hasDerivAt_const t (0 : ℝ)).congr_of_eventuallyEq ((eventually_lt_nhds h).mono fun s hs => smoothTransition.zero_of_nonpos hs.le)).deriv
  generalize deriv smoothTransition = b at *
  --> b : ℝ → ℝ;  d : ∀ (t : ℝ), HasDerivAt smoothTransition (b t) t;  cb : Continuous b
  --> z1 : ∀ (t : ℝ), 1 < t → b t = 0;  z0 : ∀ t < 0, b t = 0
  obtain ⟨C, hC⟩ := cb.bounded_above_of_compact_support (.intro (isCompact_Icc (a := 0) (b := 1)) fun t ht => by
    --> t : ℝ;  ht : t ∉ Set.Icc 0 1  ⊢ b t = 0
    rcases not_and_or.1 ht with h | h
    --> h : ¬0 ≤ t
    exacts [z0 t (not_le.1 h), z1 t (not_le.1 h)])
  --> C : ℝ;  hC : ∀ (x : ℝ), ‖b x‖ ≤ C
  have C0 := (norm_nonneg _).trans (hC 0)
  --> C0 : 0 ≤ C
  have B (n : ℕ) (r : ℝ) : |b (n * r - 1) * n * smoothTransition (n - r) - smoothTransition (n * r - 1) * b (n - r)| ≤ |b (n * r - 1)| * n + C := by
    refine (abs_sub _ _).trans (add_le_add ?_ ?_) <;> simp only [abs_mul, Nat.abs_cast]
    --> ⊢ |b (↑n * r - 1)| * ↑n * |(↑n - r).smoothTransition| ≤ |b (↑n * r - 1)| * ↑n
    exacts [mul_le_of_le_one_right (by positivity) (st_abs _), (mul_le_of_le_one_left (abs_nonneg _) (st_abs _)).trans (hC _)]
  refine ⟨fun n r => b (n * r - 1) * n * smoothTransition (n - r) - smoothTransition (n * r - 1) * b (n - r), C, fun n r => ?_, fun n => by fun_prop,
    fun n r => (B n r).trans (by gcongr; exact hC _), fun n r hr => (B n r).trans ?_, fun r hr => ?_⟩
  --> n : ℕ;  r : ℝ
  --> ⊢ HasDerivAt (theta n) ((fun n r => b (↑n * r - 1) * ↑n * (↑n - r).smoothTransition - (↑n * r - 1).smoothTransition * b (↑n - r)) n r) r
  · exact (((d _).comp r (((hasDerivAt_id' r).const_mul (n : ℝ)).sub_const 1)).fun_mul
      ((d _).comp r ((hasDerivAt_id' r).const_sub (n : ℝ)))).congr_deriv (by simp; /-> ⊢ … + -((↑n * r - 1).smoothTransition * b (↑n - r)) = b (↑n * r - 1) * ↑n * (↑n - r).smoothTransition - … -/ ring)
  --> n : ℕ;  r : ℝ;  hr : 0 < r  ⊢ |b (↑n * r - 1)| * ↑n + C ≤ 2 * C / r + C
  · gcongr ?_ + _
    --> ⊢ |b (↑n * r - 1)| * ↑n ≤ 2 * C / r
    rcases lt_or_ge 1 (n * r - 1) with h | h
    --> h : 1 < ↑n * r - 1
    · rw [z1 _ h]; simp; /-> ⊢ 0 ≤ 2 * C / r -/ positivity
    --> h : ↑n * r - 1 ≤ 1
    · rw [le_div_iff₀ hr, mul_assoc, mul_comm 2]; /-> ⊢ |b (↑n * r - 1)| * (↑n * r) ≤ C * 2 -/ exact mul_le_mul (hC _) (by linarith) (by positivity) C0
  --> r : ℝ;  hr : 0 < r
  --> ⊢ ∀ᶠ (n : ℕ) in atTop, theta n r = 1 ∧ (fun n r => b (↑n * r - 1) * ↑n * (↑n - r).smoothTransition - (↑n * r - 1).smoothTransition * b (↑n - r)) n r = 0
  · filter_upwards [tendsto_natCast_atTop_atTop.eventually_gt_atTop (2 / r), tendsto_natCast_atTop_atTop.eventually_gt_atTop (r + 1)] with n h1 h2
    --> n : ℕ;  h1 : 2 / r < ↑n;  h2 : r + 1 < ↑n  ⊢ theta n r = 1 ∧ … = 0
    rw [div_lt_iff₀ hr] at h1
    --> h1 : 2 < ↑n * r
    rw [theta, z1 _ (by linarith), z1 _ (by linarith), smoothTransition.one_of_one_le (by linarith), smoothTransition.one_of_one_le (by linarith)]
    --> ⊢ 1 * 1 = 1 ∧ 0 * ↑n * 1 - 1 * 0 = 0
    simp

lemma rr_smooth {x : X} (o : Om x) (a : ℕ) {n : WithTop ℕ∞} : ContDiffAt ℝ n (rr a) x := (xa_smooth a).contDiffAt.norm ℝ (o a)
def cut (N n : ℕ) (x : X) : ℝ := ∏ a ∈ range N, theta n (rr a x)

lemma cut_app {F : X → ℝ} (f : Nice F) (N : ℕ) : (∀ n, Nice fun x => cut N n x * F x) ∧ (∀ n x, |cut N n x * F x| ≤ |F x|) ∧
    ∀ k i, (∃ B, L2 B ∧ ∀ n x, Om x → |pd k i (fun x => cut N n x * F x) x| ≤ B x) ∧
      ∀ x, Om x → ∀ᶠ n in atTop, cut N n x * F x = F x ∧ pd k i (fun x => cut N n x * F x) x = pd k i F x := by
  induction N with
  | zero =>
    --> ⊢ (∀ (n : ℕ), Nice fun x => cut 0 n x * F x) ∧ (∀ (n : ℕ) (x : X), |cut 0 n x * F x| ≤ |F x|) ∧ ∀ (k : ℕ) (i : Fin 3), (∃ B, L2 B ∧ ∀ (n : ℕ) (x : X), Om x → |pd k i (fun x => cut 0 n x * F x) x| ≤ B x) ∧ ∀ (x : X), Om x → ∀ᶠ (n : ℕ) in atTop, cut 0 n x * F x = F x ∧ pd k i (fun x => cut 0 n x * F x) x = pd k i F x
    simp only [cut, prod_range_zero, one_mul]
    --> ⊢ (∀ (n : ℕ), Nice fun x => F x) ∧ (∀ (n : ℕ) (x : X), |F x| ≤ |F x|) ∧ ∀ (k : ℕ) (i : Fin 3), (∃ B, L2 B ∧ ∀ (n : ℕ) (x : X), Om x → |pd k i (fun x => F x) x| ≤ B x) ∧ ∀ (x : X), Om x → ∀ᶠ (n : ℕ) in atTop, True ∧ True
    exact ⟨fun _ => f, by simp, fun k i => ⟨⟨_, MemLp.abs (f.dd k i).l2, by simp⟩, by simp⟩⟩
  | succ N ih =>
    --> ih : (∀ (n : ℕ), Nice fun x => cut N n x * F x) ∧ (∀ (n : ℕ) (x : X), |cut N n x * F x| ≤ |F x|) ∧ ∀ (k : ℕ) (i : Fin 3), (∃ B, L2 B ∧ ∀ (n : ℕ) (x : X), Om x → |pd k i (fun x => cut N n x * F x) x| ≤ B x) ∧ ∀ (x : X), Om x → ∀ᶠ (n : ℕ) in atTop, cut N n x * F x = F x ∧ pd k i (fun x => cut N n x * F x) x = pd k i F x
    --> ⊢ (∀ (n : ℕ), Nice fun x => cut (N + 1) n x * F x) ∧ (∀ (n : ℕ) (x : X), |cut (N + 1) n x * F x| ≤ |F x|) ∧ ∀ (k : ℕ) (i : Fin 3), (∃ B, L2 B ∧ ∀ (n : ℕ) (x : X), Om x → |pd k i (fun x => cut (N + 1) n x * F x) x| ≤ B x) ∧ ∀ (x : X), Om x → ∀ᶠ (n : ℕ) in atTop, cut (N + 1) n x * F x = F x ∧ pd k i (fun x => cut (N + 1) n x * F x) x = pd k i F x
    obtain ⟨T, C, d, cT, b1, b2, ev⟩ := theta_deriv
    --> T : ℕ → ℝ → ℝ;  C : ℝ;  d : ∀ (n : ℕ) (r : ℝ), HasDerivAt (theta n) (T n r) r
    --> cT : ∀ (n : ℕ), Continuous (T n);  b1 : ∀ (n : ℕ) (r : ℝ), |T n r| ≤ C * ↑n + C
    --> b2 : ∀ (n : ℕ) (r : ℝ), 0 < r → |T n r| ≤ 2 * C / r + C
    --> ev : ∀ (r : ℝ), 0 < r → ∀ᶠ (n : ℕ) in atTop, theta n r = 1 ∧ T n r = 0
    obtain ⟨h1, h2, h3⟩ := ih
    --> h1 : ∀ (n : ℕ), Nice fun x => cut N n x * F x;  h2 : ∀ (n : ℕ) (x : X), |cut N n x * F x| ≤ |F x|
    --> h3 : ∀ (k : ℕ) (i : Fin 3), (∃ B, L2 B ∧ ∀ (n : ℕ) (x : X), Om x → |pd k i (fun x => cut N n x * F x) x| ≤ B x) ∧ ∀ (x : X), Om x → ∀ᶠ (n : ℕ) in atTop, cut N n x * F x = F x ∧ pd k i (fun x => cut N n x * F x) x = pd k i F x
    have e (n : ℕ) (x : X) : cut (N + 1) n x * F x = theta n (rr N x) * (cut N n x * F x) := by rw [cut, prod_range_succ, cut]; /-> ⊢ (∏ x_1 ∈ range N, theta n (rr x_1 x)) * theta n (rr N x) * F x = theta n (rr N x) * ((∏ a ∈ range N, theta n (rr a x)) * F x) -/ ring
    have D (n k : ℕ) (i : Fin 3) := (hd_rr (k := k) (i := i) N).comp fun x _ => d n (rr N x)
    --> D : ∀ (n k : ℕ) (i : Fin 3), HD k i (fun x => theta n (rr N x)) fun x => T n (rr N x) * (w N k * nn N i x)
    simp only [e]
    --> ⊢ (∀ (n : ℕ), Nice fun x => theta n (rr N x) * (cut N n x * F x)) ∧ (∀ (n : ℕ) (x : X), |theta n (rr N x) * (cut N n x * F x)| ≤ |F x|) ∧ ∀ (k : ℕ) (i : Fin 3), (∃ B, L2 B ∧ ∀ (n : ℕ) (x : X), Om x → |pd k i (fun x => theta n (rr N x) * (cut N n x * F x)) x| ≤ B x) ∧ ∀ (x : X), Om x → ∀ᶠ (n : ℕ) in atTop, theta n (rr N x) * (cut N n x * F x) = F x ∧ pd k i (fun x => theta n (rr N x) * (cut N n x * F x)) x = pd k i F x
    refine ⟨fun n => Mult.nice ⟨.of_le ((theta_smooth n).continuous.comp (rr_cont N)).aestronglyMeasurable 1 0 (by simp [theta_abs]),
      fun x o => ((theta_smooth n).of_le (by simp)).contDiffAt.comp x (rr_smooth o N), fun k i => ⟨_, D n k i,
        Tame.mul (.of_le ((cT n).comp (rr_cont N)).aestronglyMeasurable (C * n + C) 0 (by simp [b1])) ((Tame.const _).mul (tame_nn _ _))⟩⟩ (h1 n),
      fun n x => by rw [abs_mul]; exact (mul_le_of_le_one_left (abs_nonneg _) (theta_abs _ _)).trans (h2 n x), fun k i => ?_⟩
    --> k : ℕ;  i : Fin 3
    obtain ⟨⟨B, lB, hB⟩, h4⟩ := h3 k i
    --> h4 : ∀ (x : X), Om x → ∀ᶠ (n : ℕ) in atTop, cut N n x * F x = F x ∧ pd k i (fun x => cut N n x * F x) x = pd k i F x
    --> B : X → ℝ;  lB : L2 B;  hB : ∀ (n : ℕ) (x : X), Om x → |pd k i (fun x => cut N n x * F x) x| ≤ B x
    refine ⟨⟨fun x => |w N k| * C * (2 * |F x / rr N x| + |F x|) + B x,
      (((L2.smul (MemLp.abs (f.dec.over N)) 2).add (MemLp.abs f.l2)).smul _).add lB, fun n x o => ?_⟩, fun x o => ?_⟩
    --> n : ℕ;  x : X;  o : Om x  ⊢ … ≤ (fun x => |w N k| * C * (2 * |F x / rr N x| + |F x|) + B x) x
    · rw [((D n k i).mul ((h1 n).hd k i)).pd o]
      --> ⊢ |T n (rr N x) * (w N k * nn N i x) * (cut N n x * F x) + theta n (rr N x) * pd k i (fun x => cut N n x * F x) x| ≤ …
      refine (abs_add_le _ _).trans (add_le_add ?_ ?_) <;> rw [abs_mul]
      --> ⊢ |T n (rr N x) * (w N k * nn N i x)| * |cut N n x * F x| ≤ |w N k| * C * (2 * |F x / rr N x| + |F x|)
      · have t := b2 n _ (o.pos N)
        --> t : |T n (rr N x)| ≤ 2 * C / rr N x + C
        have := (abs_nonneg _).trans t
        --> this : 0 ≤ 2 * C / rr N x + C
        rw [abs_mul, abs_mul (w N k)]
        --> ⊢ |T n (rr N x)| * (|w N k| * |nn N i x|) * |cut N n x * F x| ≤ |w N k| * C * (2 * |F x / rr N x| + |F x|)
        calc _ ≤ (2 * C / rr N x + C) * (|w N k| * 1) * |F x| := by gcongr ?_ * (_ * ?_) * ?_; /-> ⊢ |nn N i x| ≤ 1 -/ exacts [abs_nn _ _ _, h2 n x]
          _ = _ := by rw [abs_div, abs_of_pos (o.pos N)]; /-> ⊢ (2 * C / rr N x + C) * (|w N k| * 1) * |F x| = |w N k| * C * (2 * (|F x| / rr N x) + |F x|) -/ ring
      --> ⊢ |theta n (rr N x)| * |pd k i (fun x => cut N n x * F x) x| ≤ B x
      · exact (mul_le_of_le_one_left (abs_nonneg _) (theta_abs _ _)).trans (hB n x o)
    --> x : X;  o : Om x
    · filter_upwards [h4 x o, ev _ (o.pos N)] with n h g
      --> n : ℕ;  h : cut N n x * F x = F x ∧ pd k i (fun x => cut N n x * F x) x = pd k i F x
      --> g : theta n (rr N x) = 1 ∧ T n (rr N x) = 0
      rw [((D n k i).mul ((h1 n).hd k i)).pd o, h.1, h.2, g.1, g.2]; /-> ⊢ 1 * F x = F x ∧ 0 * (w N k * nn N i x) * F x + 1 * pd k i F x = pd k i F x -/ simp

lemma ip_tendsto {F G : ℕ → X → ℝ} {f g A B : X → ℝ} (lF : ∀ n, L2 (F n)) (lG : ∀ n, L2 (G n)) (lA : L2 A) (lB : L2 B)
    (b : ∀ n x, Om x → |F n x| ≤ |A x| ∧ |G n x| ≤ |B x|) (e : ∀ x, Om x → ∀ᶠ n in atTop, F n x * G n x = f x * g x) :
    Tendsto (fun n => ip (F n) (G n)) atTop (𝓝 (ip f g)) :=
  tendsto_integral_of_dominated_convergence _ (fun n => ((lF n).mul (lG n)).1) (lA.mul lB).norm
    (fun n => ae_om fun x o => by simp only [norm_mul]; /-> ⊢ ‖F n x‖ * ‖G n x‖ ≤ ‖A x‖ * ‖B x‖ -/ exact mul_le_mul (b n x o).1 (b n x o).2 (norm_nonneg _) (norm_nonneg _))
    (ae_om fun x o => tendsto_nhds_of_eventually_eq (e x o))

lemma cut_lim {F : X → ℝ} (f : Nice F) : ∃ G : ℕ → X → ℝ, (∀ n, G n = fun x => cut 6 n x * F x) ∧ (∀ n, Nice (G n)) ∧
    (∀ k, Tendsto (fun n => kin k (G n) (G n)) atTop (𝓝 (kin k F F))) ∧ (∀ a, Tendsto (fun n => cou a (G n) (G n)) atTop (𝓝 (cou a F F))) ∧
    Tendsto (fun n => ip (G n) (G n)) atTop (𝓝 (ip F F)) ∧ ∀ H, L2 H → Tendsto (fun n => ip (G n) H) atTop (𝓝 (ip F H)) := by
  obtain ⟨h1, h2, h3⟩ := cut_app f 6
  --> h1 : ∀ (n : ℕ), Nice fun x => cut 6 n x * F x;  h2 : ∀ (n : ℕ) (x : X), |cut 6 n x * F x| ≤ |F x|
  --> h3 : ∀ (k : ℕ) (i : Fin 3), (∃ B, L2 B ∧ ∀ (n : ℕ) (x : X), Om x → |pd k i (fun x => cut 6 n x * F x) x| ≤ B x) ∧ ∀ (x : X), Om x → ∀ᶠ (n : ℕ) in atTop, cut 6 n x * F x = F x ∧ pd k i (fun x => cut 6 n x * F x) x = pd k i F x
  have ev (x : X) (o : Om x) := (h3 0 0).2 x o
  --> ev : ∀ (x : X), Om x → ∀ᶠ (n : ℕ) in atTop, cut 6 n x * F x = F x ∧ pd 0 0 (fun x => cut 6 n x * F x) x = pd 0 0 F x
  refine ⟨_, fun _ => rfl, h1, fun k => tendsto_finset_sum _ fun i _ => ?_, fun a => ?_, ?_, fun H l => ?_⟩
  --> k : ℕ;  i : Fin 3;  x✝ : i ∈ univ
  --> ⊢ Tendsto (fun n => ip (pd k i fun x => cut 6 n x * F x) (pd k i fun x => cut 6 n x * F x)) atTop (𝓝 (ip (pd k i F) (pd k i F)))
  · obtain ⟨⟨B, lB, hB⟩, h4⟩ := h3 k i
    --> h4 : ∀ (x : X), Om x → ∀ᶠ (n : ℕ) in atTop, cut 6 n x * F x = F x ∧ pd k i (fun x => cut 6 n x * F x) x = pd k i F x
    --> B : X → ℝ;  lB : L2 B;  hB : ∀ (n : ℕ) (x : X), Om x → |pd k i (fun x => cut 6 n x * F x) x| ≤ B x
    exact ip_tendsto (fun n => ((h1 n).dd k i).l2) (fun n => ((h1 n).dd k i).l2) lB lB
      (fun n x o => and_self_iff.2 ((hB n x o).trans (le_abs_self _))) fun x o => (h4 x o).mono fun n h => by rw [h.2]
  --> a : ℕ
  --> ⊢ Tendsto (fun n => cou a (fun x => cut 6 n x * F x) fun x => cut 6 n x * F x) atTop (𝓝 (cou a F F))
  · exact ip_tendsto (fun n => (h1 n).dec.over a) (fun n => (h1 n).l2) (f.dec.over a) f.l2
      (fun n x o => ⟨by simp only [abs_div]; exact div_le_div_of_nonneg_right (h2 n x) (abs_nonneg _), h2 n x⟩)
      fun x o => (ev x o).mono fun n h => by simp only [h.1]
  --> ⊢ Tendsto (fun n => ip (fun x => cut 6 n x * F x) fun x => cut 6 n x * F x) atTop (𝓝 (ip F F))
  · exact ip_tendsto (fun n => (h1 n).l2) (fun n => (h1 n).l2) f.l2 f.l2 (fun n x o => ⟨h2 n x, h2 n x⟩)
      fun x o => (ev x o).mono fun n h => by simp only [h.1]
  --> H : X → ℝ;  l : L2 H  ⊢ Tendsto (fun n => ip (fun x => cut 6 n x * F x) H) atTop (𝓝 (ip F H))
  · exact ip_tendsto (fun n => (h1 n).l2) (fun n => l) f.l2 l (fun n x o => ⟨h2 n x, le_rfl⟩)
      fun x o => (ev x o).mono fun n h => by simp only [h.1]

lemma cut_smooth {F : X → ℝ} {s : ℕ∞} (h : ∀ x, Om x → ContDiffAt ℝ s F x) (n : ℕ) :
    ContDiff ℝ s (fun x => cut 6 n x * F x) ∧ HasCompactSupport fun x => cut 6 n x * F x := by
  constructor
  --> ⊢ ContDiff ℝ ↑s fun x => cut 6 n x * F x
  · refine contDiff_iff_contDiffAt.2 fun x => ?_
    --> x : X  ⊢ ContDiffAt ℝ (↑s) (fun x => cut 6 n x * F x) x
    by_cases o : Om x
    --> o : Om x
    · exact (contDiffAt_prod fun a _ => ((theta_smooth n).of_le (by exact_mod_cast le_top)).contDiffAt.comp x (rr_smooth o a)).mul (h x o)
    --> o : ¬Om x
    obtain ⟨a, ha, e⟩ : ∃ a < 6, xa a x = 0 := by
      obtain ⟨a, e⟩ := not_forall_not.1 o
      --> a : ℕ;  e : xa a x = 0
      rcases lt_or_ge a 6 with h | h
      --> h : a < 6
      · exact ⟨a, h, e⟩
      --> h : 6 ≤ a
      have (k : ℕ) : w (4 + a % 2) k = w a k := by unfold w; grind
      exact ⟨4 + a % 2, by omega, by simpa only [xa, this] using e⟩
    refine (contDiffAt_const (c := 0)).congr_of_eventuallyEq ?_
    --> ⊢ (fun x => cut 6 n x * F x) =ᶠ[𝓝 x] fun x => 0
    have : ∀ᶠ y in 𝓝 x, n * rr a y - 1 < 0 := ContinuousAt.eventually_lt (by fun_prop) (by fun_prop) (by simp [rr, e])
    filter_upwards [this] with y hy
    --> y : X;  hy : ↑n * rr a y - 1 < 0  ⊢ cut 6 n y * F y = 0
    rw [cut, prod_eq_zero (mem_range.2 ha) (by rw [theta, smoothTransition.zero_of_nonpos hy.le, zero_mul]), zero_mul]
  --> ⊢ HasCompactSupport fun x => cut 6 n x * F x
  · refine .intro (isCompact_closedBall (0 : X) (3 * n)) fun x hx => ?_
    --> x : X;  hx : x ∉ Metric.closedBall 0 (3 * ↑n)  ⊢ cut 6 n x * F x = 0
    by_contra h
    --> h : ¬cut 6 n x * F x = 0  ⊢ False
    have b (a : ℕ) (ha : a < 6) : ‖xa a x‖ ≤ n := not_lt.1 fun g => h (by
      --> a : ℕ;  ha : a < 6;  g : ↑n < ‖xa a x‖  ⊢ cut 6 n x * F x = 0
      rw [cut, prod_eq_zero (mem_range.2 ha) (by rw [theta, smoothTransition.zero_of_nonpos (x := n - rr a x) (sub_nonpos.2 g.le), mul_zero]), zero_mul])
    have b0 := b 0 (by omega); have b1 := b 1 (by omega); have b2 := b 2 (by omega)
    --> b0 : ‖xa 0 x‖ ≤ ↑n;  b1 : ‖xa 1 x‖ ≤ ↑n;  b2 : ‖xa 2 x‖ ≤ ↑n
    have e : x.2 = xa 2 x + al • x.1.1 + (-(1 / 2) : ℝ) • x.1.2 := by simp [xa, w]; /-> ⊢ x.2 = -(al • x.1.1) + 2⁻¹ • x.1.2 + x.2 + al • x.1.1 + -(2⁻¹ • x.1.2) -/ module
    have t := (congrArg norm e).trans_le norm_add₃_le
    --> t : ‖x.2‖ ≤ ‖xa 2 x‖ + ‖al • x.1.1‖ + ‖-(1 / 2) • x.1.2‖
    rw [norm_smul, norm_smul, norm_of_nonneg al_pos.le] at t
    --> t : ‖x.2‖ ≤ ‖xa 2 x‖ + al * ‖x.1.1‖ + ‖-(1 / 2)‖ * ‖x.1.2‖
    norm_num at t b0 b1
    --> t : ‖x.2‖ ≤ ‖xa 2 x‖ + al * ‖x.1.1‖ + 1 / 2 * ‖x.1.2‖;  b0 : ‖x.1.1‖ ≤ ↑n;  b1 : ‖x.1.2‖ ≤ ↑n
    have := n.cast_nonneg (α := ℝ)
    --> this : 0 ≤ ↑n
    have := mul_le_of_le_one_left (norm_nonneg x.1.1) al_lt.le
    --> this : al * ‖x.1.1‖ ≤ ‖x.1.1‖
    exact hx (mem_closedBall_zero_iff.2 (max_le (max_le (by linarith) (by linarith)) (by linarith)))

/-! ## The two ground states -/
def Ph (m : ℝ) (y : Y) : ℝ := exp (-(1 / 2) * ‖y.1‖) * exp (-(m / 2) * ‖y.2‖)
def be (m : ℝ) (k : ℕ) : ℝ := if k = 0 then 1 / 2 else if k = 1 then m / 2 else 0
lemma ph_pos (m : ℝ) (y : Y) : 0 < Ph m y := by unfold Ph; /-> ⊢ 0 < rexp (-(1 / 2) * ‖y.1‖) * rexp (-(m / 2) * ‖y.2‖) -/ positivity
@[fun_prop] lemma ph_cont (m : ℝ) : Continuous (Ph m) := by unfold Ph; /-> ⊢ Continuous fun y => rexp (-(1 / 2) * ‖y.1‖) * rexp (-(m / 2) * ‖y.2‖) -/ fun_prop
lemma ph_smooth (m : ℝ) {x : X} (o : Om x) {n : WithTop ℕ∞} : ContDiffAt ℝ n (fun x : X => Ph m x.1) x := by
  simpa only [rr, xa0, xa1, Ph] using ((contDiffAt_const (c := -(1 / 2))).mul (rr_smooth (n := n) o 0)).exp.mul
    ((contDiffAt_const (c := -(m / 2))).mul (rr_smooth o 1)).exp
lemma hd_ph (m : ℝ) (k : ℕ) (i : Fin 3) : HD k i (fun x => Ph m x.1) fun x => -be m k * nn k i x * Ph m x.1 := by
  have d (a : ℕ) (c : ℝ) := ((hd_rr (k := k) (i := i) a).smul c).comp fun x _ => hasDerivAt_exp (c * rr a x)
  --> d : ∀ (a : ℕ) (c : ℝ), HD k i (fun x => rexp (c * rr a x)) fun x => rexp (c * rr a x) * (c * (w a k * nn a i x))
  have := (d 0 (-(1 / 2))).mul (d 1 (-(m / 2)))
  --> this : HD k i (fun x => rexp (-(1 / 2) * rr 0 x) * rexp (-(m / 2) * rr 1 x)) fun x => rexp (-(1 / 2) * rr 0 x) * (-(1 / 2) * (w 0 k * nn 0 i x)) * rexp (-(m / 2) * rr 1 x) + rexp (-(1 / 2) * rr 0 x) * (rexp (-(m / 2) * rr 1 x) * (-(m / 2) * (w 1 k * nn 1 i x)))
  simp only [rr, xa0, xa1] at this
  --> this : HD k i (fun x => rexp (-(1 / 2) * ‖x.1.1‖) * rexp (-(m / 2) * ‖x.1.2‖)) fun x => rexp (-(1 / 2) * ‖x.1.1‖) * (-(1 / 2) * (w 0 k * nn 0 i x)) * rexp (-(m / 2) * ‖x.1.2‖) + rexp (-(1 / 2) * ‖x.1.1‖) * (rexp (-(m / 2) * ‖x.1.2‖) * (-(m / 2) * (w 1 k * nn 1 i x)))
  refine this.to fun x _ => ?_
  --> x : X;  x✝ : Om x
  --> ⊢ rexp (-(1 / 2) * ‖x.1.1‖) * (-(1 / 2) * (w 0 k * nn 0 i x)) * rexp (-(m / 2) * ‖x.1.2‖) + rexp (-(1 / 2) * ‖x.1.1‖) * (rexp (-(m / 2) * ‖x.1.2‖) * (-(m / 2) * (w 1 k * nn 1 i x))) = -be m k * nn k i x * Ph m x.1
  rcases k with _ | _ | k <;> simp [w, be, Ph] <;> ring

section Prod
variable {A B : Type*} [NormedAddCommGroup A] [MeasureSpace A] [NormedAddCommGroup B] [MeasureSpace B] [SFinite (volume : Measure B)]
lemma Dec.prod {F : A → ℝ} {G : B → ℝ} (f : Dec F) (g : Dec G) : Dec fun x : A × B => F x.1 * G x.2 := by
  obtain ⟨m, C, ε, hε, b⟩ := f
  --> m : AEStronglyMeasurable F volume;  C ε : ℝ;  hε : 0 < ε;  b : ∀ᵐ (x : A), |F x| ≤ C * rexp (-ε * ‖x‖)
  obtain ⟨m', D, δ, hδ, b'⟩ := g
  --> m' : AEStronglyMeasurable G volume;  D δ : ℝ;  hδ : 0 < δ
  --> b' : ∀ᵐ (x : B), |G x| ≤ D * rexp (-δ * ‖x‖)
  refine ⟨m.comp_fst.mul m'.comp_snd, |C * D|, min ε δ, lt_min hε hδ, ?_⟩
  --> ⊢ ∀ᵐ (x : A × B), |(fun x => F x.1 * G x.2) x| ≤ |C * D| * rexp (-min ε δ * ‖x‖)
  filter_upwards [Measure.quasiMeasurePreserving_fst.ae b, Measure.quasiMeasurePreserving_snd.ae b'] with x b b'
  --> x : A × B;  b : |F x.1| ≤ C * rexp (-ε * ‖x.1‖);  b' : |G x.2| ≤ D * rexp (-δ * ‖x.2‖)
  --> ⊢ |F x.1 * G x.2| ≤ |C * D| * rexp (-min ε δ * ‖x‖)
  rw [abs_mul]
  --> ⊢ |F x.1| * |G x.2| ≤ |C * D| * rexp (-min ε δ * ‖x‖)
  refine (mul_le_mul b b' (abs_nonneg _) ((abs_nonneg _).trans b)).trans ?_
  --> ⊢ C * rexp (-ε * ‖x.1‖) * (D * rexp (-δ * ‖x.2‖)) ≤ |C * D| * rexp (-min ε δ * ‖x‖)
  rw [mul_mul_mul_comm, ← exp_add]
  --> ⊢ C * D * rexp (-ε * ‖x.1‖ + -δ * ‖x.2‖) ≤ |C * D| * rexp (-min ε δ * ‖x‖)
  refine mul_le_mul (le_abs_self _) (exp_le_exp.2 ?_) (exp_pos _).le (abs_nonneg _)
  --> ⊢ -ε * ‖x.1‖ + -δ * ‖x.2‖ ≤ -min ε δ * ‖x‖
  have : ‖x‖ ≤ ‖x.1‖ + ‖x.2‖ := max_le_add_of_nonneg (norm_nonneg _) (norm_nonneg _)
  nlinarith [min_le_left ε δ, min_le_right ε δ, lt_min hε hδ, norm_nonneg x.1, norm_nonneg x.2]
end Prod
lemma dec_ph {m : ℝ} (h : 0 < m) : Dec (Ph m) := (dec_exp (E := Space) one_half_pos).prod (dec_exp (E := Space) (half_pos h))
/-- Orthogonality to the two ground states at each separation of the atoms. -/
def Perp (m : ℝ) (F : X → ℝ) : Prop := ∀ v, HI volume (fun y => Ph m y * F (y, v)) 0
def hform (k : ℕ) (b : ℝ) (F : X → ℝ) : ℝ := kin k F F - 2 * b * cou k F F + b ^ 2 * ip F F
lemma hform_nonneg {F : X → ℝ} (f : Nice F) {k : ℕ} (hk : k < 2) (b : ℝ) : 0 ≤ hform k b F :=
  (hyd f f hk b).nonneg (.of_forall fun _ => sum_nonneg fun _ _ => mul_self_nonneg _)

/-! ## The gap above the two ground states -/
lemma tame_bdd {E : Type*} [NormedAddCommGroup E] [NormedSpace ℝ E] [FiniteDimensional ℝ E] [MeasureSpace E] [BorelSpace E]
    [(volume : Measure E).IsAddHaarMeasure] {F : E → ℝ} (m : Measurable F) {C : ℝ} (h : ∀ x, ‖F x‖ ≤ C) : Tame F :=
  .of_le m.aestronglyMeasurable C 0 (.of_forall fun x => by simpa using h x)

lemma poincare_fibre {u D : Y → ℝ} (cu : Continuous u) (cD : Continuous D) {C K : ℝ} (bu : ∀ y, ‖u y‖ ≤ C) (bD : ∀ y, ‖D y‖ ≤ K)
    (d : ∀ z, ∃ L : Space → Space →L[ℝ] ℝ, Continuous L ∧ ∀ v, HasFDerivAt (fun v => u (z, v)) (L v) v ∧ ∑ i, L v (ee i) ^ 2 = D (z, v))
    {a b : ℝ} (ha : 0 < a) (hb : 0 < b) : ∃ g : Space → ℝ, Measurable g ∧ (∀ z, ‖g z‖ ≤ C) ∧
      3 * b ^ 2 / 16 * ∫ y : Y, (u y - g y.1) ^ 2 * (exp (-a * ‖y.1‖) * exp (-b * ‖y.2‖)) ≤ ∫ y : Y, D y * (exp (-a * ‖y.1‖) * exp (-b * ‖y.2‖)) := by
  have e := dec_exp (E := Space) hb
  --> e : Dec fun x => rexp (-b * ‖x‖)
  have hV := integral_exp_pos e.int
  --> hV : 0 < ∫ (x : Space), rexp (-b * ‖x‖)
  have m1 := HI.of e.int
  --> m1 : HI volume (fun x => rexp (-b * ‖x‖)) (∫ (x : Space), rexp (-b * ‖x‖))
  generalize ∫ v : Space, exp (-b * ‖v‖) = V at hV m1
  --> V : ℝ;  hV : 0 < V;  m1 : HI volume (fun x => rexp (-b * ‖x‖)) V
  let g (z : Space) := (∫ v, u (z, v) * exp (-b * ‖v‖)) / V
  have mg : Measurable g := (StronglyMeasurable.integral_prod_right' (f := fun y : Y => u y * exp (-b * ‖y.2‖))
    (Continuous.stronglyMeasurable (by fun_prop))).measurable.div_const V
  have bg (z : Space) : ‖g z‖ ≤ C := by
    rw [norm_div, norm_of_nonneg hV.le, div_le_iff₀ hV, ← (m1.smul C).2]
    --> ⊢ ‖∫ (v : Space), u (z, v) * rexp (-b * ‖v‖)‖ ≤ ∫ (x : Space), (fun x => C * rexp (-b * ‖x‖)) x
    exact norm_integral_le_of_norm_le (m1.smul C).1 (.of_forall fun v => by rw [norm_mul, norm_of_nonneg (exp_pos _).le]; gcongr; /-> v : Space  ⊢ ‖u (z, v)‖ ≤ C -/ exact bu _)
  refine ⟨g, mg, bg, ?_⟩
  --> ⊢ 3 * b ^ 2 / 16 * ∫ (y : Y), (u y - g y.1) ^ 2 * (rexp (-a * ‖y.1‖) * rexp (-b * ‖y.2‖)) ≤ ∫ (y : Y), D y * (rexp (-a * ‖y.1‖) * rexp (-b * ‖y.2‖))
  have e2 := (dec_exp (E := Space) ha).prod e
  --> e2 : Dec fun x => rexp (-a * ‖x.1‖) * rexp (-b * ‖x.2‖)
  have t1 : Tame fun y : Y => u y - g y.1 := tame_bdd (by fun_prop) fun y => norm_sub_le_of_le (bu y) (bg y.1)
  rw [Measure.volume_eq_prod, ← integral_const_mul]
  --> ⊢ ∫ (a_1 : Y), 3 * b ^ 2 / 16 * ((u a_1 - g a_1.1) ^ 2 * (rexp (-a * ‖a_1.1‖) * rexp (-b * ‖a_1.2‖))) ∂volume.prod volume ≤ ∫ (y : Y), … ∂volume.prod volume
  have i1 := (((t1.pow 2).dec e2).smul (3 * b ^ 2 / 16)).int
  --> i1 : Integrable (fun x => 3 * b ^ 2 / 16 * ((u x - g x.1) ^ 2 * (rexp (-a * ‖x.1‖) * rexp (-b * ‖x.2‖)))) volume
  have i2 := ((tame_bdd cD.measurable bD).dec e2).int
  --> i2 : Integrable (fun x => D x * (rexp (-a * ‖x.1‖) * rexp (-b * ‖x.2‖))) volume
  rw [integral_prod _ i1, integral_prod _ i2]
  --> ⊢ ∫ (x : Space) (y : Space), 3 * b ^ 2 / 16 * ((u (x, y) - g (x, y).1) ^ 2 * (rexp (-a * ‖(x, y).1‖) * rexp (-b * ‖(x, y).2‖))) ≤ ∫ (x : Space) (y : Space), D (x, y) * (rexp (-a * ‖(x, y).1‖) * rexp (-b * ‖(x, y).2‖))
  refine integral_mono i1.integral_prod_left i2.integral_prod_left fun z => ?_
  --> z : Space
  --> ⊢ ∫ (y : Space), 3 * b ^ 2 / 16 * ((u (z, y) - g (z, y).1) ^ 2 * (rexp (-a * ‖(z, y).1‖) * rexp (-b * ‖(z, y).2‖))) ≤ ∫ (y : Space), D (z, y) * (rexp (-a * ‖(z, y).1‖) * rexp (-b * ‖(z, y).2‖))
  obtain ⟨L, cL, dL⟩ := d z
  --> L : Space → Space →L[ℝ] ℝ;  cL : Continuous L
  --> dL : ∀ (v : Space), HasFDerivAt (fun v => u (z, v)) (L v) v ∧ ∑ i, (L v) (ee i) ^ 2 = D (z, v)
  have tu : Tame fun v => u (z, v) := tame_bdd (by fun_prop) fun _ => bu _
  obtain ⟨c, hc⟩ := poincare3 (fun v => (dL v).1) cL tu (by simp only [(dL _).2]; exact tame_bdd (by fun_prop) fun _ => bD _) hb
  --> c : ℝ
  --> hc : 3 * b ^ 2 / 16 * ∫ (v : Space), (u (z, v) - c) ^ 2 * rexp (-b * ‖v‖) ≤ ∫ (v : Space), (∑ i, (L v) (ee i) ^ 2) * rexp (-b * ‖v‖)
  simp only [(dL _).2] at hc
  --> hc : … ≤ ∫ (v : Space), D (z, v) * rexp (-b * ‖v‖)
  simp only [mul_left_comm _ (exp (-a * ‖z‖)), integral_const_mul]
  --> ⊢ rexp (-a * ‖z‖) * (3 * b ^ 2 / 16 * ∫ (a : Space), (u (z, a) - g z) ^ 2 * rexp (-b * ‖a‖)) ≤ rexp (-a * ‖z‖) * ∫ (a : Space), D (z, a) * rexp (-b * ‖a‖)
  gcongr _ * ?_
  --> ⊢ 3 * b ^ 2 / 16 * … ≤ …
  refine le_trans ?_ hc
  --> ⊢ … ≤ 3 * b ^ 2 / 16 * ∫ (v : Space), (u (z, v) - c) ^ 2 * rexp (-b * ‖v‖)
  gcongr _ * ?_
  --> ⊢ ∫ (a : Space), (u (z, a) - g z) ^ 2 * rexp (-b * ‖a‖) ≤ ∫ (v : Space), (u (z, v) - c) ^ 2 * rexp (-b * ‖v‖)
  have m2 : HI volume (fun v => u (z, v) * exp (-b * ‖v‖)) (g z * V) := ⟨(tu.dec e).int, (div_mul_cancel₀ _ hV.ne').symm⟩
  have var (c : ℝ) := ((((HI.of ((tu.pow 2).dec e).int).sub (m2.smul (2 * c))).add (m1.smul (c ^ 2))).congr
    (G := fun v => (u (z, v) - c) ^ 2 * exp (-b * ‖v‖)) (.of_forall fun v => by ring) rfl).2
  --> var : ∀ (c : ℝ), ∫ (x : Space), (fun v => (u (z, v) - c) ^ 2 * rexp (-b * ‖v‖)) x = (∫ (x : Space), u (z, x) ^ 2 * rexp (-b * ‖x‖)) - 2 * c * (g z * V) + c ^ 2 * V
  rw [var, var]; /-> ⊢ (∫ (x : Space), u (z, x) ^ 2 * rexp (-b * ‖x‖)) - 2 * g z * (g z * V) + g z ^ 2 * V ≤ (∫ (x : Space), u (z, x) ^ 2 * rexp (-b * ‖x‖)) - 2 * c * (g z * V) + c ^ 2 * V -/ linarith [mul_nonneg hV.le (sq_nonneg (g z - c))]

lemma gap_smooth {m : ℝ} (m0 : 0 < m) {u H : X → ℝ} (su : ContDiff ℝ 1 u) (cs : HasCompactSupport u)
    (f : Nice fun x => Ph m x.1 * u x) (h : L2 H) (p : Perp m H) :
    3 * m / 16 * (2 * ip (fun x => Ph m x.1 * u x) H - n2 H) ≤
      m * hform 0 (be m 0) (fun x => Ph m x.1 * u x) + 1 / m * hform 1 (be m 1) fun x => Ph m x.1 * u x := by
  have cu := su.continuous
  --> cu : Continuous u
  have cL := su.continuous_fderiv (by simp)
  --> cL : Continuous (fderiv ℝ u)
  have d (x : X) := (su.differentiable (by simp) x).hasFDerivAt
  --> d : ∀ (x : X), HasFDerivAt u (fderiv ℝ u x) x
  obtain ⟨C, hC⟩ := cu.bounded_above_of_compact_support cs
  --> C : ℝ;  hC : ∀ (x : X), ‖u x‖ ≤ C
  let D (k : ℕ) (x : X) := ∑ i, fderiv ℝ u x (dir k i) ^ 2
  have cD (k : ℕ) : Continuous (D k) := by fun_prop
  choose K hK using fun k => (cD k).bounded_above_of_compact_support
    ((cs.fderiv ℝ).comp_left (g := fun L : X →L[ℝ] ℝ => ∑ i, L (dir k i) ^ 2) (by simp))
  --> K : ℕ → ℝ;  hK : ∀ (k : ℕ) (x : X), ‖D k x‖ ≤ K k
  have E {k : ℕ} (hk : k < 2) : HI volume (fun x => D k x * Ph m x.1 ^ 2) (hform k (be m k) fun x => Ph m x.1 * u x) :=
    (hyd f f hk (be m k)).congr (ae_om fun x o => by
      --> k : ℕ;  hk : k < 2;  x : X;  o : Om x
      --> ⊢ ∑ i, (pd k i (fun x => Ph m x.1 * u x) x + be m k * nn k i x * (Ph m x.1 * u x)) * (pd k i (fun x => Ph m x.1 * u x) x + be m k * nn k i x * (Ph m x.1 * u x)) = D k x * Ph m x.1 ^ 2
      rw [sum_mul]; refine sum_congr rfl fun i _ => ?_
      --> i : Fin 3;  x✝ : i ∈ univ  ⊢ … = (fderiv ℝ u x) (dir k i) ^ 2 * Ph m x.1 ^ 2
      rw [((hd_ph m k i).mul (G := u) fun x _ => (d x).hasLineDerivAt (dir k i)).pd o]; ring) rfl
  have I := (((E two_pos).smul m).add ((E one_lt_two).smul (1 / m))).sub ((((f.l2.hi h).smul 2).sub h.hn).smul (3 * m / 16))
  --> I : HI volume (fun x => m * (D 0 x * Ph m x.1 ^ 2) + 1 / m * (D 1 x * Ph m x.1 ^ 2) - 3 * m / 16 * (2 * (Ph m x.1 * u x * H x) - H x ^ 2)) (((m * hform 0 (be m 0) fun x => Ph m x.1 * u x) + 1 / m * hform 1 (be m 1) fun x => Ph m x.1 * u x) - 3 * m / 16 * (2 * ip (fun x => Ph m x.1 * u x) H - n2 H))
  rw [← sub_nonneg, ← I.2, Measure.volume_eq_prod, integral_prod_symm _ I.1]
  --> ⊢ 0 ≤ ∫ (y : Space) (x : Y), m * (D 0 (x, y) * Ph m (x, y).1 ^ 2) + 1 / m * (D 1 (x, y) * Ph m (x, y).1 ^ 2) - 3 * m / 16 * (2 * (Ph m (x, y).1 * u (x, y) * H (x, y)) - H (x, y) ^ 2)
  refine integral_nonneg_of_ae ?_
  --> ⊢ 0 ≤ᵐ[volume] fun y => ∫ (x : Y), …
  filter_upwards [Integrable.prod_left_ae I.1] with v hv
  --> v : Space
  --> hv : Integrable (fun x => m * (D 0 (x, v) * Ph m x ^ 2) + 1 / m * (D 1 (x, v) * Ph m x ^ 2) - 3 * m / 16 * (2 * (Ph m x * u (x, v) * H (x, v)) - H (x, v) ^ 2)) volume
  --> ⊢ 0 v ≤ ∫ (x : Y), m * (D 0 (x, v) * Ph m x ^ 2) + 1 / m * (D 1 (x, v) * Ph m x ^ 2) - 3 * m / 16 * (2 * (Ph m x * u (x, v) * H (x, v)) - H (x, v) ^ 2)
  have e (y : Y) : exp (-1 * ‖y.1‖) * exp (-m * ‖y.2‖) = Ph m y ^ 2 := by simp only [Ph, sq, ← exp_add]; /-> ⊢ rexp (-1 * ‖y.1‖ + -m * ‖y.2‖) = rexp (-(1 / 2) * ‖y.1‖ + -(m / 2) * ‖y.2‖ + (-(1 / 2) * ‖y.1‖ + -(m / 2) * ‖y.2‖)) -/ ring_nf
  obtain ⟨a, ma, ba, ha⟩ := poincare_fibre (u := fun y => u (y, v)) (D := fun y => D 1 (y, v)) (by fun_prop) (by fun_prop) (fun _ => hC _) (fun _ => hK 1 _)
    (fun z => ⟨fun r => (fderiv ℝ u ((z, r), v)).comp ((ContinuousLinearMap.inl ℝ Y Space).comp (.inr ℝ Space Space)), by fun_prop,
      fun r => ⟨(d ((z, r), v)).comp r (f := fun r => ((z, r), v)) (by have := (hasFDerivAt_prodMk_left (𝕜 := ℝ) (z, r) v).comp r (hasFDerivAt_prodMk_right z r); exact this), rfl⟩⟩) one_pos m0
  --> a : Space → ℝ;  ma : Measurable a;  ba : ∀ (z : Space), ‖a z‖ ≤ C
  --> ha : 3 * m ^ 2 / 16 * ∫ (y : Y), (u (y, v) - a y.1) ^ 2 * (rexp (-1 * ‖y.1‖) * rexp (-m * ‖y.2‖)) ≤ ∫ (y : Y), D 1 (y, v) * (rexp (-1 * ‖y.1‖) * rexp (-m * ‖y.2‖))
  obtain ⟨b, mb, bb, hb⟩ := poincare_fibre (u := fun y => u (y.swap, v)) (D := fun y => D 0 (y.swap, v)) (by fun_prop) (by fun_prop) (fun _ => hC _) (fun _ => hK 0 _)
    (fun z => ⟨fun r => (fderiv ℝ u ((r, z), v)).comp ((ContinuousLinearMap.inl ℝ Y Space).comp (.inl ℝ Space Space)), by fun_prop,
      fun r => ⟨(d ((r, z), v)).comp r (f := fun r => ((r, z), v)) (by have := (hasFDerivAt_prodMk_left (𝕜 := ℝ) (r, z) v).comp r (f := fun r => (r, z)) (hasFDerivAt_prodMk_left r z); exact this), rfl⟩⟩) m0 one_pos
  --> b : Space → ℝ;  mb : Measurable b;  bb : ∀ (z : Space), ‖b z‖ ≤ C
  --> hb : 3 * 1 ^ 2 / 16 * ∫ (y : Y), (u (Prod.swap y, v) - b y.1) ^ 2 * (rexp (-m * ‖y.1‖) * rexp (-1 * ‖y.2‖)) ≤ ∫ (y : Y), D 0 (Prod.swap y, v) * (rexp (-m * ‖y.1‖) * rexp (-1 * ‖y.2‖))
  have sw (F : Y → ℝ) : ∫ y, F y = ∫ y : Y, F y.swap := (integral_prod_swap F).symm
  conv_lhs at hb => rw [sw]
  --> hb : 3 * 1 ^ 2 / 16 * ∫ (y : Y), (u ((Prod.swap y).swap, v) - b (Prod.swap y).1) ^ 2 * (rexp (-m * ‖(Prod.swap y).1‖) * rexp (-1 * ‖(Prod.swap y).2‖)) ≤ …
  conv_rhs at hb => rw [sw]
  --> hb : … ≤ ∫ (y : Y), D 0 ((Prod.swap y).swap, v) * (rexp (-m * ‖(Prod.swap y).1‖) * rexp (-1 * ‖(Prod.swap y).2‖))
  simp only [Prod.swap_swap, Prod.fst_swap, Prod.snd_swap, mul_comm (exp (-m * _)), e] at hb ha
  --> hb : 3 * 1 ^ 2 / 16 * ∫ (y : Y), (u (y, v) - b y.2) ^ 2 * Ph m y ^ 2 ≤ ∫ (y : Y), D 0 (y, v) * Ph m y ^ 2
  --> ha : 3 * m ^ 2 / 16 * ∫ (y : Y), (u (y, v) - a y.1) ^ 2 * Ph m y ^ 2 ≤ ∫ (y : Y), D 1 (y, v) * Ph m y ^ 2
  have e1 := dec_exp (E := Space) one_pos
  --> e1 : Dec fun x => rexp (-1 * ‖x‖)
  obtain ⟨c, hc⟩ : ∃ c, HI volume (fun z => (a z - c) * exp (-1 * ‖z‖)) 0 :=
    ⟨(∫ z, a z * exp (-1 * ‖z‖)) / ∫ z : Space, exp (-1 * ‖z‖), ((HI.of ((tame_bdd ma ba).dec e1).int).sub ((HI.of e1.int).smul _)).congr
      (.of_forall fun z => (sub_mul _ _ _).symm) (by rw [div_mul_cancel₀ _ (integral_exp_pos e1.int).ne', sub_self])⟩
  have Z : HI volume (fun y : Y => (a y.1 - c) * exp (-1 * ‖y.1‖) * ((b y.2 + -c) * exp (-m * ‖y.2‖))) 0 :=
    ⟨hc.1.mul_prod (((tame_bdd mb bb).add (.const (-c))).dec (dec_exp m0)).int,
      (integral_prod_mul (fun z => (a z - c) * exp (-1 * ‖z‖)) fun z => (b z + -c) * exp (-m * ‖z‖)).trans (by rw [hc.2, zero_mul])⟩
  have J {F : Y → ℝ} (t : Tame F) := HI.of (t.dec (F := fun y => Ph m y ^ 2) (by simpa only [sq] using (dec_ph m0).mul (dec_ph m0))).int
  --> J : ∀ {F : Y → ℝ}, Tame F → HI volume (fun x => F x * Ph m x ^ 2) (∫ (x : Y), F x * Ph m x ^ 2)
  have A := J ((tame_bdd (F := fun y : Y => u (y, v) - a y.1) (by fun_prop) fun y => norm_sub_le_of_le (hC _) (ba _)).pow 2)
  --> A : HI volume (fun x => (u (x, v) - a x.1) ^ 2 * Ph m x ^ 2) (∫ (x : Y), (u (x, v) - a x.1) ^ 2 * Ph m x ^ 2)
  have B := J ((tame_bdd (F := fun y : Y => u (y, v) - b y.2) (by fun_prop) fun y => norm_sub_le_of_le (hC _) (bb _)).pow 2)
  --> B : HI volume (fun x => (u (x, v) - b x.2) ^ 2 * Ph m x ^ 2) (∫ (x : Y), (u (x, v) - b x.2) ^ 2 * Ph m x ^ 2)
  have G (k : ℕ) := J (tame_bdd (F := fun y : Y => D k (y, v)) ((cD k).comp (by fun_prop)).measurable fun y => hK k _)
  --> G : ∀ (k : ℕ), HI volume (fun x => D k (x, v) * Ph m x ^ 2) (∫ (x : Y), D k (x, v) * Ph m x ^ 2)
  refine le_trans ?_ (((((((G 0).sub (B.smul (3 * 1 ^ 2 / 16))).smul m).add (((G 1).sub (A.smul (3 * m ^ 2 / 16))).smul (1 / m))).sub
    (Z.smul (3 * m / 8))).sub ((p v).smul (3 * m / 8 * c))).le (.of hv) (.of_forall fun y => ?_))
  --> ⊢ 0 v ≤ m * ((∫ (x : Y), D 0 (x, v) * Ph m x ^ 2) - 3 * 1 ^ 2 / 16 * ∫ (x : Y), (u (x, v) - b x.2) ^ 2 * Ph m x ^ 2) + 1 / m * ((∫ (x : Y), D 1 (x, v) * Ph m x ^ 2) - 3 * m ^ 2 / 16 * ∫ (x : Y), (u (x, v) - a x.1) ^ 2 * Ph m x ^ 2) - 3 * m / 8 * 0 - 3 * m / 8 * c * 0
  · have := sub_nonneg.2 ha; have := sub_nonneg.2 hb
    --> this✝ : 0 ≤ (∫ (y : Y), D 1 (y, v) * Ph m y ^ 2) - 3 * m ^ 2 / 16 * ∫ (y : Y), (u (y, v) - a y.1) ^ 2 * Ph m y ^ 2
    --> this : 0 ≤ (∫ (y : Y), D 0 (y, v) * Ph m y ^ 2) - 3 * 1 ^ 2 / 16 * ∫ (y : Y), (u (y, v) - b y.2) ^ 2 * Ph m y ^ 2
    simp only [Pi.zero_apply, mul_zero, sub_zero]; /-> ⊢ 0 ≤ m * ((∫ (x : Y), D 0 (x, v) * Ph m x ^ 2) - 3 * 1 ^ 2 / 16 * ∫ (x : Y), (u (x, v) - b x.2) ^ 2 * Ph m x ^ 2) + 1 / m * ((∫ (x : Y), D 1 (x, v) * Ph m x ^ 2) - 3 * m ^ 2 / 16 * ∫ (x : Y), (u (x, v) - a x.1) ^ 2 * Ph m x ^ 2) -/ positivity
  --> y : Y  ⊢ (long)
  · rw [mul_mul_mul_comm (a y.1 - c), e, ← sub_nonneg]
    --> ⊢ 0 ≤ m * (D 0 (y, v) * Ph m y ^ 2) + 1 / m * (D 1 (y, v) * Ph m y ^ 2) - 3 * m / 16 * (2 * (Ph m y * u (y, v) * H (y, v)) - H (y, v) ^ 2) - (m * (D 0 (y, v) * Ph m y ^ 2 - 3 * 1 ^ 2 / 16 * ((u (y, v) - b y.2) ^ 2 * Ph m y ^ 2)) + 1 / m * (D 1 (y, v) * Ph m y ^ 2 - 3 * m ^ 2 / 16 * ((u (y, v) - a y.1) ^ 2 * Ph m y ^ 2)) - 3 * m / 8 * ((a y.1 - c) * (b y.2 + -c) * Ph m y ^ 2) - 3 * m / 8 * c * (Ph m y * H (y, v)))
    refine (show 0 ≤ 3 * m / 16 * (((u (y, v) - a y.1 - b y.2 + c) * Ph m y) ^ 2 + ((u (y, v) - c) * Ph m y - H (y, v)) ^ 2) by positivity).trans_eq ?_
    --> ⊢ 3 * m / 16 * (((u (y, v) - a y.1 - b y.2 + c) * Ph m y) ^ 2 + ((u (y, v) - c) * Ph m y - H (y, v)) ^ 2) = …
    field_simp; ring

lemma gap_two {m : ℝ} (m0 : 0 < m) {F H : X → ℝ} (f : Nice F) (h : L2 H) (p : Perp m H) :
    3 * m / 16 * (2 * ip F H - n2 H) ≤ m * hform 0 (1 / 2) F + 1 / m * hform 1 (m / 2) F := by
  obtain ⟨G, e, n, t1, t2, t3, t4⟩ := cut_lim f
  --> G : ℕ → X → ℝ;  e : ∀ (n : ℕ), G n = fun x => cut 6 n x * F x;  n : ∀ (n : ℕ), Nice (G n)
  --> t1 : ∀ (k : ℕ), Tendsto (fun n => kin k (G n) (G n)) atTop (𝓝 (kin k F F))
  --> t2 : ∀ (a : ℕ), Tendsto (fun n => cou a (G n) (G n)) atTop (𝓝 (cou a F F))
  --> t3 : Tendsto (fun n => ip (G n) (G n)) atTop (𝓝 (ip F F))
  --> t4 : ∀ (H : X → ℝ), L2 H → Tendsto (fun n => ip (G n) H) atTop (𝓝 (ip F H))
  have t (k : ℕ) (b : ℝ) := ((t1 k).sub ((t2 k).const_mul (2 * b))).add (t3.const_mul (b ^ 2))
  --> t : ∀ (k : ℕ) (b : ℝ), Tendsto (fun x => kin k (G x) (G x) - 2 * b * cou k (G x) (G x) + b ^ 2 * ip (G x) (G x)) atTop (𝓝 (kin k F F - 2 * b * cou k F F + b ^ 2 * ip F F))
  refine le_of_tendsto_of_tendsto' ((((t4 H h).const_mul 2).sub_const _).const_mul _) (((t 0 _).const_mul _).add ((t 1 _).const_mul _)) fun j => ?_
  --> j : ℕ
  --> ⊢ 3 * m / 16 * (2 * ip (G j) H - n2 H) ≤ m * (kin 0 (G j) (G j) - 2 * (1 / 2) * cou 0 (G j) (G j) + (1 / 2) ^ 2 * ip (G j) (G j)) + 1 / m * (kin 1 (G j) (G j) - 2 * (m / 2) * cou 1 (G j) (G j) + (m / 2) ^ 2 * ip (G j) (G j))
  obtain ⟨s, c⟩ := cut_smooth (s := 1) (F := fun x => F x / Ph m x.1) (fun x o => (f.smooth x o).div (ph_smooth m o) (ph_pos _ _).ne') j
  --> s : ContDiff ℝ ↑1 fun x => cut 6 j x * (F x / Ph m x.1)
  --> c : HasCompactSupport fun x => cut 6 j x * (F x / Ph m x.1)
  have e : (fun x => Ph m x.1 * (cut 6 j x * (F x / Ph m x.1))) = G j := by
    rw [e]; ext x; have := ph_pos m x.1; /-> x : X;  this : 0 < Ph m x.1  ⊢ Ph m x.1 * (cut 6 j x * (F x / Ph m x.1)) = cut 6 j x * F x -/ field_simp
  have := gap_smooth m0 s c (e ▸ n j) h p
  --> this : 3 * m / 16 * (2 * ip (fun x => Ph m x.1 * (cut 6 j x * (F x / Ph m x.1))) H - n2 H) ≤ (m * hform 0 (be m 0) fun x => Ph m x.1 * (cut 6 j x * (F x / Ph m x.1))) + 1 / m * hform 1 (be m 1) fun x => Ph m x.1 * (cut 6 j x * (F x / Ph m x.1))
  rwa [e] at this

/-! ## Removing the centre of mass -/
def VV (x : X) : ℝ := ∑ a ∈ range 6, chg a / rr a x
def den (m : ℝ) (L : X → ℝ) (u : ℝ) (x : X) : ℝ :=
  ∑ i, L (dir 0 i) ^ 2 + 1 / m * ∑ i, L (dir 1 i) ^ 2 + cc m * ∑ i, L (dir 2 i) ^ 2 + VV x * u ^ 2 + (1 + m) / 4 * u ^ 2
@[fun_prop] lemma vv_meas : Measurable VV := by unfold VV; /-> ⊢ Measurable fun x => ∑ a ∈ range 6, chg a / rr a x -/ fun_prop
lemma Dec.vv {F : X → ℝ} (f : Dec F) : Integrable fun x => VV x * F x :=
  (HI.sum (range 6) fun a _ => (HI.of (f.over_int a)).smul (chg a)).1.congr (.of_forall fun x => by
    --> ⊢ (fun x => ∑ i ∈ range 6, chg i * (F x / rr i x)) x = (fun x => VV x * F x) x
    simp only [VV, sum_mul]; /-> ⊢ ∑ i ∈ range 6, chg i * (F x / rr i x) = ∑ i ∈ range 6, chg i / rr i x * F x -/ exact sum_congr rfl fun _ _ => by ring)

lemma cs_bound {E B : Type*} [NormedAddCommGroup E] [NormedAddCommGroup B] {F : E → B} (c : Continuous F) (s : HasCompactSupport F) :
    ∃ C, ∀ x, ‖F x‖ ≤ C * exp (-1 * ‖x‖) := by
  obtain ⟨C, h⟩ := Continuous.bounded_above_of_compact_support (f := fun x => ‖F x‖ * exp ‖x‖) (by fun_prop) s.norm.mul_right
  --> C : ℝ;  h : ∀ (x : E), ‖‖F x‖ * rexp ‖x‖‖ ≤ C
  exact ⟨C, fun x => by rw [neg_one_mul, exp_neg, le_mul_inv_iff₀ (exp_pos _)]; /-> x : E  ⊢ ‖F x‖ * rexp ‖x‖ ≤ C -/ exact (le_abs_self _).trans (h x)⟩
lemma cs_dec {F : X → ℝ} (c : Continuous F) (s : HasCompactSupport F) : Dec F :=
  let ⟨C, h⟩ := cs_bound c s; ⟨c.aestronglyMeasurable, C, 1, one_pos, .of_forall h⟩
lemma hd_fderiv {u : X → ℝ} (s : ContDiff ℝ 1 u) (k : ℕ) (i : Fin 3) : HD k i u fun x => fderiv ℝ u x (dir k i) :=
  fun x _ => (s.differentiable (by simp) x).hasFDerivAt.hasLineDerivAt (dir k i)
lemma cs_nice {u : X → ℝ} (s : ContDiff ℝ 1 u) (c : HasCompactSupport u) : Nice u :=
  ⟨cs_dec s.continuous c, fun _ _ => s.contDiffAt, fun k i => ⟨_, hd_fderiv s k i,
    cs_dec ((s.continuous_fderiv (by simp)).clm_apply continuous_const) (c.fderiv_apply ℝ _)⟩⟩
lemma cs_kin {u : X → ℝ} (s : ContDiff ℝ 1 u) (c : HasCompactSupport u) (k : ℕ) :
    HI volume (fun x => ∑ i, fderiv ℝ u x (dir k i) ^ 2) (kin k u u) :=
  ((cs_nice s c).hkin (cs_nice s c) k).congr (ae_om fun x o => by simp only [(hd_fderiv s k _).pd o, sq]) rfl
lemma cs_pot {u : X → ℝ} (n : Nice u) : HI volume (fun x => VV x * u x ^ 2) (pot u u) :=
  (n.hpot n).congr (.of_forall fun x => by rw [VV]; ring) rfl
lemma cs_den {u : X → ℝ} (s : ContDiff ℝ 1 u) (c : HasCompactSupport u) (m : ℝ) :
    HI volume (fun x => den m (fderiv ℝ u x) (u x) x) (qq m u u) := by
  rw [qq, ip_self]
  --> ⊢ HI volume … (kin 0 u u + 1 / m * kin 1 u u + cc m * kin 2 u u + pot u u + (1 + m) / 4 * n2 u)
  exact ((((cs_kin s c 0).add ((cs_kin s c 1).smul _)).add ((cs_kin s c 2).smul _)).add (cs_pot (cs_nice s c))).add ((cs_nice s c).l2.hn.smul _)

def toJ (m : ℝ) : (Fin 4 → Space) →ₗ[ℝ] Space × X where
  toFun x := (x 0 + partnerMass • x 1 + m • x 2 + m • x 3,
    (((2 * al) • (x 0 - x 1), (2 * al) • (x 2 - x 3)), (2 * al) • ((1 / 2 : ℝ) • (x 2 + x 3) - (1 - al) • x 0 - al • x 1)))
  map_add' x y := by simp only [Pi.add_apply, Prod.mk_add_mk, Prod.mk.injEq]; refine ⟨?_, ⟨?_, ?_⟩, ?_⟩ <;> module
  map_smul' c x := by simp only [Pi.smul_apply, Prod.smul_mk, Prod.mk.injEq, RingHom.id_apply]; /-> ⊢ c • x 0 + partnerMass • c • x 1 + m • c • x 2 + m • c • x 3 = c • (x 0 + partnerMass • x 1 + m • x 2 + m • x 3) ∧ ((2 * al) • (c • x 0 - c • x 1) = c • (2 * al) • (x 0 - x 1) ∧ (2 * al) • (c • x 2 - c • x 3) = c • (2 * al) • (x 2 - x 3)) ∧ (2 * al) • ((1 / 2) • (c • x 2 + c • x 3) - (1 - al) • c • x 0 - al • c • x 1) = c • (2 * al) • ((1 / 2) • (x 2 + x 3) - (1 - al) • x 0 - al • x 1) -/ refine ⟨?_, ⟨?_, ?_⟩, ?_⟩ <;> module
instance : (volume : Measure (Space × X)).IsAddHaarMeasure := Measure.prod.instIsAddHaarMeasure _ _

lemma toJ_xa (m : ℝ) (x : Fin 4 → Space) : xa 0 (toJ m x).2 = (2 * al) • (x 0 - x 1) ∧ xa 1 (toJ m x).2 = (2 * al) • (x 2 - x 3) ∧
    xa 2 (toJ m x).2 = (2 * al) • (x 2 - x 0) ∧ xa 3 (toJ m x).2 = (2 * al) • (x 3 - x 0) ∧
    xa 4 (toJ m x).2 = (2 * al) • (x 2 - x 1) ∧ xa 5 (toJ m x).2 = (2 * al) • (x 3 - x 1) := by
  refine ⟨?_, ?_, ?_, ?_, ?_, ?_⟩ <;> simp [xa, w, toJ] <;> module

lemma toJ_kin {m : ℝ} (m0 : 0 < m) (L : Space × X →L[ℝ] ℝ) (i : Fin 3) :
    ∑ j, L (toJ m (Pi.single j (ee i))) ^ 2 / (2 * ![1, partnerMass, m, m] j) =
      2 * al * (L (0, dir 0 i) ^ 2 + 1 / (m / (2 * al)) * L (0, dir 1 i) ^ 2 + cc (m / (2 * al)) * L (0, dir 2 i) ^ 2)
        + (1 + partnerMass + 2 * m) / 2 * L (ee i, 0) ^ 2 := by
  have e (j : Fin 4) : toJ m (Pi.single j (ee i)) = ![1, partnerMass, m, m] j • (ee i, 0) + (2 * al * ![1, -1, 0, 0] j) • (0, dir 0 i)
      + (2 * al * ![0, 0, 1, -1] j) • (0, dir 1 i) + (2 * al * ![al - 1, -al, 1 / 2, 1 / 2] j) • (0, dir 2 i) := by
    fin_cases j <;> simp [toJ, dir] <;> module
  simp only [e, map_add, map_smul, smul_eq_mul, Fin.sum_univ_four]
  have := pm_pos
  --> this : 0 < partnerMass  ⊢ (long)
  simp [cc, al]; field_simp; ring

def full (m : ℝ) (F : Space × X → ℝ) (z : Space × X) : ℝ :=
  2 * al * den (m / (2 * al)) (fun v => fderiv ℝ F z (0, v)) (F z) z.2 + (1 + partnerMass + 2 * m) / 2 * ∑ i, fderiv ℝ F z (ee i, 0) ^ 2

lemma full_int (m : ℝ) {F : Space × X → ℝ} (s : ContDiff ℝ (⊤ : ℕ∞) F) (c : HasCompactSupport F) : Integrable (full m F) := by
  have cF := s.continuous
  --> cF : Continuous F
  have I (d : Fin 3 → Space × X) : Integrable fun z => ∑ i, fderiv ℝ F z (d i) ^ 2 := by
    have := s.continuous_fderiv (by simp)
    --> this : Continuous (fderiv ℝ F)
    exact Continuous.integrable_of_hasCompactSupport (by fun_prop) ((c.fderiv ℝ).comp_left (g := fun L : Space × X →L[ℝ] ℝ => ∑ i, L (d i) ^ 2) (by simp))
  have c2 : HasCompactSupport fun z => F z ^ 2 := c.comp_left (g := fun t : ℝ => t ^ 2) (by simp)
  have V : Integrable fun z : Space × X => VV z.2 * F z ^ 2 := by
    obtain ⟨C, h⟩ := cs_bound (by fun_prop) c2
    --> C : ℝ;  h : ∀ (x : Space × X), ‖F x ^ 2‖ ≤ C * rexp (-1 * ‖x‖)
    refine (((dec_exp (E := Space) one_half_pos).int.mul_prod (dec_exp (E := X) one_half_pos).vv.norm).const_mul |C|).mono'
      (Measurable.aestronglyMeasurable (by fun_prop)) (.of_forall fun z => ?_)
    --> z : Space × X
    --> ⊢ ‖VV z.2 * F z ^ 2‖ ≤ |C| * (rexp (-(1 / 2) * ‖z.1‖) * ‖VV z.2 * rexp (-(1 / 2) * ‖z.2‖)‖)
    have : ‖F z ^ 2‖ ≤ |C| * (exp (-(1 / 2) * ‖z.1‖) * exp (-(1 / 2) * ‖z.2‖)) := (h z).trans (by
      --> ⊢ C * rexp (-1 * ‖z‖) ≤ |C| * (rexp (-(1 / 2) * ‖z.1‖) * rexp (-(1 / 2) * ‖z.2‖))
      rw [← exp_add]; gcongr; exacts [le_abs_self _, by linarith [norm_fst_le z, norm_snd_le z]])
    rw [norm_mul, norm_mul, norm_of_nonneg (exp_pos _).le]
    --> ⊢ ‖VV z.2‖ * ‖F z ^ 2‖ ≤ |C| * (rexp (-(1 / 2) * ‖z.1‖) * (‖VV z.2‖ * rexp (-(1 / 2) * ‖z.2‖)))
    grw [this]; apply le_of_eq; /-> ⊢ ‖VV z.2‖ * (|C| * (rexp (-(1 / 2) * ‖z.1‖) * rexp (-(1 / 2) * ‖z.2‖))) = … -/ ring
  exact ((((((I _).add ((I _).const_mul _)).add ((I _).const_mul _)).add V).add
    ((Continuous.integrable_of_hasCompactSupport (by fun_prop) c2).const_mul _)).const_mul _).add ((I _).const_mul _)

def Unbound (m : ℝ) : Prop := EnergyAtLeast 4 ![1, partnerMass, m, m] ![1, -1, 1, -1] (atomEnergy 1 partnerMass + atomEnergy m m)

set_option maxHeartbeats 1000000 in
lemma unbound_iff {m : ℝ} (m0 : 0 < m) :
    Unbound m ↔ ∀ F : Space × X → ℝ, ContDiff ℝ (⊤ : ℕ∞) F → HasCompactSupport F → 0 ≤ ∫ z, full m F z := by
  have a0 := al_pos
  --> a0 : 0 < al
  have p0 := pm_pos
  --> p0 : 0 < partnerMass
  obtain ⟨J, hJ⟩ : ∃ J : (Fin 4 → Space) ≃L[ℝ] Space × X, ∀ x, J x = toJ m x := by
    refine ⟨((toJ m).linearEquivOfInjective ((injective_iff_map_eq_zero _).2 fun x hx => ?_)
      (by simp [Module.finrank_pi_fintype])).toContinuousLinearEquiv, fun x => rfl⟩
    --> x : Fin 4 → Space;  hx : (toJ m) x = 0  ⊢ x = 0
    obtain ⟨h1, -, h2, h3, -⟩ := toJ_xa m x
    --> h1 : xa 0 ((toJ m) x).2 = (2 * al) • (x 0 - x 1);  h2 : xa 2 ((toJ m) x).2 = (2 * al) • (x 2 - x 0)
    --> h3 : xa 3 ((toJ m) x).2 = (2 * al) • (x 3 - x 0)
    have z {a : ℕ} {u v : Space} (h : xa a (toJ m x).2 = (2 * al) • (u - v)) : u = v := by
      simpa [hx, xa, a0.ne', sub_eq_zero] using h.symm
    have h : x 0 + partnerMass • x 1 + m • x 2 + m • x 3 = 0 := congrArg Prod.fst hx
    rw [← z h1, z h2, z h3] at h
    --> h : x 0 + partnerMass • x 0 + m • x 0 + m • x 0 = 0
    have h0 : x 0 = 0 := (smul_eq_zero_iff_right (r := 1 + partnerMass + 2 * m) (by positivity)).1 (by rw [← h]; /-> ⊢ (1 + partnerMass + 2 * m) • x 0 = x 0 + partnerMass • x 0 + m • x 0 + m • x 0 -/ module)
    funext j; /-> j : Fin 4  ⊢ x j = 0 j -/ fin_cases j <;> simp [← z h1, z h2, z h3, h0]
  obtain ⟨c, c0, hc⟩ := int_comp_equiv J
  --> c : ℝ;  c0 : 0 < c
  --> hc : ∀ (F : Space × X → ℝ), (Integrable F volume → Integrable (fun x => F (J x)) volume) ∧ ∫ (x : Fin 4 → Space), F (J x) = c * ∫ (y : Space × X), F y
  have key (F : Space × X → ℝ) (s : ContDiff ℝ (⊤ : ℕ∞) F) (cs : HasCompactSupport F) (u : (Fin 4 → Space) → ℝ) (e : u = F ∘ J) :
      (atomEnergy 1 partnerMass + atomEnergy m m) * ∫ x, u x ^ 2 ≤
        ∫ x, (kinetic ![1, partnerMass, m, m] u x + potential ![1, -1, 1, -1] x * u x ^ 2) ↔ 0 ≤ ∫ z, full m F z := by
    subst e
    --> ⊢ … * ∫ (x : Fin 4 → Space), (F ∘ ⇑J) x ^ 2 ≤ ∫ (x : …), kinetic ![1, partnerMass, m, m] (F ∘ ⇑J) x + potential ![1, -1, 1, -1] x * (F ∘ ⇑J) x ^ 2 ↔ 0 ≤ ∫ (z : Space × X), full m F z
    have I : HI volume (fun x => full m F (J x)) (c * ∫ z, full m F z) := ⟨(hc _).1 (full_int m s cs), (hc _).2⟩
    have I2 : Integrable fun x => (F ∘ J) x ^ 2 :=
      have c2 : HasCompactSupport fun z => F z ^ 2 := cs.comp_left (g := fun t : ℝ => t ^ 2) (by simp)
      (hc fun z => F z ^ 2).1 (Continuous.integrable_of_hasCompactSupport (by have := s.continuous; fun_prop) c2)
    rw [((I.add ((HI.of I2).smul (atomEnergy 1 partnerMass + atomEnergy m m))).congr (G := fun x => kinetic _ _ x + _) (.of_forall fun x => ?_) rfl).2,
      le_add_iff_nonneg_left, mul_nonneg_iff_of_pos_left c0]
    --> x : Fin 4 → Space  ⊢ full m F (J x) + … * (F ∘ ⇑J) x ^ 2 = …
    have e1 : atomEnergy 1 partnerMass + atomEnergy m m = -(2 * al) * ((1 + m / (2 * al)) / 4) := by
      simp only [atomEnergy, al]; field_simp; /-> ⊢ (-(partnerMass * (1 + 1)) + -((1 + partnerMass) * m)) * 4 = -(2 * (1 + 1) * (partnerMass * 2 + (1 + partnerMass) * m)) -/ ring
    have e2 : potential ![1, -1, 1, -1] x = 2 * al * VV (J x).2 := by
      obtain ⟨h0, h1, h2, h3, h4, h5⟩ := toJ_xa m x
      --> h0 : xa 0 ((toJ m) x).2 = (2 * al) • (x 0 - x 1);  h1 : xa 1 ((toJ m) x).2 = (2 * al) • (x 2 - x 3)
      --> h2 : xa 2 ((toJ m) x).2 = (2 * al) • (x 2 - x 0);  h3 : xa 3 ((toJ m) x).2 = (2 * al) • (x 3 - x 0)
      --> h4 : xa 4 ((toJ m) x).2 = (2 * al) • (x 2 - x 1);  h5 : xa 5 ((toJ m) x).2 = (2 * al) • (x 3 - x 1)
      simp only [hJ, VV, sum_range_succ, rr, h0, h1, h2, h3, h4, h5, norm_smul, potential, Fin.sum_univ_four, ← filter_gt_eq_Iio, sum_filter]
      simp [chg, abs_of_pos a0, norm_sub_rev (x 0) (x 1), norm_sub_rev (x 2) (x 3), div_eq_mul_inv]
      --> ⊢ -‖x 1 - x 0‖⁻¹ + (‖x 2 - x 0‖⁻¹ + -‖x 2 - x 1‖⁻¹) + (-‖x 3 - x 0‖⁻¹ + ‖x 3 - x 1‖⁻¹ + -‖x 3 - x 2‖⁻¹) = 2 * al * (-(‖x 1 - x 0‖⁻¹ * (al⁻¹ * 2⁻¹)) + -(‖x 3 - x 2‖⁻¹ * (al⁻¹ * 2⁻¹)) + ‖x 2 - x 0‖⁻¹ * (al⁻¹ * 2⁻¹) + -(‖x 3 - x 0‖⁻¹ * (al⁻¹ * 2⁻¹)) + -(‖x 2 - x 1‖⁻¹ * (al⁻¹ * 2⁻¹)) + ‖x 3 - x 1‖⁻¹ * (al⁻¹ * 2⁻¹))
      generalize ‖x 1 - x 0‖⁻¹ = r0; generalize ‖x 3 - x 2‖⁻¹ = r1; generalize ‖x 2 - x 0‖⁻¹ = r2
      --> r0 r1 r2 : ℝ
      --> ⊢ -r0 + (r2 + -‖x 2 - x 1‖⁻¹) + (-‖x 3 - x 0‖⁻¹ + ‖x 3 - x 1‖⁻¹ + -r1) = 2 * al * (-(r0 * (al⁻¹ * 2⁻¹)) + -(r1 * (al⁻¹ * 2⁻¹)) + r2 * (al⁻¹ * 2⁻¹) + -(‖x 3 - x 0‖⁻¹ * (al⁻¹ * 2⁻¹)) + -(‖x 2 - x 1‖⁻¹ * (al⁻¹ * 2⁻¹)) + ‖x 3 - x 1‖⁻¹ * (al⁻¹ * 2⁻¹))
      generalize ‖x 3 - x 0‖⁻¹ = r3; generalize ‖x 2 - x 1‖⁻¹ = r4; generalize ‖x 3 - x 1‖⁻¹ = r5
      --> r3 r4 r5 : ℝ
      --> ⊢ -r0 + (r2 + -r4) + (-r3 + r5 + -r1) = 2 * al * (… + -(r3 * (al⁻¹ * 2⁻¹)) + -(r4 * (al⁻¹ * 2⁻¹)) + r5 * (al⁻¹ * 2⁻¹))
      field_simp; /-> ⊢ -r0 + (r2 + -r4) + (-r3 + r5 + -r1) = -r0 + -r1 + r2 + -r3 + -r4 + r5 -/ ring
    have e3 := toJ_kin m0 (fderiv ℝ F (J x))
    --> e3 : ∀ (i : Fin 3), ∑ j, (fderiv ℝ F (J x)) ((toJ m) (Pi.single j (ee i))) ^ 2 / (2 * ![1, partnerMass, m, m] j) = 2 * al * ((fderiv ℝ F (J x)) (0, dir 0 i) ^ 2 + 1 / (m / (2 * al)) * (fderiv ℝ F (J x)) (0, dir 1 i) ^ 2 + cc (m / (2 * al)) * (fderiv ℝ F (J x)) (0, dir 2 i) ^ 2) + (1 + partnerMass + 2 * m) / 2 * (fderiv ℝ F (J x)) (ee i, 0) ^ 2
    simp only [← hJ] at e3
    --> e3 : ∀ (i : Fin 3), ∑ x_1, (fderiv ℝ F (J x)) (J (Pi.single x_1 (ee i))) ^ 2 / (2 * ![1, partnerMass, m, m] x_1) = …
    rw [kinetic, sum_comm, J.comp_right_fderiv]
    --> ⊢ … = ∑ y, ∑ x_1, (fderiv ℝ F (J x) ∘SL ↑J) (Pi.single x_1 (EuclideanSpace.single y 1)) ^ 2 / (2 * ![1, partnerMass, m, m] x_1) + …
    erw [sum_congr rfl fun i _ => e3 i]
    --> ⊢ … = ∑ i, (2 * al * ((fderiv ℝ F (J x)) (0, dir 0 i) ^ 2 + 1 / (m / (2 * al)) * (fderiv ℝ F (J x)) (0, dir 1 i) ^ 2 + cc (m / (2 * al)) * (fderiv ℝ F (J x)) (0, dir 2 i) ^ 2) + (1 + partnerMass + 2 * m) / 2 * (fderiv ℝ F (J x)) (ee i, 0) ^ 2) + …
    simp only [e1, e2, full, den, Fin.sum_univ_three, Function.comp]; ring
  refine ⟨fun h F s cs => (key F s cs _ rfl).1 (h _ (s.comp J.contDiff) (cs.comp_homeomorph J.toHomeomorph)), fun h u s cs => ?_⟩
  --> h : ∀ (F : Space × X → ℝ), ContDiff ℝ (↑⊤) F → HasCompactSupport F → 0 ≤ ∫ (z : Space × X), full m F z
  --> u : (Fin 4 → Space) → ℝ;  s : ContDiff ℝ (↑⊤) u;  cs : HasCompactSupport u
  --> ⊢ (atomEnergy 1 partnerMass + atomEnergy m m) * ∫ (x : Fin 4 → Space), u x ^ 2 ≤ ∫ (x : Fin 4 → Space), kinetic ![1, partnerMass, m, m] u x + potential ![1, -1, 1, -1] x * u x ^ 2
  have s' := s.comp J.symm.contDiff
  --> s' : ContDiff ℝ (↑⊤) (u ∘ ⇑J.symm)
  have cs' : HasCompactSupport (u ∘ J.symm) := cs.comp_homeomorph J.symm.toHomeomorph
  exact (key _ s' cs' u (by ext; simp)).2 (h _ s' cs')

lemma slice_snd {F : Space × X → ℝ} (s : ContDiff ℝ (⊤ : ℕ∞) F) (c : Space) (x v : X) :
    fderiv ℝ F (c, x) (0, v) = fderiv ℝ (fun x => F (c, x)) x v :=
  (congrArg (· v) ((s.differentiable (by simp) (c, x)).hasFDerivAt.comp x (hasFDerivAt_prodMk_right c x)).fderiv).symm
lemma slice_fst {F : Space × X → ℝ} (s : ContDiff ℝ (⊤ : ℕ∞) F) (c v : Space) (x : X) :
    fderiv ℝ F (c, x) (v, 0) = fderiv ℝ (fun c => F (c, x)) c v :=
  (congrArg (· v) ((s.differentiable (by simp) (c, x)).hasFDerivAt.comp c (f := fun c => (c, x)) (hasFDerivAt_prodMk_left c x)).fderiv).symm

lemma unbound_of {m : ℝ} (m0 : 0 < m) (h : ∀ u : X → ℝ, ContDiff ℝ 1 u → HasCompactSupport u → 0 ≤ qq (m / (2 * al)) u u) : Unbound m := by
  refine (unbound_iff m0).2 fun F s cs => ?_
  --> F : Space × X → ℝ;  s : ContDiff ℝ (↑⊤) F;  cs : HasCompactSupport F
  --> ⊢ 0 ≤ ∫ (z : Space × X), full m F z
  rw [Measure.volume_eq_prod, integral_prod _ (full_int m s cs)]
  --> ⊢ 0 ≤ ∫ (x : Space) (y : X), full m F (x, y)
  refine integral_nonneg_of_ae ?_
  --> ⊢ 0 ≤ᵐ[volume] fun x => ∫ (y : X), full m F (x, y)
  filter_upwards [Integrable.prod_right_ae (full_int m s cs)] with c hc
  --> c : Space;  hc : Integrable (fun y => full m F (c, y)) volume  ⊢ 0 c ≤ ∫ (y : X), full m F (c, y)
  have s1 : ContDiff ℝ 1 fun x => F (c, x) := (s.of_le (by simp)).comp (by fun_prop)
  have c1 : HasCompactSupport fun x => F (c, x) := .intro (IsCompact.image cs continuous_snd) fun x hx =>
    image_eq_zero_of_notMem_tsupport fun g => hx ⟨_, g, rfl⟩
  have := al_pos; have := pm_pos; have := h _ s1 c1
  --> this✝¹ : 0 < al;  this✝ : 0 < partnerMass
  --> this : 0 ≤ qq (m / (2 * al)) (fun x => F (c, x)) fun x => F (c, x)
  refine le_trans (show (0 : ℝ) ≤ _ by positivity) (((cs_den s1 c1 (m / (2 * al))).smul (2 * al)).le (.of hc) (.of_forall fun x => ?_))
  --> x : X
  --> ⊢ 2 * al * den (m / (2 * al)) (⇑(fderiv ℝ (fun x => F (c, x)) x)) (F (c, x)) x ≤ full m F (c, x)
  simp only [full, slice_snd s]
  --> ⊢ … ≤ 2 * al * den (m / (2 * al)) (fun v => (fderiv ℝ (fun x => F (c, x)) x) v) (F (c, x)) x + (1 + partnerMass + 2 * m) / 2 * ∑ i, (fderiv ℝ F (c, x)) (ee i, 0) ^ 2
  exact le_add_of_nonneg_right (by positivity)

lemma Unbound.smooth {m : ℝ} (m0 : 0 < m) (h : Unbound m) {u : X → ℝ} (s : ContDiff ℝ (⊤ : ℕ∞) u) (cs : HasCompactSupport u) :
    0 ≤ qq (m / (2 * al)) u u := by
  obtain ⟨g, sg, cg, g0⟩ : ∃ g : Space → ℝ, ContDiff ℝ (⊤ : ℕ∞) g ∧ HasCompactSupport g ∧ g 0 = 1 :=
    let b : ContDiffBump (0 : Space) := default
    ⟨b, b.contDiff, b.hasCompactSupport, b.one_of_mem_closedBall (by simp [b.rIn_pos.le])⟩
  have s1 : ContDiff ℝ 1 u := s.of_le (by simp)
  have := sg.continuous; have := sg.continuous_fderiv (by simp)
  --> this✝ : Continuous g;  this : Continuous (fderiv ℝ g)
  have i1 : Integrable fun v => g v ^ 2 := Continuous.integrable_of_hasCompactSupport (by fun_prop) (cg.comp_left (g := fun t : ℝ => t ^ 2) (by simp))
  have i2 : Integrable fun v => ∑ i, fderiv ℝ g v (ee i) ^ 2 :=
    Continuous.integrable_of_hasCompactSupport (by fun_prop) ((cg.fderiv ℝ).comp_left (g := fun L : Space →L[ℝ] ℝ => ∑ i, L (ee i) ^ 2) (by simp))
  have p : 0 < ∫ v, g v ^ 2 := integral_pos_of_integrable_nonneg_nonzero (x := 0) (by fun_prop) i1 (fun v => sq_nonneg _) (by simp [g0])
  have key (t : ℝ) (ht : 0 < t) : 0 ≤ 2 * al * (∫ v, g v ^ 2) * qq (m / (2 * al)) u u +
      t ^ 2 * ((1 + partnerMass + 2 * m) / 2 * (∫ v, ∑ i, fderiv ℝ g v (ee i) ^ 2) * n2 u) := by
    have sF : ContDiff ℝ (⊤ : ℕ∞) fun z : Space × X => g (t • z.1) * u z.2 := by fun_prop
    have P {A : Space → ℝ} {B : X → ℝ} {b : ℝ} (hA : Integrable A) (hB : HI volume B b) :
        HI volume (fun z : Space × X => A (t • z.1) * B z.2) ((t ^ 3)⁻¹ * (∫ v, A v) * b) :=
      ⟨(hA.comp_smul ht.ne').mul_prod hB.1, (integral_prod_mul (fun v => A (t • v)) B).trans (by
        --> A : Space → ℝ;  B : X → ℝ;  b : ℝ;  hA : Integrable A volume;  hB : HI volume B b
        --> ⊢ (∫ (x : Space), A (t • x) ∂volume) * ∫ (y : X), B y ∂volume = ((t ^ 3)⁻¹ * ∫ (v : Space), A v) * b
        rw [hB.2, Measure.integral_comp_smul]; /-> ⊢ (|(t ^ Module.finrank ℝ Space)⁻¹| • ∫ (x : Space), A x ∂volume) * b = ((t ^ 3)⁻¹ * ∫ (v : Space), A v) * b -/ simp [abs_of_pos ht])⟩
    have := (unbound_iff m0).1 h _ sF (.intro (IsCompact.prod (cg.comp_smul ht.ne') cs) fun z hz => by
      --> z : Space × X;  hz : z ∉ (tsupport fun x => g (t • x)) ×ˢ tsupport u  ⊢ g (t • z.1) * u z.2 = 0
      rcases not_and_or.1 hz with h | h
      --> h : z.1 ∉ tsupport fun x => g (t • x)
      · exact mul_eq_zero_of_left (image_eq_zero_of_notMem_tsupport (f := fun v => g (t • v)) h) _
      --> h : z.2 ∉ tsupport u
      · exact mul_eq_zero_of_right _ (image_eq_zero_of_notMem_tsupport h))
    --> this : 0 ≤ ∫ (z : Space × X), full m (fun z => g (t • z.1) * u z.2) z
    rw [((((P i1 (cs_den s1 cs (m / (2 * al)))).smul (2 * al)).add ((P i2 (cs_nice s1 cs).l2.hn).smul (t ^ 2 * (1 + partnerMass + 2 * m) / 2))).congr
      (G := full m _) (.of_forall fun ⟨c, x⟩ => ?_) rfl).2] at this
    --> this : 0 ≤ 2 * al * (((t ^ 3)⁻¹ * ∫ (v : Space), g v ^ 2) * qq (m / (2 * al)) u u) + t ^ 2 * (1 + partnerMass + 2 * m) / 2 * (((t ^ 3)⁻¹ * ∫ (v : Space), ∑ i, (fderiv ℝ g v) (ee i) ^ 2) * n2 u)
    · exact (mul_nonneg (pow_pos ht 3).le this).trans_eq (by field_simp)
    --> x✝ : Space × X;  c : Space;  x : X
    --> ⊢ 2 * al * (g (t • (c, x).1) ^ 2 * den (m / (2 * al)) (⇑(fderiv ℝ u (c, x).2)) (u (c, x).2) (c, x).2) + t ^ 2 * (1 + partnerMass + 2 * m) / 2 * ((∑ i, (fderiv ℝ g (t • (c, x).1)) (ee i) ^ 2) * u (c, x).2 ^ 2) = full m (fun z => g (t • z.1) * u z.2) (c, x)
    simp only [full, slice_snd sF, slice_fst sF]
    --> ⊢ 2 * al * (g (t • c) ^ 2 * den (m / (2 * al)) (⇑(fderiv ℝ u x)) (u x) x) + … * ((∑ x, (fderiv ℝ g (t • c)) (ee x) ^ 2) * u x ^ 2) = 2 * al * den (m / (2 * al)) (fun v => (fderiv ℝ (fun x => g (t • c) * u x) x) v) (g (t • c) * u x) x + (1 + partnerMass + 2 * m) / 2 * ∑ x_1, (fderiv ℝ (fun c => g (t • c) * u x) c) (ee x_1) ^ 2
    rw [fderiv_const_mul (s.differentiable (by simp) x), fderiv_mul_const (c := fun c => g (t • c))
      ((sg.differentiable (by simp)).comp (by fun_prop) c), fderiv_comp_smul]
    --> ⊢ … = 2 * al * den (m / (2 * al)) (fun v => (g (t • c) • fderiv ℝ u x) v) (g (t • c) * u x) x + (1 + partnerMass + 2 * m) / 2 * ∑ x_1, (u x • t • fderiv ℝ g (t • c)) (ee x_1) ^ 2
    simp only [den, ContinuousLinearMap.smul_apply, smul_eq_mul, Fin.sum_univ_three]; ring
  have := ge_of_tendsto (x := 𝓝[>] (0 : ℝ)) ((Continuous.tendsto (by fun_prop) 0).mono_left nhdsWithin_le_nhds) (eventually_nhdsWithin_of_forall key)
  --> this : 0 ≤ (2 * al * ∫ (v : Space), g v ^ 2) * qq (m / (2 * al)) u u + 0 ^ 2 * (((1 + partnerMass + 2 * m) / 2 * ∫ (v : Space), ∑ i, (fderiv ℝ g v) (ee i) ^ 2) * n2 u)
  exact nonneg_of_mul_nonneg_right (by simpa using this) (mul_pos (mul_pos two_pos al_pos) p)

lemma Unbound.nice {m : ℝ} (m0 : 0 < m) (h : Unbound m) {u : X → ℝ} (n : Nice u) (s : ∀ x, Om x → ContDiffAt ℝ (⊤ : ℕ∞) u x) :
    0 ≤ qq (m / (2 * al)) u u := by
  obtain ⟨G, e, -, t1, t2, t3, -⟩ := cut_lim n
  --> G : ℕ → X → ℝ;  e : ∀ (n : ℕ), G n = fun x => cut 6 n x * u x
  --> t1 : ∀ (k : ℕ), Tendsto (fun n => kin k (G n) (G n)) atTop (𝓝 (kin k u u))
  --> t2 : ∀ (a : ℕ), Tendsto (fun n => cou a (G n) (G n)) atTop (𝓝 (cou a u u))
  --> t3 : Tendsto (fun n => ip (G n) (G n)) atTop (𝓝 (ip u u))
  refine ge_of_tendsto' (f := fun j => qq (m / (2 * al)) (G j) (G j)) (((((t1 0).add ((t1 1).const_mul _)).add ((t1 2).const_mul _)).add
    (tendsto_finset_sum _ fun a _ => (t2 a).const_mul _)).add (t3.const_mul _)) fun j => ?_
  --> j : ℕ  ⊢ 0 ≤ qq (m / (2 * al)) (G j) (G j)
  rw [e]; /-> ⊢ 0 ≤ qq (m / (2 * al)) (fun x => cut 6 j x * u x) fun x => cut 6 j x * u x -/ exact h.smooth m0 (cut_smooth s j).1 (cut_smooth s j).2

/-! ## It is enough to treat states that are invariant under rotations -/
instance : ContinuousStar (Space →L[ℝ] Space) := ⟨(ContinuousLinearMap.adjoint (𝕜 := ℝ) (E := Space) (F := Space)).continuous⟩
def Rot : Type := unitary (Space →L[ℝ] Space)
instance : Group Rot := inferInstanceAs (Group (unitary (Space →L[ℝ] Space)))
instance : MetricSpace Rot := inferInstanceAs (MetricSpace (unitary (Space →L[ℝ] Space)))
instance : IsTopologicalGroup Rot := inferInstanceAs (IsTopologicalGroup (unitary (Space →L[ℝ] Space)))
instance : MeasurableSpace Rot := borel Rot
instance : BorelSpace Rot := ⟨rfl⟩
instance : CompactSpace Rot := isCompact_iff_compactSpace.1 (Metric.isCompact_of_isClosed_isBounded (isClosed_unitary (R := Space →L[ℝ] Space))
  (isBounded_iff_forall_norm_le.2 ⟨1, fun _ h => (CStarRing.norm_of_mem_unitary h).le⟩))
def rot (g : Rot) : Space ≃ₗᵢ[ℝ] Space := Unitary.linearIsometryEquiv (𝕜 := ℝ) (H := Space) g
def rotL (g : Rot) : Space →L[ℝ] Space := Subtype.val g
@[fun_prop] lemma rotL_cont : Continuous rotL := continuous_subtype_val
def act (g : Rot) : X →L[ℝ] X := ((rotL g).prodMap (rotL g)).prodMap (rotL g)
lemma act_apply (g : Rot) (x : X) : act g x = ((rot g x.1.1, rot g x.1.2), rot g x.2) := rfl
lemma act_mul (g k : Rot) (x : X) : act (g * k) x = act g (act k x) := rfl
lemma rot_surj (k : Space ≃ₗᵢ[ℝ] Space) : ∃ g, rot g = k := (Unitary.linearIsometryEquiv (𝕜 := ℝ) (H := Space)).surjective k
@[fun_prop] lemma act_cont : Continuous act := continuous_clm_apply.2 fun x =>
  show Continuous fun g : Rot => ((rotL g x.1.1, rotL g x.1.2), rotL g x.2) by fun_prop
attribute [irreducible] act rot
lemma act_norm (g : Rot) (x : X) : ‖act g x‖ = ‖x‖ := by simp [act_apply, Prod.norm_def]
lemma rr_act (a : ℕ) (g : Rot) (x : X) : rr a (act g x) = rr a x := by
  simp only [rr, xa, act_apply, ← map_smul, ← map_add, LinearIsometryEquiv.norm_map]
def Invar (u : X → ℝ) : Prop := ∀ g x, u (act g x) = u x
lemma HI.iso2 {F : X → ℝ} {v : ℝ} (h : HI volume F v) (g l k : Space ≃ₗᵢ[ℝ] Space) : HI volume (fun x : X => F ((g x.1.1, l x.1.2), k x.2)) v := by
  have mp := (g.measurePreserving.prod l.measurePreserving).prod k.measurePreserving
  --> mp : MeasurePreserving (Prod.map (Prod.map ⇑g ⇑l) ⇑k) ((volume.prod volume).prod volume) ((volume.prod volume).prod volume)
  have me := ((g.toHomeomorph.prodCongr l.toHomeomorph).prodCongr k.toHomeomorph).measurableEmbedding
  --> me : MeasurableEmbedding ⇑((g.toHomeomorph.prodCongr l.toHomeomorph).prodCongr k.toHomeomorph)
  exact ⟨(mp.integrable_comp_emb me).2 h.1, (mp.integral_comp me F).trans h.2⟩
def rotM : Measure Rot := Measure.haarMeasure ⊤
instance : IsProbabilityMeasure rotM := ⟨Measure.haarMeasure_self (K₀ := ⊤)⟩
instance : rotM.IsMulLeftInvariant := by unfold rotM; infer_instance
def avg (F : X → ℝ) (x : X) : ℝ := ∫ g, F (act g⁻¹ x) ∂rotM

lemma HI.avg {F : X → ℝ} {v : ℝ} (h : HI volume F v) (m : Measurable F) : HI volume (avg F) v := by
  have e {F : X → ℝ} {v : ℝ} (h : HI volume F v) (g : Rot) : HI volume (fun x => F (act g x)) v := by
    simpa only [act_apply] using h.iso2 (rot g) (rot g) (rot g)
  have i : Integrable (fun z : Rot × X => F (act z.1⁻¹ z.2)) (rotM.prod volume) :=
    (integrable_prod_iff (m.comp (Continuous.measurable (by fun_prop))).aestronglyMeasurable).2
      ⟨.of_forall fun g => (e h g⁻¹).1, by simp only [Function.comp, (e (.of h.1.norm) _).2]; /-> ⊢ Integrable (fun x => ∫ (x : X), ‖F x‖) rotM -/ exact integrable_const _⟩
  refine ⟨i.integral_prod_right, (integral_integral_swap (f := fun g x => F (act g⁻¹ x)) i).symm.trans ?_⟩
  --> ⊢ ∫ (x : Rot), ∫ (y : X), F ((act x⁻¹) y) ∂rotM = v
  simp [(e h _).2]

lemma grad_act (L : X →L[ℝ] ℝ) (g : Rot) (k : ℕ) : ∑ i, L (act g (dir k i)) ^ 2 = ∑ i, L (dir k i) ^ 2 := by
  have h (l : Space →L[ℝ] ℝ) : ∑ i, l (rot g (ee i)) ^ 2 = ∑ i, l (ee i) ^ 2 := by
    simpa [ee] using (((EuclideanSpace.basisFun (Fin 3) ℝ).map (rot g)).norm_dual l).symm.trans ((EuclideanSpace.basisFun (Fin 3) ℝ).norm_dual l)
  unfold dir; split_ifs <;> simp only [act_apply, map_zero]
  --> h✝ : k = 0  ⊢ ∑ x, L (((rot g) (ee x), 0), 0) ^ 2 = ∑ x, L ((ee x, 0), 0) ^ 2
  exacts [h (L.comp ((ContinuousLinearMap.inl ℝ Y Space).comp (.inl ℝ Space Space))),
    h (L.comp ((ContinuousLinearMap.inl ℝ Y Space).comp (.inr ℝ Space Space))), h (L.comp (.inr ℝ Y Space))]

lemma density {u : X → ℝ} (s : ContDiff ℝ 1 u) (cs : HasCompactSupport u) : ContDiff ℝ 1 (avg fun x => u x ^ 2) ∧
    ∀ k x (t : ℝ), (t - t ^ 2 * avg (fun x => u x ^ 2) x) * ∑ i, fderiv ℝ (avg fun x => u x ^ 2) x (dir k i) ^ 2 ≤
      avg (fun x => ∑ i, fderiv ℝ u x (dir k i) ^ 2) x := by
  have cu := s.continuous
  --> cu : Continuous u
  have cL := s.continuous_fderiv (by simp)
  --> cL : Continuous (fderiv ℝ u)
  let D (x : X) (g : Rot) : X →L[ℝ] ℝ := (2 * u (act g⁻¹ x)) • (fderiv ℝ u (act g⁻¹ x)).comp (act g⁻¹)
  have cD : Continuous fun z : X × Rot => D z.1 z.2 := by fun_prop
  have iD (x : X) : Integrable (D x) rotM := (cD.comp (Continuous.prodMk_right x)).integrable_of_hasCompactSupport (.of_compactSpace _)
  have d (x : X) : HasFDerivAt (avg fun x => u x ^ 2) (∫ g, D x g ∂rotM) x := by
    obtain ⟨C, hC⟩ := ((isCompact_closedBall x 1).prod isCompact_univ).exists_bound_of_continuousOn cD.continuousOn
    --> C : ℝ;  hC : ∀ x_1 ∈ Metric.closedBall x 1 ×ˢ Set.univ, ‖D x_1.1 x_1.2‖ ≤ C
    refine hasFDerivAt_integral_of_dominated_of_fderiv_le (F := fun x g => u (act g⁻¹ x) ^ 2) (F' := D) (bound := fun _ => C)
      (Metric.closedBall_mem_nhds x one_pos) (.of_forall fun x => Continuous.aestronglyMeasurable (by fun_prop))
      (Continuous.integrable_of_hasCompactSupport (by fun_prop) (.of_compactSpace _)) (iD x).1
      (.of_forall fun g y hy => hC (y, g) ⟨hy, trivial⟩) (integrable_const _) (.of_forall fun g y _ => ?_)
    --> g : Rot;  y : X;  x✝ : y ∈ Metric.closedBall x 1
    --> ⊢ HasFDerivAt (fun x => u ((act g⁻¹) x) ^ 2) (D y g) y
    simpa using ((s.differentiable (by simp) (act g⁻¹ y)).hasFDerivAt.comp y (act g⁻¹).hasFDerivAt).pow 2
  refine ⟨contDiff_one_iff_hasFDerivAt.2 ⟨_, ?_, d⟩, fun k x t => ?_⟩
  --> ⊢ Continuous fun x => ∫ (g : Rot), D x g ∂rotM
  · simpa using continuous_parametric_integral_of_continuous (μ := rotM) (f := D) cD isCompact_univ
  --> k : ℕ;  x : X;  t : ℝ
  have I {F : X → ℝ} (c : Continuous F) : HI rotM (fun g => F (act g⁻¹ x)) (avg F x) :=
    .of (Continuous.integrable_of_hasCompactSupport (by fun_prop) (.of_compactSpace _))
  have J (v : X) : HI rotM (fun g => 2 * u (act g⁻¹ x) * fderiv ℝ u (act g⁻¹ x) (act g⁻¹ v)) (fderiv ℝ (avg fun x => u x ^ 2) x v) :=
    ⟨(iD x).apply_continuousLinearMap v, by rw [(d x).fderiv, ContinuousLinearMap.integral_apply (iD x)]; /-> v : X  ⊢ ∫ (x_1 : Rot), (fun g => 2 * u ((act g⁻¹) x) * (fderiv ℝ u ((act g⁻¹) x)) ((act g⁻¹) v)) x_1 ∂rotM = ∫ (x_1 : Rot), (D x x_1) v ∂rotM -/ rfl⟩
  generalize fderiv ℝ (avg fun x => u x ^ 2) x = l at *
  --> l : X →L[ℝ] ℝ
  --> J : ∀ (v : X), HI rotM (fun g => 2 * u ((act g⁻¹) x) * (fderiv ℝ u ((act g⁻¹) x)) ((act g⁻¹) v)) (l v)
  --> ⊢ … * ∑ i, l (dir k i) ^ 2 ≤ …
  refine le_trans ?_ (((HI.sum univ fun i _ => (J (dir k i)).smul (t * l (dir k i))).sub
    ((I (F := fun x => u x ^ 2) (by fun_prop)).smul (t ^ 2 * ∑ i, l (dir k i) ^ 2))).le (I (by fun_prop)) (.of_forall fun g => ?_))
  --> ⊢ … ≤ ∑ i, t * l (dir k i) * l (dir k i) - (t ^ 2 * ∑ i, l (dir k i) ^ 2) * avg (fun x => u x ^ 2) x
  · simp only [Fin.sum_univ_three]; /-> ⊢ … * (l (dir k 0) ^ 2 + l (dir k 1) ^ 2 + l (dir k 2) ^ 2) ≤ t * l (dir k 0) * l (dir k 0) + t * l (dir k 1) * l (dir k 1) + t * l (dir k 2) * l (dir k 2) - t ^ 2 * (l (dir k 0) ^ 2 + l (dir k 1) ^ 2 + l (dir k 2) ^ 2) * avg (fun x => u x ^ 2) x -/ linarith
  --> g : Rot
  --> ⊢ ∑ i, t * l (dir k i) * (2 * u ((act g⁻¹) x) * (fderiv ℝ u ((act g⁻¹) x)) ((act g⁻¹) (dir k i))) - (t ^ 2 * ∑ i, l (dir k i) ^ 2) * u ((act g⁻¹) x) ^ 2 ≤ ∑ i, (fderiv ℝ u ((act g⁻¹) x)) (dir k i) ^ 2
  rw [← grad_act (fderiv ℝ u _) g⁻¹, ← sub_nonneg]
  --> ⊢ 0 ≤ ∑ i, … ^ 2 - (∑ i, t * l (dir k i) * (2 * u ((act g⁻¹) x) * (fderiv ℝ u ((act g⁻¹) x)) ((act g⁻¹) (dir k i))) - …)
  refine (sum_nonneg (s := univ) fun i _ => sq_nonneg (fderiv ℝ u (act g⁻¹ x) (act g⁻¹ (dir k i)) - t * l (dir k i) * u (act g⁻¹ x))).trans_eq ?_
  --> ⊢ ∑ i, (… - t * l (dir k i) * u ((act g⁻¹) x)) ^ 2 = ∑ i, … ^ 2 - (∑ i, t * l (dir k i) * (2 * u ((act g⁻¹) x) * (fderiv ℝ u ((act g⁻¹) x)) ((act g⁻¹) (dir k i))) - …)
  simp only [Fin.sum_univ_three]; ring

lemma cc_pos {m : ℝ} (m0 : 0 < m) : 0 < cc m := by have := al_pos; have := sub_pos.2 al_lt; unfold cc; /-> this✝ : 0 < al;  this : 0 < 1 - al  ⊢ 0 < 1 / m / 4 + al * (1 - al) -/ positivity
def Good (m : ℝ) : Prop := ∀ u : X → ℝ, ContDiff ℝ 1 u → HasCompactSupport u → Invar u → 0 ≤ qq m u u

lemma Good.all {m : ℝ} (m0 : 0 < m) (h : Good m) (u : X → ℝ) (s : ContDiff ℝ 1 u) (cs : HasCompactSupport u) : 0 ≤ qq m u u := by
  have cu := s.continuous
  --> cu : Continuous u
  have cL := s.continuous_fderiv (by simp)
  --> cL : Continuous (fderiv ℝ u)
  obtain ⟨sS, gS⟩ := density s cs
  --> sS : ContDiff ℝ 1 (avg fun x => u x ^ 2)
  --> gS : ∀ (k : ℕ) (x : X) (t : ℝ), (t - t ^ 2 * avg (fun x => u x ^ 2) x) * ∑ i, (fderiv ℝ (avg fun x => u x ^ 2) x) (dir k i) ^ 2 ≤ avg (fun x => ∑ i, (fderiv ℝ u x) (dir k i) ^ 2) x
  have S0 (x : X) : 0 ≤ avg (fun x => u x ^ 2) x := integral_nonneg fun _ => sq_nonneg _
  have iS : Invar (avg fun x => u x ^ 2) := fun g x => by
    --> g : Rot;  x : X  ⊢ avg (fun x => u x ^ 2) ((act g) x) = avg (fun x => u x ^ 2) x
    unfold avg
    --> ⊢ ∫ (g_1 : Rot), (fun x => u x ^ 2) ((act g_1⁻¹) ((act g) x)) ∂rotM = ∫ (g : Rot), (fun x => u x ^ 2) ((act g⁻¹) x) ∂rotM
    rw [← integral_mul_left_eq_self (fun k => u (act k⁻¹ x) ^ 2) g⁻¹]
    --> ⊢ … = ∫ (x_1 : Rot), u ((act (g⁻¹ * x_1)⁻¹) x) ^ 2 ∂rotM
    simp only [mul_inv_rev, inv_inv, act_mul]
  have cS : HasCompactSupport (avg fun x => u x ^ 2) := by
    obtain ⟨R, -, hR⟩ := cs.exists_pos_le_norm
    --> R : ℝ;  hR : ∀ (x : X), R ≤ ‖x‖ → u x = 0
    refine .intro (isCompact_closedBall 0 R) fun x hx => ?_
    --> x : X;  hx : x ∉ Metric.closedBall 0 R  ⊢ avg (fun x => u x ^ 2) x = 0
    simp [avg, fun g => hR (act g x) (by rw [act_norm]; /-> g : Rot  ⊢ R ≤ ‖x‖ -/ exact (not_le.1 (mt mem_closedBall_zero_iff.2 hx)).le)]
  have P {u : X → ℝ} (n : Nice u) : HI volume (fun x => (VV x + (1 + m) / 4) * u x ^ 2) (pot u u + (1 + m) / 4 * ip u u) :=
    ((cs_pot n).add ((n.l2.hi n.l2).smul _)).congr (.of_forall fun x => by ring) rfl
  have PS : HI volume (fun x => (VV x + (1 + m) / 4) * avg (fun x => u x ^ 2) x) _ := ((P (cs_nice s cs)).avg (by fun_prop)).congr
    (.of_forall fun x => by simp only [avg, VV, rr_act, integral_const_mul]) rfl
  --> PS : HI volume (fun x => (VV x + (1 + m) / 4) * avg (fun x => u x ^ 2) x) (pot u u + (1 + m) / 4 * ip u u)
  generalize (avg fun x => u x ^ 2) = D at *
  --> D : X → ℝ;  sS : ContDiff ℝ 1 D
  --> gS : ∀ (k : ℕ) (x : X) (t : ℝ), (t - t ^ 2 * D x) * ∑ i, (fderiv ℝ D x) (dir k i) ^ 2 ≤ …
  --> S0 : ∀ (x : X), 0 ≤ D x;  iS : Invar D;  cS : HasCompactSupport D
  --> PS : HI volume (fun x => (VV x + (1 + m) / 4) * D x) (pot u u + (1 + m) / 4 * ip u u)
  let v (e : ℝ) (x : X) := √(D x + e ^ 2) - e
  have pe {e : ℝ} (he : 0 < e) (x : X) : 0 < D x + e ^ 2 := by have := S0 x; /-> this : 0 ≤ D x -/ positivity
  have sv {e : ℝ} (he : 0 < e) : ContDiff ℝ 1 (v e) := ((sS.add contDiff_const).sqrt fun x => (pe he x).ne').sub contDiff_const
  have cv {e : ℝ} (he : 0 < e) : HasCompactSupport (v e) := cS.comp_left (g := fun t => √(t + e ^ 2) - e) (by simp [he.le])
  have K {e : ℝ} (he : 0 < e) (k : ℕ) : kin k (v e) (v e) ≤ kin k u u :=
    (cs_kin (sv he) (cv he) k).le ((cs_kin s cs k).avg (Continuous.measurable (by fun_prop))) (.of_forall fun x => by
      --> e : ℝ;  he : 0 < e;  k : ℕ;  x : X
      --> ⊢ ∑ i, (fderiv ℝ (v e) x) (dir k i) ^ 2 ≤ avg (fun x => ∑ i, (fderiv ℝ u x) (dir k i) ^ 2) x
      have p := pe he x
      --> p : 0 < D x + e ^ 2
      refine le_trans ?_ (gS k x (1 / (2 * (D x + e ^ 2))))
      --> ⊢ … ≤ (1 / (2 * (D x + e ^ 2)) - (1 / (2 * (D x + e ^ 2))) ^ 2 * D x) * ∑ i, (fderiv ℝ D x) (dir k i) ^ 2
      rw [((((sS.differentiable (by simp) x).hasFDerivAt.add_const (e ^ 2)).sqrt p.ne').sub_const e).fderiv, mul_sum]
      --> ⊢ ∑ i, ((1 / (2 * √(D x + e ^ 2))) • fderiv ℝ D x) (dir k i) ^ 2 ≤ ∑ i, … * (fderiv ℝ D x) (dir k i) ^ 2
      refine sum_le_sum fun i _ => ?_
      --> i : Fin 3;  x✝ : i ∈ univ
      --> ⊢ ((1 / (2 * √(D x + e ^ 2))) • fderiv ℝ D x) (dir k i) ^ 2 ≤ (1 / (2 * (D x + e ^ 2)) - (1 / (2 * (D x + e ^ 2))) ^ 2 * D x) * (fderiv ℝ D x) (dir k i) ^ 2
      rw [ContinuousLinearMap.smul_apply, smul_eq_mul, mul_pow, div_pow, mul_pow, sq_sqrt p.le]
      --> ⊢ 1 ^ 2 / (2 ^ 2 * (D x + e ^ 2)) * (fderiv ℝ D x) (dir k i) ^ 2 ≤ …
      gcongr ?_ * _
      --> ⊢ 1 ^ 2 / (2 ^ 2 * (D x + e ^ 2)) ≤ 1 / (2 * (D x + e ^ 2)) - (1 / (2 * (D x + e ^ 2))) ^ 2 * D x
      field_simp; /-> ⊢ D x + e ^ 2 ≤ 2 * (D x + e ^ 2) - D x -/ nlinarith [sq_nonneg e])
  have T := tendsto_integral_filter_of_dominated_convergence (l := 𝓝[>] (0 : ℝ)) (f := fun x => (VV x + (1 + m) / 4) * D x) _
    (eventually_nhdsWithin_of_forall fun e he => (P (cs_nice (sv he) (cv he))).1.1)
    (eventually_nhdsWithin_of_forall fun e (he : 0 < e) => .of_forall fun x => by
      --> e : ℝ;  he : 0 < e;  x : X  ⊢ ‖(VV x + (1 + m) / 4) * v e x ^ 2‖ ≤ ‖(VV x + (1 + m) / 4) * D x‖
      rw [norm_mul, norm_mul, norm_of_nonneg (sq_nonneg _), norm_of_nonneg (S0 x)]
      --> ⊢ ‖VV x + (1 + m) / 4‖ * v e x ^ 2 ≤ ‖VV x + (1 + m) / 4‖ * D x
      gcongr _ * ?_
      --> ⊢ v e x ^ 2 ≤ D x
      have : e ≤ √(D x + e ^ 2) := le_sqrt_of_sq_le (by linarith [S0 x])
      nlinarith [sq_sqrt (pe he x).le]) PS.1.norm
    (.of_forall fun x => (Continuous.tendsto' (by fun_prop) 0 _ (by simp [v, S0 x])).mono_left nhdsWithin_le_nhds)
  --> T : Tendsto (fun n => ∫ (a : X), (VV a + (1 + m) / 4) * v n a ^ 2) (𝓝[>] 0) (𝓝 (∫ (a : X), (VV a + (1 + m) / 4) * D a))
  rw [PS.2] at T
  --> T : Tendsto (fun n => ∫ (a : X), (VV a + (1 + m) / 4) * v n a ^ 2) (𝓝[>] 0) (𝓝 (pot u u + (1 + m) / 4 * ip u u))
  rw [qq, add_assoc _ (pot u u)]
  --> ⊢ 0 ≤ kin 0 u u + 1 / m * kin 1 u u + cc m * kin 2 u u + (pot u u + (1 + m) / 4 * ip u u)
  refine ge_of_tendsto (T.const_add _) (eventually_nhdsWithin_of_forall fun e he => (h _ (sv he) (cv he) fun g x => by simp only [v, iS g x]).trans ?_)
  --> e : ℝ;  he : e ∈ Set.Ioi 0  ⊢ qq m (v e) (v e) ≤ … + ∫ (a : X), (VV a + (1 + m) / 4) * v e a ^ 2
  rw [(P (cs_nice (sv he) (cv he))).2, qq, add_assoc _ (pot _ _)]
  --> ⊢ kin 0 (v e) (v e) + 1 / m * kin 1 (v e) (v e) + cc m * kin 2 (v e) (v e) + (pot (v e) (v e) + (1 + m) / 4 * ip (v e) (v e)) ≤ … + (pot (v e) (v e) + (1 + m) / 4 * ip (v e) (v e))
  have := cc_pos m0
  --> this : 0 < cc m
  gcongr <;> exact K he _

/-! ## Integrals of correlated Gaussians -/
def det (p : ℕ → ℝ) : ℝ :=
  p 0 * p 1 * p 2 + p 0 * p 1 * p 3 + p 0 * p 1 * p 4 + p 0 * p 1 * p 5 + p 0 * p 2 * p 3 + p 0 * p 2 * p 5 + p 0 * p 3 * p 4 + p 0 * p 4 * p 5 + p 1 * p 2 * p 4 + p 1 * p 2 * p 5 + p 1 * p 3 * p 4 + p 1 * p 3 * p 5 + p 2 * p 3 * p 4 + p 2 * p 3 * p 5 + p 2 * p 4 * p 5 + p 3 * p 4 * p 5
def cof (p : ℕ → ℝ) : ℕ → ℝ
  | 0 => p 1 * p 2 + p 1 * p 3 + p 1 * p 4 + p 1 * p 5 + p 2 * p 3 + p 2 * p 5 + p 3 * p 4 + p 4 * p 5
  | 1 => p 0 * p 2 + p 0 * p 3 + p 0 * p 4 + p 0 * p 5 + p 2 * p 4 + p 2 * p 5 + p 3 * p 4 + p 3 * p 5
  | 2 => p 0 * p 1 + p 0 * p 3 + p 0 * p 5 + p 1 * p 4 + p 1 * p 5 + p 3 * p 4 + p 3 * p 5 + p 4 * p 5
  | 3 => p 0 * p 1 + p 0 * p 2 + p 0 * p 4 + p 1 * p 4 + p 1 * p 5 + p 2 * p 4 + p 2 * p 5 + p 4 * p 5
  | 4 => p 0 * p 1 + p 0 * p 3 + p 0 * p 5 + p 1 * p 2 + p 1 * p 3 + p 2 * p 3 + p 2 * p 5 + p 3 * p 5
  | _ => p 0 * p 1 + p 0 * p 2 + p 0 * p 4 + p 1 * p 2 + p 1 * p 3 + p 2 * p 3 + p 2 * p 4 + p 3 * p 4
def dd (p : ℕ → ℝ) (a : ℕ) : ℝ := cof p a / det p
def cov (p : ℕ → ℝ) (a b : ℕ) : ℝ := ∑ c ∈ range 6, gam a b c * dd p c
def QF (p : ℕ → ℝ) (x : X) : ℝ := ∑ a ∈ range 6, p a * rr a x ^ 2
def GG (p : ℕ → ℝ) (x : X) : ℝ := exp (-QF p x)
def SS (p : ℕ → ℝ) : ℝ := √π ^ 9 / √(det p) ^ 3
def Pos (p : ℕ → ℝ) : Prop := ∀ x, x ≠ 0 → 0 < QF p x
def bump (p : ℕ → ℝ) (c : ℕ) (t : ℝ) (a : ℕ) : ℝ := p a + if a = c then t else 0
def AA (p : ℕ → ℝ) (k l : ℕ) : ℝ := ∑ a ∈ range 6, p a * w a k * w a l

section Gauss
variable {p : ℕ → ℝ} {a b c : ℕ} {t : ℝ}
@[fun_prop] lemma qf_cont : Continuous (QF p) := by unfold QF; /-> ⊢ Continuous fun x => ∑ a ∈ range 6, p a * rr a x ^ 2 -/ fun_prop
@[fun_prop] lemma gg_cont : Continuous (GG p) := by unfold GG; /-> ⊢ Continuous fun x => rexp (-QF p x) -/ fun_prop
lemma gg_smooth {n : WithTop ℕ∞} : ContDiff ℝ n (GG p) :=
  (ContDiff.sum fun a _ => contDiff_const.mul ((xa_smooth a).norm_sq ℝ)).neg.exp
lemma gg_pos (x : X) : 0 < GG p x := exp_pos _
lemma qf_mat (x : X) : QF p x = ∑ i, (AA p 0 0 * x.1.1 i ^ 2 + AA p 1 1 * x.1.2 i ^ 2 + AA p 2 2 * x.2 i ^ 2
    + 2 * (AA p 0 1 * x.1.1 i * x.1.2 i + AA p 0 2 * x.1.1 i * x.2 i + AA p 1 2 * x.1.2 i * x.2 i)) := by
  simp only [QF, rr, sp_sq, mul_sum]
  --> ⊢ ∑ x_1 ∈ range 6, ∑ i, p x_1 * (xa x_1 x).ofLp i ^ 2 = ∑ x_1, (AA p 0 0 * x.1.1.ofLp x_1 ^ 2 + AA p 1 1 * x.1.2.ofLp x_1 ^ 2 + AA p 2 2 * x.2.ofLp x_1 ^ 2 + 2 * (AA p 0 1 * x.1.1.ofLp x_1 * x.1.2.ofLp x_1 + AA p 0 2 * x.1.1.ofLp x_1 * x.2.ofLp x_1 + AA p 1 2 * x.1.2.ofLp x_1 * x.2.ofLp x_1))
  rw [sum_comm]
  --> ⊢ ∑ y, ∑ x_1 ∈ range 6, p x_1 * (xa x_1 x).ofLp y ^ 2 = …
  refine sum_congr rfl fun i _ => ?_
  --> i : Fin 3;  x✝ : i ∈ univ
  --> ⊢ ∑ x_1 ∈ range 6, p x_1 * (xa x_1 x).ofLp i ^ 2 = AA p 0 0 * x.1.1.ofLp i ^ 2 + AA p 1 1 * x.1.2.ofLp i ^ 2 + AA p 2 2 * x.2.ofLp i ^ 2 + 2 * (AA p 0 1 * x.1.1.ofLp i * x.1.2.ofLp i + AA p 0 2 * x.1.1.ofLp i * x.2.ofLp i + AA p 1 2 * x.1.2.ofLp i * x.2.ofLp i)
  simp only [AA, sum6, xa_apply]; ring
lemma det_mat : det p = AA p 0 0 * AA p 1 1 * AA p 2 2 + 2 * AA p 0 1 * AA p 0 2 * AA p 1 2
    - AA p 0 0 * AA p 1 2 ^ 2 - AA p 1 1 * AA p 0 2 ^ 2 - AA p 2 2 * AA p 0 1 ^ 2 := by
  simp only [AA, sum6, det]; simp [w]; ring
def minor (p : ℕ → ℝ) : ℝ := AA p 0 0 * AA p 1 1 - AA p 0 1 ^ 2
lemma qf_ldl (h0 : AA p 0 0 ≠ 0) (h1 : minor p ≠ 0) : ∃ u v z : ℝ, ∀ x : X, QF p x =
    AA p 0 0 * ‖x.1.1 + (u • x.1.2 + v • x.2)‖ ^ 2 + (minor p / AA p 0 0 * ‖x.1.2 + z • x.2‖ ^ 2 + det p / minor p * ‖x.2‖ ^ 2) := by
  refine ⟨AA p 0 1 / AA p 0 0, AA p 0 2 / AA p 0 0, (AA p 0 0 * AA p 1 2 - AA p 0 1 * AA p 0 2) / minor p, fun x => ?_⟩
  --> x : X
  --> ⊢ QF p x = AA p 0 0 * ‖x.1.1 + ((AA p 0 1 / AA p 0 0) • x.1.2 + (AA p 0 2 / AA p 0 0) • x.2)‖ ^ 2 + (minor p / AA p 0 0 * ‖x.1.2 + ((AA p 0 0 * AA p 1 2 - AA p 0 1 * AA p 0 2) / minor p) • x.2‖ ^ 2 + det p / minor p * ‖x.2‖ ^ 2)
  simp only [qf_mat, sp_sq, mul_sum, ← sum_add_distrib, PiLp.add_apply, PiLp.smul_apply, smul_eq_mul]
  refine sum_congr rfl fun i _ => ?_
  --> i : Fin 3;  x✝ : i ∈ univ  ⊢ (long)
  field_simp
  --> ⊢ AA p 0 0 * (AA p 0 0 * x.1.1.ofLp i ^ 2 + AA p 1 1 * x.1.2.ofLp i ^ 2 + AA p 2 2 * x.2.ofLp i ^ 2 + 2 * (x.1.1.ofLp i * (x.1.2.ofLp i * AA p 0 1 + x.2.ofLp i * AA p 0 2) + x.1.2.ofLp i * x.2.ofLp i * AA p 1 2)) * minor p = (AA p 0 0 * x.1.1.ofLp i + (x.1.2.ofLp i * AA p 0 1 + x.2.ofLp i * AA p 0 2)) ^ 2 * minor p + ((x.1.2.ofLp i * minor p + x.2.ofLp i * …) ^ 2 + AA p 0 0 * x.2.ofLp i ^ 2 * det p)
  rw [det_mat, minor]; /-> ⊢ … * (AA p 0 0 * AA p 1 1 - AA p 0 1 ^ 2) = … * (AA p 0 0 * AA p 1 1 - AA p 0 1 ^ 2) + ((x.1.2.ofLp i * (AA p 0 0 * AA p 1 1 - AA p 0 1 ^ 2) + …) ^ 2 + AA p 0 0 * x.2.ofLp i ^ 2 * (AA p 0 0 * AA p 1 1 * AA p 2 2 + 2 * AA p 0 1 * AA p 0 2 * AA p 1 2 - AA p 0 0 * AA p 1 2 ^ 2 - AA p 1 1 * AA p 0 2 ^ 2 - AA p 2 2 * AA p 0 1 ^ 2)) -/ ring
lemma pos_of (h0 : 0 < AA p 0 0) (h1 : 0 < minor p) (h2 : 0 < det p) : Pos p := by
  obtain ⟨u, v, z, e⟩ := qf_ldl h0.ne' h1.ne'
  --> u v z : ℝ
  --> e : ∀ (x : X), QF p x = AA p 0 0 * ‖x.1.1 + (u • x.1.2 + v • x.2)‖ ^ 2 + (minor p / AA p 0 0 * ‖x.1.2 + z • x.2‖ ^ 2 + det p / minor p * ‖x.2‖ ^ 2)
  rintro ⟨⟨R, r⟩, s⟩ hx
  --> s R r : Space;  hx : ((R, r), s) ≠ 0  ⊢ 0 < QF p ((R, r), s)
  rw [e]
  --> ⊢ 0 < AA p 0 0 * ‖((R, r), s).1.1 + (u • ((R, r), s).1.2 + v • ((R, r), s).2)‖ ^ 2 + (minor p / AA p 0 0 * ‖((R, r), s).1.2 + z • ((R, r), s).2‖ ^ 2 + det p / minor p * ‖((R, r), s).2‖ ^ 2)
  rcases eq_or_ne s 0 with rfl | h
  --> hx : ((R, r), 0) ≠ 0
  --> ⊢ 0 < AA p 0 0 * ‖((R, r), 0).1.1 + (u • ((R, r), 0).1.2 + v • ((R, r), 0).2)‖ ^ 2 + (minor p / AA p 0 0 * ‖((R, r), 0).1.2 + z • ((R, r), 0).2‖ ^ 2 + det p / minor p * ‖((R, r), 0).2‖ ^ 2)
  · rcases eq_or_ne r 0 with rfl | h
    --> hx : ((R, 0), 0) ≠ 0
    --> ⊢ 0 < AA p 0 0 * ‖((R, 0), 0).1.1 + (u • ((R, 0), 0).1.2 + v • ((R, 0), 0).2)‖ ^ 2 + (minor p / AA p 0 0 * ‖((R, 0), 0).1.2 + z • ((R, 0), 0).2‖ ^ 2 + det p / minor p * ‖((R, 0), 0).2‖ ^ 2)
    · have : R ≠ 0 := fun h => hx (by simp [h])
      simp; /-> ⊢ 0 < AA p 0 0 * ‖R‖ ^ 2 -/ positivity
    --> h : r ≠ 0
    · simp; /-> ⊢ 0 < AA p 0 0 * ‖R + u • r‖ ^ 2 + minor p / AA p 0 0 * ‖r‖ ^ 2 -/ positivity
  --> h : s ≠ 0
  · dsimp only; /-> ⊢ 0 < AA p 0 0 * ‖R + (u • r + v • s)‖ ^ 2 + (minor p / AA p 0 0 * ‖r + z • s‖ ^ 2 + det p / minor p * ‖s‖ ^ 2) -/ positivity
lemma Pos.minors (h : Pos p) : 0 < AA p 0 0 ∧ 0 < minor p ∧ 0 < det p := by
  have e0 : ee 0 ≠ 0 := by simp [ee]
  have h0 : 0 < AA p 0 0 := by simpa [qf_mat, ee_apply] using h ((ee 0, 0), 0) (by simp [e0])
  have h1 : 0 < minor p := by
    refine pos_of_mul_pos_right ((h (((-AA p 0 1) • ee 0, AA p 0 0 • ee 0), 0) (by simp [e0, h0.ne'])).trans_eq ?_) h0.le
    --> ⊢ QF p ((-AA p 0 1 • ee 0, AA p 0 0 • ee 0), 0) = AA p 0 0 * minor p
    simp [qf_mat, ee_apply, Fin.sum_univ_three, minor]; /-> ⊢ AA p 0 0 * AA p 0 1 ^ 2 + AA p 1 1 * AA p 0 0 ^ 2 + -(2 * (AA p 0 1 * AA p 0 1 * AA p 0 0)) = AA p 0 0 * (AA p 0 0 * AA p 1 1 - AA p 0 1 ^ 2) -/ ring
  obtain ⟨u, v, z, e⟩ := qf_ldl h0.ne' h1.ne'
  --> u v z : ℝ
  --> e : ∀ (x : X), QF p x = AA p 0 0 * ‖x.1.1 + (u • x.1.2 + v • x.2)‖ ^ 2 + (minor p / AA p 0 0 * ‖x.1.2 + z • x.2‖ ^ 2 + det p / minor p * ‖x.2‖ ^ 2)
  have := h ((-(u • -(z • ee 0) + v • ee 0), -(z • ee 0)), ee 0) (by simp [e0])
  --> this : 0 < QF p ((-(u • -(z • ee 0) + v • ee 0), -(z • ee 0)), ee 0)
  simp only [e, neg_add_cancel] at this
  --> this : 0 < AA p 0 0 * ‖0‖ ^ 2 + (minor p / AA p 0 0 * ‖0‖ ^ 2 + det p / minor p * ‖ee 0‖ ^ 2)
  exact ⟨h0, h1, by simpa [ee, h1] using this⟩
lemma Pos.bound (h : Pos p) : ∃ C ε : ℝ, 0 < ε ∧ ∀ x, |GG p x| ≤ C * exp (-ε * ‖x‖) := by
  obtain ⟨ε, hε, b⟩ := (isCompact_sphere (0 : X) 1).exists_forall_le' (qf_cont (p := p)).continuousOn
    fun x hx => h x (by rintro rfl; /-> hx : 0 ∈ Metric.sphere 0 1  ⊢ False -/ simp at hx)
  --> ε : ℝ;  hε : 0 < ε;  b : ∀ b ∈ Metric.sphere 0 1, ε ≤ QF p b
  have s (c : ℝ) (x : X) : QF p (c • x) = c ^ 2 * QF p x := by
    simp only [qf_mat, mul_sum]; exact sum_congr rfl fun i _ => by simp; /-> i : Fin 3;  x✝ : i ∈ univ  ⊢ (long) -/ ring
  have q (x : X) : ε * ‖x‖ ^ 2 ≤ QF p x := by
    rcases eq_or_ne x 0 with rfl | hx
    --> ⊢ ε * ‖0‖ ^ 2 ≤ QF p 0
    · simp [qf_mat]
    --> hx : x ≠ 0
    have := b (‖x‖⁻¹ • x) (mem_sphere_zero_iff_norm.2 (by simp [norm_smul, hx]))
    --> this : ε ≤ QF p (‖x‖⁻¹ • x)
    rwa [s, inv_pow, le_inv_mul_iff₀' (by positivity)] at this
  refine ⟨exp ε, ε, hε, fun x => ?_⟩
  --> x : X  ⊢ |GG p x| ≤ rexp ε * rexp (-ε * ‖x‖)
  rw [GG, abs_exp, ← exp_add, exp_le_exp]
  --> ⊢ -QF p x ≤ ε + -ε * ‖x‖
  nlinarith [q x, mul_nonneg hε.le (sq_nonneg (‖x‖ - 1 / 2))]
lemma Pos.dec (h : Pos p) : Dec (GG p) :=
  let ⟨C, ε, hε, b⟩ := h.bound; ⟨gg_cont.aestronglyMeasurable, C, ε, hε, .of_forall b⟩

lemma gauss3 (h : 0 < t) : ∫ v : Space, exp (-(t * ‖v‖ ^ 2)) = (√π / √t) ^ 3 := by
  simp only [← neg_mul]
  --> ⊢ ∫ (v : Space), rexp (-t * ‖v‖ ^ 2) = (√π / √t) ^ 3
  rw [GaussianFourier.integral_rexp_neg_mul_sq_norm h, ← sqrt_div pi_pos.le, sqrt_eq_rpow, ← rpow_natCast, ← rpow_mul (by positivity)]
  --> ⊢ (π / t) ^ (↑(Module.finrank ℝ Space) / 2) = (π / t) ^ (1 / 2 * ↑3)
  norm_num
lemma Pos.i0 (h : Pos p) : HI volume (GG p) (SS p) := by
  refine ⟨h.dec.int, ?_⟩
  --> ⊢ ∫ (x : X), GG p x = SS p
  obtain ⟨h0, h1, h2⟩ := h.minors
  --> h0 : 0 < AA p 0 0;  h1 : 0 < minor p;  h2 : 0 < det p
  obtain ⟨u, v, z, e⟩ := qf_ldl h0.ne' h1.ne'
  --> u v z : ℝ
  --> e : ∀ (x : X), QF p x = AA p 0 0 * ‖x.1.1 + (u • x.1.2 + v • x.2)‖ ^ 2 + (minor p / AA p 0 0 * ‖x.1.2 + z • x.2‖ ^ 2 + det p / minor p * ‖x.2‖ ^ 2)
  have g {t : ℝ} (h : 0 < t) (s : Space) : ∫ v : Space, exp (-(t * ‖v + s‖ ^ 2)) = (√π / √t) ^ 3 :=
    (integral_add_right_eq_self (fun v : Space => exp (-(t * ‖v‖ ^ 2))) s).trans (gauss3 h)
  have : ∀ᵐ s : Space, ∫ y : Y, GG p (y, s) = (√π / √(AA p 0 0)) ^ 3 * ((√π / √(minor p / AA p 0 0)) ^ 3 * exp (-(det p / minor p * ‖s‖ ^ 2))) := by
    filter_upwards [Integrable.prod_left_ae h.dec.int] with s hs
    --> s : Space;  hs : Integrable (fun x => GG p (x, s)) volume
    rw [Measure.volume_eq_prod, integral_prod_symm _ hs]
    --> ⊢ ∫ (y : Space) (x : Space), GG p ((x, y), s) = …
    simp only [GG, e, neg_add, exp_add, integral_mul_const, integral_const_mul, g h0, g (div_pos h1 h0)]
  rw [Measure.volume_eq_prod, integral_prod_symm _ h.dec.int, integral_congr_ae this]
  --> ⊢ ∫ (a : Space), (√π / √(AA p 0 0)) ^ 3 * ((√π / √(minor p / AA p 0 0)) ^ 3 * rexp (-(det p / minor p * ‖a‖ ^ 2))) = SS p
  simp only [integral_const_mul, gauss3 (div_pos h2 h1), sqrt_div h1.le, sqrt_div h2.le, SS]
  --> ⊢ (√π / √(AA p 0 0)) ^ 3 * ((√π / (√(minor p) / √(AA p 0 0))) ^ 3 * (√π / (√(det p) / √(minor p))) ^ 3) = √π ^ 9 / √(det p) ^ 3
  field_simp

lemma qf_bump (hc : c < 6) (x : X) : QF (bump p c t) x = QF p x + t * rr c x ^ 2 := by
  simp [QF, bump, add_mul, sum_add_distrib, hc]
lemma gg_bump (hc : c < 6) (x : X) : GG (bump p c t) x = GG p x * exp (-rr c x ^ 2 * t) := by
  rw [GG, qf_bump hc, GG, ← exp_add]; /-> ⊢ rexp (-(QF p x + t * rr c x ^ 2)) = rexp (-QF p x + -rr c x ^ 2 * t) -/ ring_nf
lemma Pos.bump (h : Pos p) (hc : c < 6) (ht : 0 ≤ t) : Pos (bump p c t) := fun x hx => by
  --> ⊢ 0 < QF (S.bump p c t) x
  have := h x hx; rw [qf_bump hc]; /-> this : 0 < QF p x  ⊢ 0 < QF p x + t * rr c x ^ 2 -/ positivity
lemma Pos.det_bump (h : Pos p) (hc : c < 6) : det (S.bump p c t) = det p * (1 + t * dd p c) := by
  have := h.minors.2.2
  --> this : 0 < det p
  rw [dd]; field_simp
  --> ⊢ det (S.bump p c t) = det p + t * cof p c
  interval_cases c <;> simp [det, cof, S.bump] <;> ring
lemma Pos.ss_bump (h : Pos p) (hc : c < 6) : SS (S.bump p c t) = SS p / √(1 + t * dd p c) ^ 3 := by
  rw [SS, h.det_bump hc, sqrt_mul h.minors.2.2.le, SS]; /-> ⊢ √π ^ 9 / (√(det p) * √(1 + t * dd p c)) ^ 3 = √π ^ 9 / √(det p) ^ 3 / √(1 + t * dd p c) ^ 3 -/ ring
set_option maxHeartbeats 1000000 in
lemma cof_bump (ha : a < 6) (hc : c < 6) :
    cof (bump p c t) a * det p = cof p a * (det p + t * cof p c) - t * (∑ e ∈ range 6, gam a c e * cof p e) ^ 2 := by
  rw [sum6]
  --> ⊢ cof (bump p c t) a * det p = cof p a * (det p + t * cof p c) - t * (gam a c 0 * cof p 0 + gam a c 1 * cof p 1 + gam a c 2 * cof p 2 + gam a c 3 * cof p 3 + gam a c 4 * cof p 4 + gam a c 5 * cof p 5) ^ 2
  interval_cases a <;> interval_cases c <;> simp [det, cof, bump, gam, inc, src, dst] <;> ring

lemma moment_deriv {F : X → ℝ} {g : ℝ → ℝ} {g' : ℝ} (hc : c < 6) (i : Integrable fun x => rr c x ^ 2 * (F x * GG p x))
    (h : ∀ t, 0 ≤ t → HI volume (fun x => F x * GG (bump p c t) x) (g t)) (d : HasDerivAt g (-g') 0) :
    HI volume (fun x => rr c x ^ 2 * (F x * GG p x)) g' := by
  refine ⟨i, neg_injective ?_⟩
  --> ⊢ -∫ (x : X), (fun x => rr c x ^ 2 * (F x * GG p x)) x = -g'
  rw [← integral_neg]
  --> ⊢ ∫ (a : X), -(rr c a ^ 2 * (F a * GG p a)) = -g'
  simp only [gg_bump hc] at h
  --> h : ∀ (t : ℝ), 0 ≤ t → HI volume (fun x => F x * (GG p x * rexp (-rr c x ^ 2 * t))) (g t)
  have s (t : ℝ) (ht : 0 < t) := ((h t ht.le).sub (h 0 le_rfl)).smul t⁻¹
  --> s : ∀ (t : ℝ), 0 < t → HI volume (fun x => t⁻¹ * (F x * (GG p x * rexp (-rr c x ^ 2 * t)) - F x * (GG p x * rexp (-rr c x ^ 2 * 0)))) (t⁻¹ * (g t - g 0))
  refine tendsto_nhds_unique_of_eventuallyEq (tendsto_integral_filter_of_dominated_convergence (l := 𝓝[>] (0 : ℝ)) _
    (eventually_nhdsWithin_of_forall fun t ht => (s t ht).1.1) (eventually_nhdsWithin_of_forall fun t (ht : 0 < t) => .of_forall fun x => ?_)
    i.norm (.of_forall fun x => ?_)) d.tendsto_slope_zero_right (eventually_nhdsWithin_of_forall fun t ht => by simpa only [zero_add, smul_eq_mul] using (s t ht).2)
  --> t : ℝ;  ht : 0 < t;  x : X
  --> ⊢ ‖t⁻¹ * (F x * (GG p x * rexp (-rr c x ^ 2 * t)) - F x * (GG p x * rexp (-rr c x ^ 2 * 0)))‖ ≤ ‖rr c x ^ 2 * (F x * GG p x)‖
  · have : |exp (-rr c x ^ 2 * t) - 1| ≤ rr c x ^ 2 * t := by
      rw [abs_of_nonpos (sub_nonpos.2 (exp_le_one_iff.2 (by nlinarith [sq_nonneg (rr c x)])))]
      --> ⊢ -(rexp (-rr c x ^ 2 * t) - 1) ≤ rr c x ^ 2 * t
      linarith [add_one_le_exp (-rr c x ^ 2 * t)]
    simp only [← mul_sub, mul_zero, exp_zero, norm_eq_abs, abs_mul, abs_sq, abs_inv, abs_of_pos ht]
    --> ⊢ t⁻¹ * (|F x| * (|GG p x| * |rexp (-rr c x ^ 2 * t) - 1|)) ≤ rr c x ^ 2 * (|F x| * |GG p x|)
    grw [this]; apply le_of_eq; /-> ⊢ t⁻¹ * (|F x| * (|GG p x| * (rr c x ^ 2 * t))) = rr c x ^ 2 * (|F x| * |GG p x|) -/ field_simp
  --> x : X
  --> ⊢ Tendsto (fun n => n⁻¹ * (F x * (GG p x * rexp (-rr c x ^ 2 * n)) - F x * (GG p x * rexp (-rr c x ^ 2 * 0)))) (𝓝[>] 0) (𝓝 (-(rr c x ^ 2 * (F x * GG p x))))
  · convert (((((hasDerivAt_id' (0 : ℝ)).const_mul (-rr c x ^ 2)).exp).const_mul (GG p x)).const_mul (F x)).tendsto_slope_zero_right using 2
    --> ⊢ x✝⁻¹ * (F x * (GG p x * rexp (-rr c x ^ 2 * x✝)) - …) = x✝⁻¹ • (F x * (GG p x * rexp (-rr c x ^ 2 * (0 + x✝))) - F x * (GG p x * rexp (-rr c x ^ 2 * 0)))
    · simp
    --> ⊢ -(rr c x ^ 2 * (F x * GG p x)) = F x * (GG p x * (rexp (-rr c x ^ 2 * 0) * (-rr c x ^ 2 * 1)))
    · simp; /-> ⊢ rr c x ^ 2 * (F x * GG p x) = F x * (GG p x * rr c x ^ 2) -/ ring

lemma d_lin (d : ℝ) : HasDerivAt (fun t : ℝ => 1 + t * d) d 0 := (hasDerivAt_mul_const d).const_add 1
lemma d_ss (s d : ℝ) : HasDerivAt (fun t : ℝ => s / √(1 + t * d) ^ 3) (-(s * (3 / 2 * d))) 0 :=
  ((hasDerivAt_const _ s).fun_div (((d_lin d).sqrt (by simp)).fun_pow 3) (by simp)).congr_deriv (by simp; left; /-> ⊢ 3 * (d / 2) = 3 / 2 * d -/ ring)
lemma Pos.i1 (h : Pos p) (hc : c < 6) : HI volume (fun x => rr c x ^ 2 * GG p x) (SS p * (3 / 2 * dd p c)) := by
  simpa only [one_mul] using moment_deriv (F := fun _ => 1) (p := p) hc (by simpa using (((tame_rr c).pow 2).dec h.dec).int)
    (fun t ht => by simpa only [one_mul, h.ss_bump hc] using (h.bump hc ht).i0) (d_ss (SS p) (dd p c))
lemma Pos.ss (h : Pos p) : 0 < SS p := by have := h.minors.2.2; unfold SS; /-> this : 0 < det p  ⊢ 0 < √π ^ 9 / √(det p) ^ 3 -/ positivity
lemma Pos.dpos (h : Pos p) (hc : c < 6) : 0 < dd p c := by
  obtain ⟨x, o⟩ := (ae_om fun x o => o).exists
  --> x : X;  o : Om x
  have := integral_pos_of_integrable_nonneg_nonzero (x := x) (by fun_prop) (h.i1 hc).1
    (fun x => mul_nonneg (sq_nonneg _) (gg_pos x).le) (mul_pos (pow_pos (o.pos c) 2) (gg_pos x)).ne'
  --> this : 0 < ∫ (x : X), rr c x ^ 2 * GG p x
  rw [(h.i1 hc).2] at this
  --> this : 0 < SS p * (3 / 2 * dd p c)
  linarith [pos_of_mul_pos_right this h.ss.le]
lemma Pos.dd_bump (h : Pos p) (ha : a < 6) (hc : c < 6) (ht : 0 ≤ t) :
    dd (S.bump p c t) a = dd p a - t * cov p a c ^ 2 / (1 + t * dd p c) := by
  have h1 := h.minors.2.2
  --> h1 : 0 < det p
  have h2 : 0 < cof p c := (div_pos_iff_of_pos_right h1).1 (h.dpos hc)
  rw [dd, h.det_bump hc]
  --> ⊢ cof (S.bump p c t) a / (det p * (1 + t * dd p c)) = dd p a - t * cov p a c ^ 2 / (1 + t * dd p c)
  simp only [cov, dd, ← mul_div_assoc, ← sum_div]
  --> ⊢ cof (S.bump p c t) a / (det p * (1 + t * cof p c / det p)) = cof p a / det p - t * ((∑ i ∈ range 6, gam a c i * cof p i) / det p) ^ 2 / (1 + t * cof p c / det p)
  have := cof_bump (p := p) (t := t) ha hc
  --> this : cof (S.bump p c t) a * det p = cof p a * (det p + t * cof p c) - t * (∑ e ∈ range 6, gam a c e * cof p e) ^ 2
  field_simp; /-> ⊢ cof (S.bump p c t) a * det p = (det p + t * cof p c) * cof p a - t * (∑ x ∈ range 6, gam a c x * cof p x) ^ 2 -/ linear_combination this
lemma d_dd (u v d : ℝ) : HasDerivAt (fun t : ℝ => u - t * v / (1 + t * d)) (-v) 0 :=
  (((hasDerivAt_mul_const v).fun_div (d_lin d) (by simp)).const_sub u).congr_deriv (by simp)
lemma Pos.i2 (h : Pos p) (ha : a < 6) (hc : c < 6) : HI volume (fun x => rr c x ^ 2 * (rr a x ^ 2 * GG p x))
    (SS p * (9 / 4 * dd p a * dd p c + 3 / 2 * cov p a c ^ 2)) :=
  moment_deriv hc (((tame_rr c).pow 2).dec (((tame_rr a).pow 2).dec h.dec)).int
    (fun t ht => by simpa only [h.ss_bump hc, h.dd_bump ha hc ht] using (h.bump hc ht).i1 ha)
    (((d_ss (SS p) (dd p c)).fun_mul ((d_dd (dd p a) (cov p a c ^ 2) (dd p c)).const_mul (3 / 2))).congr_deriv (by simp; /-> ⊢ -(SS p * (3 / 2 * dd p c) * (3 / 2 * dd p a)) + -(SS p * (3 / 2 * cov p a c ^ 2)) = -(SS p * (9 / 4 * dd p a * dd p c + 3 / 2 * cov p a c ^ 2)) -/ ring))

/-- `1/r` is an integral of Gaussians. -/
lemma moment_inv {F : X → ℝ} {K k : ℝ → ℝ} {d : ℝ} (hd : 0 < d) (hc : c < 6) (mF : Measurable F) (F0 : ∀ x, 0 ≤ F x)
    (i : Integrable fun x => 1 / rr c x * (F x * GG p x))
    (h : ∀ t, HI volume (fun x => F x * GG (bump p c (t ^ 2)) x) (k t / √(1 + t ^ 2 * d) ^ 3))
    (cK : Continuous K) (dK : ∀ t, HasDerivAt K (k t) (t / √(1 + t ^ 2 * d))) :
    HI volume (fun x => 1 / rr c x * (F x * GG p x)) (2 / √π * (K (1 / √d) - K 0)) := by
  refine ⟨i, ?_⟩
  --> ⊢ ∫ (x : X), (fun x => 1 / rr c x * (F x * GG p x)) x = 2 / √π * (K (1 / √d) - K 0)
  have e : ∀ᵐ x, ∫ t in Set.Ioi (0 : ℝ), F x * GG (bump p c (t ^ 2)) x = √π / 2 * (1 / rr c x * (F x * GG p x)) := ae_om fun x o => by
    --> x : X;  o : Om x
    --> ⊢ ∫ (t : ℝ) in Set.Ioi 0, F x * GG (bump p c (t ^ 2)) x = √π / 2 * (1 / rr c x * (F x * GG p x))
    simp only [gg_bump hc, integral_const_mul, integral_gaussian_Ioi]
    --> ⊢ F x * (GG p x * (√(π / rr c x ^ 2) / 2)) = √π / 2 * (1 / rr c x * (F x * GG p x))
    rw [sqrt_div pi_pos.le, sqrt_sq (o.pos c).le]; /-> ⊢ F x * (GG p x * (√π / rr c x / 2)) = √π / 2 * (1 / rr c x * (F x * GG p x)) -/ ring
  have n (t : ℝ) (x : X) : 0 ≤ F x * GG (bump p c (t ^ 2)) x := mul_nonneg (F0 x) (gg_pos x).le
  have sw := integral_integral_swap (μ := volume) (ν := volume.restrict (Set.Ioi (0 : ℝ))) (f := fun x t => F x * GG (bump p c (t ^ 2)) x) (by
    --> ⊢ Integrable (Function.uncurry fun x t => F x * GG (bump p c (t ^ 2)) x) (volume.prod (volume.restrict (Set.Ioi 0)))
    refine (integrable_prod_iff (Measurable.aestronglyMeasurable (by simp only [Function.uncurry_def, gg_bump hc]; fun_prop))).2 ⟨ae_om fun x o => ?_, ?_⟩
    --> x : X;  o : Om x
    --> ⊢ Integrable (fun y => Function.uncurry (fun x t => F x * GG (bump p c (t ^ 2)) x) (x, y)) (volume.restrict (Set.Ioi 0))
    · simp only [Function.uncurry_def, gg_bump hc]
      --> ⊢ Integrable (fun y => F x * (GG p x * rexp (-rr c x ^ 2 * y ^ 2))) (volume.restrict (Set.Ioi 0))
      exact (((integrable_exp_neg_mul_sq (pow_pos (o.pos c) 2)).const_mul _).const_mul _).integrableOn
    --> ⊢ Integrable (fun x => ∫ (y : ℝ) in Set.Ioi 0, ‖Function.uncurry (fun x t => F x * GG (bump p c (t ^ 2)) x) (x, y)‖) volume
    · simp only [Function.uncurry_def, norm_of_nonneg (n _ _)]
      --> ⊢ Integrable (fun x => ∫ (y : ℝ) in Set.Ioi 0, F x * GG (bump p c (y ^ 2)) x) volume
      exact (integrable_congr e).2 (i.const_mul _))
  --> sw : ∫ (x : X), ∫ (y : ℝ) in Set.Ioi 0, F x * GG (bump p c (y ^ 2)) x = ∫ (y : ℝ) in Set.Ioi 0, ∫ (x : X), F x * GG (bump p c (y ^ 2)) x
  rw [integral_congr_ae e, integral_const_mul] at sw
  --> sw : √π / 2 * ∫ (a : X), 1 / rr c a * (F a * GG p a) = …
  simp only [(h _).2] at sw
  --> sw : √π / 2 * ∫ (a : X), 1 / rr c a * (F a * GG p a) = ∫ (y : ℝ) in Set.Ioi 0, k y / √(1 + y ^ 2 * d) ^ 3
  rw [integral_Ioi_of_hasDerivAt_of_nonneg' (g := fun t => K (t / √(1 + t ^ 2 * d))) (l := K (1 / √d)) (fun t _ => ?_)
    (fun t _ => (h t).nonneg (.of_forall (n t))) ((cK.tendsto _).comp ?_), zero_div] at sw
  --> sw : √π / 2 * ∫ (a : X), 1 / rr c a * (F a * GG p a) = K (1 / √d) - K 0
  · rw [← sw]; /-> ⊢ … = 2 / √π * (√π / 2 * ∫ (a : X), 1 / rr c a * (F a * GG p a)) -/ field_simp
  swap
  --> t : ℝ;  x✝ : t ∈ Set.Ici 0
  --> ⊢ HasDerivAt (fun t => K (t / √(1 + t ^ 2 * d))) (k t / √(1 + t ^ 2 * d) ^ 3) t
  · have p1 : 0 < 1 + t ^ 2 * d := by positivity
    refine ((dK t).comp t ((hasDerivAt_id' t).fun_div ((((hasDerivAt_pow 2 t).mul_const d).const_add 1).sqrt p1.ne') (sqrt_pos.2 p1).ne')).congr_deriv ?_
    --> ⊢ k t * ((1 * √(1 + t ^ 2 * d) - t * (↑2 * t ^ (2 - 1) * d / (2 * √(1 + t ^ 2 * d)))) / √(1 + t ^ 2 * d) ^ 2) = k t / √(1 + t ^ 2 * d) ^ 3
    have p2 := sqrt_pos.2 p1
    --> p2 : 0 < √(1 + t ^ 2 * d)
    have p3 := sq_sqrt p1.le
    --> p3 : √(1 + t ^ 2 * d) ^ 2 = 1 + t ^ 2 * d
    generalize √(1 + t ^ 2 * d) = s at *
    --> s : ℝ;  p2 : 0 < s;  p3 : s ^ 2 = 1 + t ^ 2 * d
    --> ⊢ k t * ((1 * s - t * (↑2 * t ^ (2 - 1) * d / (2 * s))) / s ^ 2) = k t / s ^ 3
    norm_num; field_simp; rw [p3]; /-> ⊢ k t * (1 + t ^ 2 * d - t ^ 2 * d) = k t -/ ring
  --> ⊢ Tendsto (fun t => t / √(1 + t ^ 2 * d)) atTop (𝓝 (1 / √d))
  · have : Tendsto (fun t : ℝ => 1 / √(t⁻¹ ^ 2 + d)) atTop (𝓝 (1 / √d)) := by
      simpa using ((tendsto_inv_atTop_zero.pow 2).add_const d).sqrt.inv₀ (by positivity)
    refine this.congr' ((eventually_gt_atTop 0).mono fun t ht => ?_)
    --> t : ℝ;  ht : 0 < t  ⊢ 1 / √(t⁻¹ ^ 2 + d) = (fun t => t / √(1 + t ^ 2 * d)) t
    dsimp only
    --> ⊢ 1 / √(t⁻¹ ^ 2 + d) = t / √(1 + t ^ 2 * d)
    rw [show t⁻¹ ^ 2 + d = (1 + t ^ 2 * d) / t ^ 2 by field_simp, sqrt_div' _ (sq_nonneg t), sqrt_sq ht.le, one_div_div]

lemma Pos.j0 (h : Pos p) (hc : c < 6) : HI volume (fun x => 1 / rr c x * GG p x) (SS p * (2 / √π / √(dd p c))) :=
  (moment_inv (F := fun _ => 1) (p := p) (K := fun v => v * SS p) (k := fun _ => SS p) (h.dpos hc) hc (by fun_prop) (by simp)
    ((h.dec.over_int c).congr (.of_forall fun x => by ring))
    (fun t => by simpa only [one_mul, h.ss_bump hc] using (h.bump hc (sq_nonneg t)).i0) (by fun_prop)
    fun t => hasDerivAt_mul_const _).congr (by simp) (by ring)
lemma Pos.j1 (h : Pos p) (ha : a < 6) (hc : c < 6) : HI volume (fun x => rr c x ^ 2 * (1 / rr a x * GG p x))
    (SS p * (2 / √π / √(dd p a)) * (3 / 2 * dd p c - cov p a c ^ 2 / dd p a / 2)) := by
  have h1 := h.dpos ha
  --> h1 : 0 < dd p a
  refine moment_deriv hc (((((tame_rr c).pow 2).dec h.dec).over_int a).congr (.of_forall fun x => by ring))
    (fun t ht => by simpa only [h.ss_bump hc, h.dd_bump ha hc ht] using (h.bump hc ht).j0 ha)
    (((d_ss (SS p) (dd p c)).fun_mul ((hasDerivAt_const _ (2 / √π)).fun_div ((d_dd (dd p a) (cov p a c ^ 2) (dd p c)).sqrt
      (by simp [h1.ne'])) (by simp [(sqrt_pos.2 h1).ne']))).congr_deriv ?_)
  --> ⊢ -(SS p * (3 / 2 * dd p c)) * (2 / √π / √(dd p a - 0 * cov p a c ^ 2 / (1 + 0 * dd p c))) + SS p / √(1 + 0 * dd p c) ^ 3 * ((0 * √(dd p a - 0 * cov p a c ^ 2 / (1 + 0 * dd p c)) - 2 / √π * (-cov p a c ^ 2 / (2 * √(dd p a - 0 * cov p a c ^ 2 / (1 + 0 * dd p c))))) / √(dd p a - 0 * cov p a c ^ 2 / (1 + 0 * dd p c)) ^ 2) = -…
  simp [sq_sqrt h1.le]; /-> ⊢ -(SS p * (3 / 2 * dd p c) * (2 / √π / √(dd p a))) + SS p * (-(2 / √π * (-cov p a c ^ 2 / (2 * √(dd p a)))) / dd p a) = … -/ ring
def asinc (x : ℝ) : ℝ := if x = 0 then 1 else arcsin x / x
lemma Pos.j2 (h : Pos p) (ha : a < 6) (hc : c < 6) : HI volume (fun x => 1 / rr c x * (1 / rr a x * GG p x))
    (SS p * (2 / √π / √(dd p a)) * (2 / √π / √(dd p c)) * asinc (cov p a c / √(dd p a) / √(dd p c))) := by
  have h1 := h.dpos ha
  --> h1 : 0 < dd p a
  have h2 := h.dpos hc
  --> h2 : 0 < dd p c
  obtain ⟨e, he⟩ : ∃ e, cov p a c / √(dd p a) = e := ⟨_, rfl⟩
  have D (v : ℝ) (hv : 0 < 1 - (e * v) ^ 2) : HasDerivAt (fun v => if e = 0 then v else arcsin (e * v) / e) (1 / √(1 - (e * v) ^ 2)) v := by
    split_ifs with z
    --> z : e = 0  ⊢ HasDerivAt (fun v => v) (1 / √(1 - (e * v) ^ 2)) v
    · simpa [z] using hasDerivAt_id' v
    --> z : ¬e = 0  ⊢ HasDerivAt (fun v => arcsin (e * v) / e) (1 / √(1 - (e * v) ^ 2)) v
    · exact (((hasDerivAt_arcsin (x := e * v) (fun q => by simp [q] at hv) (fun q => by simp [q] at hv)).comp v
        ((hasDerivAt_id' v).const_mul e)).div_const e).congr_deriv (by field_simp)
  refine (moment_inv (F := fun x => 1 / rr a x) (p := p) (K := fun v => SS p * (2 / √π / √(dd p a)) * if e = 0 then v else arcsin (e * v) / e)
    (k := fun t => SS p * (2 / √π / √(dd (S.bump p c (t ^ 2)) a))) h2 hc (by fun_prop) (fun x => one_div_nonneg.2 (rr_nonneg _ _)) ?_
    (fun t => ((h.bump hc (sq_nonneg t)).j0 ha).congr (by simp) (by rw [h.ss_bump hc]; ring)) (by split_ifs <;> fun_prop) fun t => ?_).congr (by simp) ?_
  --> ⊢ Integrable (fun x => 1 / rr c x * (1 / rr a x * GG p x)) volume
  · have q (x : X) : QF (fun a => p a / 2) x = QF p x / 2 := by simp only [QF, sum6]; /-> ⊢ p 0 / 2 * rr 0 x ^ 2 + p 1 / 2 * rr 1 x ^ 2 + p 2 / 2 * rr 2 x ^ 2 + p 3 / 2 * rr 3 x ^ 2 + p 4 / 2 * rr 4 x ^ 2 + p 5 / 2 * rr 5 x ^ 2 = (p 0 * rr 0 x ^ 2 + p 1 * rr 1 x ^ 2 + p 2 * rr 2 x ^ 2 + p 3 * rr 3 x ^ 2 + p 4 * rr 4 x ^ 2 + p 5 * rr 5 x ^ 2) / 2 -/ ring
    have g : Pos fun a => p a / 2 := fun x hx => by rw [q]; /-> x : X;  hx : x ≠ 0  ⊢ 0 < QF p x / 2 -/ exact half_pos (h x hx)
    refine ((g.dec.over a).mul (g.dec.over c)).congr (.of_forall fun x => ?_)
    --> x : X  ⊢ (fun x => GG (fun a => p a / 2) x / rr a x * (GG (fun a => p a / 2) x / rr c x)) x = … x
    simp only [GG, q, div_mul_div_comm, ← exp_add]; /-> ⊢ rexp (-(QF p x / 2) + -(QF p x / 2)) / (rr a x * rr c x) = 1 / rr c x * (1 / rr a x * rexp (-QF p x)) -/ ring_nf
  --> t : ℝ
  --> ⊢ HasDerivAt (fun v => SS p * (2 / √π / √(dd p a)) * if e = 0 then v else arcsin (e * v) / e) (SS p * (2 / √π / √(dd (S.bump p c (t ^ 2)) a))) (t / √(1 + t ^ 2 * dd p c))
  · have q : dd (S.bump p c (t ^ 2)) a = dd p a * (1 - (e * (t / √(1 + t ^ 2 * dd p c))) ^ 2) := by
      rw [h.dd_bump ha hc (sq_nonneg t), ← he, mul_pow, div_pow, div_pow, sq_sqrt h1.le, sq_sqrt (by positivity)]; /-> ⊢ dd p a - t ^ 2 * cov p a c ^ 2 / (1 + t ^ 2 * dd p c) = dd p a * (1 - cov p a c ^ 2 / dd p a * (t ^ 2 / (1 + t ^ 2 * dd p c))) -/ field_simp
    refine ((D _ (pos_of_mul_pos_right (q ▸ (h.bump hc (sq_nonneg t)).dpos ha) h1.le)).const_mul _).congr_deriv ?_
    --> ⊢ SS p * (2 / √π / √(dd p a)) * (1 / √(1 - (e * (t / √(1 + t ^ 2 * dd p c))) ^ 2)) = SS p * …
    rw [q, sqrt_mul h1.le]; /-> ⊢ … = SS p * (2 / √π / (√(dd p a) * √(1 - (e * (t / √(1 + t ^ 2 * dd p c))) ^ 2))) -/ ring
  --> ⊢ 2 / √π * ((SS p * (2 / √π / √(dd p a)) * if e = 0 then 1 / √(dd p c) else arcsin (e * (1 / √(dd p c))) / e) - SS p * (2 / √π / √(dd p a)) * if e = 0 then 0 else arcsin (e * 0) / e) = … * …
  · rw [he, asinc]
    --> ⊢ … = … * if e / √(dd p c) = 0 then 1 else arcsin (e / √(dd p c)) / (e / √(dd p c))
    by_cases z : e = 0
    --> z : e = 0
    · simp [z]; /-> ⊢ 2 / √π * (SS p * (2 / √π / √(dd p a)) * (√(dd p c))⁻¹) = SS p * (2 / √π / √(dd p a)) * (2 / √π / √(dd p c)) -/ ring
    --> z : ¬e = 0
    · simp [z, (sqrt_pos.2 h2).ne']; /-> ⊢ 2 / √π * (SS p * (2 / √π / √(dd p a)) * (arcsin (e * (√(dd p c))⁻¹) / e)) = … * (arcsin (e / √(dd p c)) / (e / √(dd p c))) -/ field_simp

/-- A dressed Gaussian. -/
def DG (p : ℕ → ℝ) (t : ℝ) (b z : ℕ → ℝ) (x : X) : ℝ := (t - QF b x + ∑ a ∈ range 6, z a / rr a x) * GG p x
def mean (p : ℕ → ℝ) (t : ℝ) (b : ℕ → ℝ) : ℝ := t - 3 / 2 * ∑ c ∈ range 6, b c * dd p c
def bet (p b : ℕ → ℝ) (a : ℕ) : ℝ := ∑ c ∈ range 6, b c * cov p a c ^ 2
def half (p : ℕ → ℝ) (t : ℝ) (b z : ℕ → ℝ) : ℝ := ∑ a ∈ range 6, z a * (2 / √π / √(dd p a)) * (mean p t b + bet p b a / dd p a / 2)
def ker (p : ℕ → ℝ) (t : ℝ) (b z : ℕ → ℝ) (t' : ℝ) (b' z' : ℕ → ℝ) : ℝ :=
  SS p * (mean p t b * mean p t' b' + 3 / 2 * ∑ a ∈ range 6, b a * bet p b' a + half p t b z' + half p t' b' z
    + ∑ a ∈ range 6, ∑ c ∈ range 6, z a * z' c * ((2 / √π / √(dd p a)) * (2 / √π / √(dd p c)) * asinc (cov p a c / √(dd p a) / √(dd p c))))

lemma Pos.l2 (h : Pos p) (t : ℝ) (b z : ℕ → ℝ) : L2 (DG p t b z) :=
  (((h.dec.smul t).sub ((Tame.sum (n := 6) fun a _ => (Tame.const (b a)).mul ((tame_rr a).pow 2)).dec h.dec)).l2.add
    (L2.sum (n := 6) fun a _ => (h.dec.over a).smul (z a))).of_eq fun x => by simp only [DG, QF, sum6]; ring

set_option maxHeartbeats 1000000 in
lemma ip_dg {p p' : ℕ → ℝ} (g : Pos p) (g' : Pos p') (t t' : ℝ) (b z b' z' : ℕ → ℝ) :
    ip (DG p t b z) (DG p' t' b' z') = ker (fun a => p a + p' a) t b z t' b' z' := by
  have q (x : X) : QF (fun a => p a + p' a) x = QF p x + QF p' x := by simp only [QF, add_mul, sum_add_distrib]
  have h : Pos fun a => p a + p' a := fun x hx => q x ▸ add_pos (g x hx) (g' x hx)
  have e (x : X) : GG (fun a => p a + p' a) x = GG p x * GG p' x := by simp only [GG, q, neg_add, exp_add]
  generalize (fun a => p a + p' a) = P at *
  --> P : ℕ → ℝ;  q : ∀ (x : X), QF P x = QF p x + QF p' x;  h : Pos P
  --> e : ∀ (x : X), GG P x = GG p x * GG p' x  ⊢ ip (DG p t b z) (DG p' t' b' z') = ker P t b z t' b' z'
  have I1 (b : ℕ → ℝ) : HI volume (fun x => QF b x * GG P x) (SS P * (3 / 2 * ∑ c ∈ range 6, b c * dd P c)) :=
    (HI.sum _ fun a ha => (h.i1 (mem_range.1 ha)).smul (b a)).congr (.of_forall fun x => by simp only [QF, sum6]; ring) (by simp only [sum6]; /-> ⊢ b 0 * (SS P * (3 / 2 * dd P 0)) + b 1 * (SS P * (3 / 2 * dd P 1)) + b 2 * (SS P * (3 / 2 * dd P 2)) + b 3 * (SS P * (3 / 2 * dd P 3)) + b 4 * (SS P * (3 / 2 * dd P 4)) + b 5 * (SS P * (3 / 2 * dd P 5)) = SS P * (3 / 2 * (b 0 * dd P 0 + b 1 * dd P 1 + b 2 * dd P 2 + b 3 * dd P 3 + b 4 * dd P 4 + b 5 * dd P 5)) -/ ring)
  have D (u v : ℕ → ℝ) {F G : ℕ → X → ℝ} {V : ℕ → ℕ → ℝ} (k : ∀ {a c}, a < 6 → c < 6 → HI volume (fun x => G c x * (F a x * GG P x)) (V a c)) :
      HI volume (fun x => (∑ a ∈ range 6, u a * F a x) * (∑ a ∈ range 6, v a * G a x) * GG P x) (∑ a ∈ range 6, ∑ c ∈ range 6, u a * v c * V a c) :=
    (HI.sum _ fun a ha => HI.sum _ fun c hc => (k (mem_range.1 ha) (mem_range.1 hc)).smul (u a * v c)).congr (.of_forall fun x => by
      --> u v : ℕ → ℝ;  F G : ℕ → X → ℝ;  V : ℕ → ℕ → ℝ
      --> k : ∀ {a c : ℕ}, a < 6 → c < 6 → HI volume (fun x => G c x * (F a x * GG P x)) (V a c);  x : X
      --> ⊢ ∑ i ∈ range 6, ∑ i_1 ∈ range 6, u i * v i_1 * (G i_1 x * (F i x * GG P x)) = ((∑ a ∈ range 6, u a * F a x) * ∑ a ∈ range 6, v a * G a x) * GG P x
      rw [sum_mul_sum]; simp only [sum_mul]; exact sum_congr rfl fun _ _ => sum_congr rfl fun _ _ => by ring) rfl
  have H (t : ℝ) (b z : ℕ → ℝ) : HI volume (fun x => (t - QF b x) * (∑ a ∈ range 6, z a / rr a x) * GG P x) (SS P * half P t b z) :=
    (((HI.sum _ fun a ha => (h.j0 (mem_range.1 ha)).smul (z a)).smul t).sub (D z b h.j1)).congr
      (.of_forall fun x => by simp only [QF, sum6]; ring) (by
        --> ⊢ t * ∑ i ∈ range 6, z i * (SS P * (2 / √π / √(dd P i))) - ∑ a ∈ range 6, ∑ c ∈ range 6, z a * b c * (SS P * (2 / √π / √(dd P a)) * (3 / 2 * dd P c - cov P a c ^ 2 / dd P a / 2)) = SS P * half P t b z
        rw [half, mul_sum, mul_sum, ← sum_sub_distrib]; /-> ⊢ ∑ x ∈ range 6, (t * (z x * (SS P * (2 / √π / √(dd P x)))) - ∑ c ∈ range 6, z x * b c * (SS P * (2 / √π / √(dd P x)) * (3 / 2 * dd P c - cov P x c ^ 2 / dd P x / 2))) = ∑ i ∈ range 6, SS P * (z i * (2 / √π / √(dd P i)) * (mean P t b + bet P b i / dd P i / 2)) -/ exact sum_congr rfl fun a _ => by simp only [mean, bet, sum6]; /-> a : ℕ;  x✝ : a ∈ range 6  ⊢ (long) -/ ring)
  refine ((((((((h.i0.smul (t * t')).sub ((I1 b).smul t')).sub ((I1 b').smul t)).add (D b b' h.i2)).add (H t b z')).add (H t' b' z)).add (D z z' h.j2)).congr
    (.of_forall fun x => ?_) ?_).2
  --> x : X
  --> ⊢ t * t' * GG P x - t' * (QF b x * GG P x) - t * (QF b' x * GG P x) + ((∑ a ∈ range 6, b a * rr a x ^ 2) * ∑ a ∈ range 6, b' a * rr a x ^ 2) * GG P x + ((t - QF b x) * ∑ a ∈ range 6, z' a / rr a x) * GG P x + ((t' - QF b' x) * ∑ a ∈ range 6, z a / rr a x) * GG P x + ((∑ a ∈ range 6, z a * (1 / rr a x)) * ∑ a ∈ range 6, z' a * (1 / rr a x)) * GG P x = DG p t b z x * DG p' t' b' z' x
  · simp only [e, DG, QF, mul_one_div]; ring
  · simp only [ker, mean, bet, sum6]; ring

lemma mult_xa (a : ℕ) (j : Fin 3) : Mult fun x => xa a x j := by
  refine ⟨?_, fun x _ => ContDiff.contDiffAt (by fun_prop), fun k i => ⟨_, hd_xa a j, .const _⟩⟩
  --> ⊢ Tame fun x => (xa a x).ofLp j
  convert (tame_nn a j).mul (tame_rr a) using 2 with x
  --> x : X  ⊢ (xa a x).ofLp j = nn a j x * rr a x
  by_cases h : xa a x = 0 <;> simp [nn, rr, h]
def lin (p : ℕ → ℝ) (k : ℕ) (i : Fin 3) (x : X) : ℝ := ∑ a ∈ range 6, -2 * p a * w a k * xa a x i
lemma mult_lin (k : ℕ) (i : Fin 3) : Mult (lin p k i) := .sum fun a _ => (Mult.const _).mul (mult_xa a i)
lemma hd_gg (k : ℕ) (i : Fin 3) : HD k i (GG p) fun x => lin p k i x * GG p x :=
  ((HD.sum (n := 6) fun a _ => ((hd_rr a).comp fun x _ => hasDerivAt_pow 2 (rr a x)).smul (p a)).comp
    fun x _ => (hasDerivAt_neg' (QF p x)).exp).to fun x o => by
      --> ⊢ rexp (-QF p x) * -1 * ∑ j ∈ range 6, p j * (↑2 * rr j x ^ (2 - 1) * (w j k * nn j i x)) = lin p k i x * GG p x
      simp only [lin, GG, mul_sum, sum_mul, nn]
      --> ⊢ ∑ i_1 ∈ range 6, rexp (-QF p x) * -1 * (p i_1 * (↑2 * rr i_1 x ^ (2 - 1) * (w i_1 k * ((xa i_1 x).ofLp i / rr i_1 x)))) = ∑ i_1 ∈ range 6, -2 * p i_1 * w i_1 k * (xa i_1 x).ofLp i * rexp (-QF p x)
      exact sum_congr rfl fun a _ => by have := o.pos a; norm_num; /-> a : ℕ;  x✝ : a ∈ range 6;  this : 0 < rr a x  ⊢ rexp (-QF p x) * (p a * (2 * rr a x * (w a k * ((xa a x).ofLp i / rr a x)))) = 2 * p a * w a k * (xa a x).ofLp i * rexp (-QF p x) -/ field_simp
lemma Pos.nice (h : Pos p) : Nice (GG p) :=
  ⟨h.dec, fun _ _ => gg_smooth.contDiffAt, fun k i => ⟨_, hd_gg k i, (mult_lin k i).tame.dec h.dec⟩⟩
def kt (p : ℕ → ℝ) (k : ℕ) : ℝ := 6 * AA p k k
def kb (p : ℕ → ℝ) (k c : ℕ) : ℝ := ∑ a ∈ range 6, ∑ b ∈ range 6, 4 * p a * w a k * p b * w b k * gam a b c
lemma Pos.kin (h : Pos p) {F : X → ℝ} (f : Nice F) (k : ℕ) :
    HI volume (fun x => (kt p k - QF (kb p k) x) * GG p x * F x) (kin k (GG p) F) := by
  have n (i : Fin 3) := (mult_lin (p := p) k i).nice h.nice
  --> n : ∀ (i : Fin 3), Nice fun x => lin p k i x * GG p x
  refine ((h.nice.hkin f k).sub (HI.sum univ fun i _ => (((n i).hd k i).mul (f.hd k i)).ibp ((n i).dec.mul f.dec).int
    ((((n i).dd k i).mul f.dec).add ((n i).dec.mul (f.dd k i))).int)).congr (ae_om fun x o => ?_) (by simp)
  --> x : X;  o : Om x
  --> ⊢ ∑ i, pd k i (GG p) x * pd k i F x - ∑ i, (pd k i (fun x => lin p k i x * GG p x) x * F x + lin p k i x * GG p x * pd k i F x) = …
  have d (i : Fin 3) : HD k i (lin p k i) fun _ => -kt p k / 3 :=
    (HD.sum fun a _ => (hd_xa a i).smul _).to fun _ _ => by simp only [kt, AA, sum6, ee_apply, if_true]; /-> i : Fin 3;  x✝ : Om x✝¹  ⊢ -2 * p 0 * w 0 k * (w 0 k * 1) + -2 * p 1 * w 1 k * (w 1 k * 1) + -2 * p 2 * w 2 k * (w 2 k * 1) + -2 * p 3 * w 3 k * (w 3 k * 1) + -2 * p 4 * w 4 k * (w 4 k * 1) + -2 * p 5 * w 5 k * (w 5 k * 1) = -(6 * (p 0 * w 0 k * w 0 k + p 1 * w 1 k * w 1 k + p 2 * w 2 k * w 2 k + p 3 * w 3 k * w 3 k + p 4 * w 4 k * w 4 k + p 5 * w 5 k * w 5 k)) / 3 -/ ring
  --> d : ∀ (i : Fin 3), HD k i (lin p k i) fun x => -kt p k / 3
  have e : QF (kb p k) x = ∑ i, lin p k i x * lin p k i x := by
    simp only [lin, sum_mul_sum]
    --> ⊢ QF (kb p k) x = ∑ x_1, ∑ i ∈ range 6, ∑ j ∈ range 6, -2 * p i * w i k * (xa i x).ofLp x_1 * (-2 * p j * w j k * (xa j x).ofLp x_1)
    simp only [QF, kb, sum_mul]
    --> ⊢ ∑ a ∈ range 6, ∑ x_1 ∈ range 6, ∑ i ∈ range 6, 4 * p x_1 * w x_1 k * p i * w i k * gam x_1 i a * rr a x ^ 2 = …
    rw [sum_comm, sum_comm (s := univ)]; refine sum_congr rfl fun a ha => ?_
    --> a : ℕ;  ha : a ∈ range 6
    --> ⊢ ∑ x_1 ∈ range 6, ∑ i ∈ range 6, 4 * p a * w a k * p i * w i k * gam a i x_1 * rr x_1 x ^ 2 = ∑ x_1, ∑ j ∈ range 6, -2 * p a * w a k * (xa a x).ofLp x_1 * …
    rw [sum_comm, sum_comm (s := univ)]; refine sum_congr rfl fun b hb => ?_
    --> b : ℕ;  hb : b ∈ range 6
    --> ⊢ ∑ x_1 ∈ range 6, 4 * p a * w a k * p b * w b k * gam a b x_1 * rr x_1 x ^ 2 = ∑ x_1, … * (-2 * p b * w b k * (xa b x).ofLp x_1)
    simp only [mul_assoc _ (gam _ _ _)]
    --> ⊢ ∑ x_1 ∈ range 6, 4 * p a * w a k * p b * w b k * (gam a b x_1 * rr x_1 x ^ 2) = …
    rw [← mul_sum, ← dot_gam (mem_range.1 ha) (mem_range.1 hb), mul_sum]
    --> ⊢ ∑ i, 4 * p a * w a k * p b * w b k * ((xa a x).ofLp i * (xa b x).ofLp i) = …
    exact sum_congr rfl fun _ _ => by ring
  simp only [((d _).mul (hd_gg k _)).pd o, (hd_gg k _).pd o, e, Fin.sum_univ_three]; ring
end Gauss

/-! ## The projection on the two ground states, and the abstract form of the bound -/
def d3 (i : Fin 3) (f : Space → ℝ) (v : Space) : ℝ := fderiv ℝ f v (ee i)
structure Sm (f : Space → ℝ) : Prop where
  c1 : ContDiff ℝ 1 f
  dec : Dec f
  dd : ∀ i, Dec (d3 i f)
def DD (f g : Space → ℝ) : ℝ := ∑ i, ip (d3 i f) (d3 i g)
def ten (A : Y → ℝ) (f : Space → ℝ) (x : X) : ℝ := A x.1 * f x.2
def Wt (A : Y → ℝ) (f : Space → ℝ) (x : X) : ℝ := WW x * ten A f x
def NN (m : ℝ) : ℝ := 64 * π ^ 2 / m ^ 3
def Radial (f : Space → ℝ) : Prop := ∀ v, f v = f (‖v‖ • ee 0)
def lc {α : Type*} (k : ℕ) (y : ℕ → ℝ) (f : ℕ → α → ℝ) (x : α) : ℝ := ∑ a ∈ range k, y a * f a x

section Proj
variable {f g : Space → ℝ} {A B : Y → ℝ} {m : ℝ} {F G : X → ℝ}
lemma nn_pos (m0 : 0 < m) : 0 < NN m := by unfold NN; /-> ⊢ 0 < 64 * π ^ 2 / m ^ 3 -/ positivity
lemma dd_nonneg (f : Space → ℝ) : 0 ≤ DD f f := sum_nonneg fun _ _ => by rw [ip_self]; /-> ⊢ 0 ≤ n2 (d3 x✝¹ f) -/ exact n2_nonneg _
lemma dd_comm (f g : Space → ℝ) : DD f g = DD g f := sum_congr rfl fun _ _ => ip_comm _ _
lemma Sm.has (h : Sm f) (v : Space) : HasFDerivAt f (fderiv ℝ f v) v := (h.c1.differentiable (by simp) v).hasFDerivAt
lemma Sm.add (h : Sm f) (k : Sm g) : Sm fun v => f v + g v :=
  ⟨h.c1.add k.c1, h.dec.add k.dec, fun i => ((h.dd i).add (k.dd i)).congr (.of_forall fun v => by
    --> ⊢ d3 i f v + d3 i g v = d3 i (fun v => f v + g v) v
    simp only [d3]; rw [((h.has v).fun_add (k.has v)).fderiv]; /-> ⊢ (fderiv ℝ f v) (ee i) + (fderiv ℝ g v) (ee i) = (fderiv ℝ f v + fderiv ℝ g v) (ee i) -/ rfl)⟩
lemma Sm.smul (h : Sm f) (c : ℝ) : Sm fun v => c * f v :=
  ⟨contDiff_const.mul h.c1, h.dec.smul c, fun i => ((h.dd i).smul c).congr (.of_forall fun v => by
    --> ⊢ c * d3 i f v = d3 i (fun v => c * f v) v
    simp only [d3]; rw [((h.has v).const_mul c).fderiv]; /-> ⊢ c * (fderiv ℝ f v) (ee i) = (c • fderiv ℝ f v) (ee i) -/ rfl)⟩
lemma Sm.lc {k : ℕ} {f : ℕ → Space → ℝ} (h : ∀ a, Sm (f a)) (y : ℕ → ℝ) : Sm (lc k y f) :=
  sum_closed Sm ⟨contDiff_const, .zero, fun i => Dec.zero.congr (by simp [d3])⟩ (fun _ _ => .add) fun a _ => (h a).smul (y a)

lemma radial_int (F : ℝ → ℝ) : ∫ v : Space, F ‖v‖ = 4 * π * ∫ r in Set.Ioi (0 : ℝ), r ^ 2 * F r := by
  rw [integral_fun_norm_addHaar, Measure.real, EuclideanSpace.volume_ball_fin_three]
  simp [ENNReal.toReal_ofReal (show 0 ≤ π * 4 / 3 by positivity)]; ring
lemma int_exp {b : ℝ} (h : 0 < b) : ∫ v : Space, exp (-b * ‖v‖) = 8 * π / b ^ 3 := by
  have := integral_rpow_mul_exp_neg_mul_Ioi (a := 3) (by norm_num) h
  --> this : ∫ (t : ℝ) in Set.Ioi 0, t ^ (3 - 1) * rexp (-(b * t)) = (1 / b) ^ 3 * Gamma 3
  norm_num at this
  --> this : ∫ (t : ℝ) in Set.Ioi 0, t ^ 2 * rexp (-(b * t)) = (b ^ 3)⁻¹ * 2
  rw [radial_int fun r => exp (-b * r)]; simp only [neg_mul]; rw [this]; /-> ⊢ 4 * π * ((b ^ 3)⁻¹ * 2) = 8 * π / b ^ 3 -/ ring
lemma int_exp2 {a b : ℝ} (ha : 0 < a) (hb : 0 < b) (e : ∀ y, A y = exp (-a * ‖y.1‖) * exp (-b * ‖y.2‖)) : ∫ y, A y = NN b / a ^ 3 := by
  simp only [e]
  --> ⊢ ∫ (y : Y), rexp (-a * ‖y.1‖) * rexp (-b * ‖y.2‖) = NN b / a ^ 3
  refine (integral_prod_mul (fun v : Space => exp (-a * ‖v‖)) fun v : Space => exp (-b * ‖v‖)).trans ?_
  --> ⊢ (∫ (x : Space), rexp (-a * ‖x‖) ∂volume) * ∫ (y : Space), rexp (-b * ‖y‖) ∂volume = NN b / a ^ 3
  rw [int_exp ha, int_exp hb, NN]; /-> ⊢ 8 * π / a ^ 3 * (8 * π / b ^ 3) = 64 * π ^ 2 / b ^ 3 / a ^ 3 -/ ring
lemma ip_ph {a b : ℝ} (ha : 0 < a) (hb : 0 < b) : ip (Ph a) (Ph b) = NN ((a + b) / 2) :=
  (int_exp2 (b := (a + b) / 2) one_pos (by positivity) fun y => by simp only [Ph, ← exp_add]; ring_nf).trans (by simp)
lemma n2_ph (m0 : 0 < m) : n2 (Ph m) = NN m := by rw [← ip_self, ip_ph m0 m0, add_self_div_two]
lemma ph_anti {a b : ℝ} (h : a ≤ b) (y : Y) : Ph b y ≤ Ph a y := by unfold Ph; /-> ⊢ rexp (-(1 / 2) * ‖y.1‖) * rexp (-(b / 2) * ‖y.2‖) ≤ rexp (-(1 / 2) * ‖y.1‖) * rexp (-(a / 2) * ‖y.2‖) -/ gcongr
lemma ip_ten (A B : Y → ℝ) (f g : Space → ℝ) : ip (ten A f) (ten B g) = ip A B * ip f g := by
  simp only [ip, ten, mul_mul_mul_comm (A _)]
  --> ⊢ ∫ (x : X), A x.1 * B x.1 * (f x.2 * g x.2) = (∫ (x : Y), A x * B x) * ∫ (x : Space), f x * g x
  exact integral_prod_mul (fun y => A y * B y) fun v => f v * g v
lemma n2_ten (A : Y → ℝ) (f : Space → ℝ) : n2 (ten A f) = n2 A * n2 f := by simp only [← ip_self, ip_ten]
lemma Dec.ten (a : Dec A) (h : Dec f) : Dec (ten A f) := a.prod h
lemma Dec.wt (a : Dec A) (h : Dec f) : L2 (Wt A f) := (a.ten h).ww
lemma hd_ten (A : Y → ℝ) (h : Sm f) (i : Fin 3) : HD 2 i (ten A f) (ten A (d3 i f)) := fun x _ => by
  --> ⊢ HasDerivAt (fun t => ten A f (x + t • dir 2 i)) (ten A (d3 i f) x) 0
  simpa [ten, dir, d3, Prod.mk_zero_zero] using HasDerivAt.const_mul (A x.1) ((h.has x.2).hasLineDerivAt (ee i))
lemma hd_ten_ph (m : ℝ) (f : Space → ℝ) {k : ℕ} (hk : k < 2) (i : Fin 3) : HD k i (ten (Ph m) f) fun x => -be m k * nn k i x * ten (Ph m) f x :=
  ((hd_ph m k i).mul (G := fun x => f x.2) (G' := fun _ => 0) fun x _ => by
    --> ⊢ HasDerivAt (fun t => (fun x => f x.2) (x + t • dir k i)) ((fun x => 0) x) 0
    interval_cases k <;> simpa [dir] using hasDerivAt_const _ _).to fun x _ => by rw [ten]; /-> ⊢ -be m k * nn k i x * Ph m x.1 * f x.2 + Ph m x.1 * 0 = -be m k * nn k i x * (Ph m x.1 * f x.2) -/ ring
lemma Sm.nice (h : Sm f) (m0 : 0 < m) : Nice (ten (Ph m) f) := by
  have d := (dec_ph m0).ten h.dec
  --> d : Dec (ten (Ph m) f)
  refine ⟨d, fun x o => (ph_smooth m o).mul (h.c1.comp contDiff_snd).contDiffAt, fun k i => ?_⟩
  --> k : ℕ;  i : Fin 3  ⊢ ∃ F', HD k i (ten (Ph m) f) F' ∧ Dec F'
  rcases lt_or_ge k 2 with hk | hk
  --> hk : k < 2
  · exact ⟨_, hd_ten_ph m f hk i, ((Tame.const _).mul (tame_nn _ _)).dec d⟩
  --> hk : 2 ≤ k
  · obtain ⟨k, rfl⟩ := Nat.exists_eq_add_of_le' hk
    --> hk : 2 ≤ k + 2  ⊢ ∃ F', HD (k + 2) i (ten (Ph m) f) F' ∧ Dec F'
    exact ⟨_, hd_ten _ h i, (dec_ph m0).ten (h.dd i)⟩
lemma kin_ten (A : Y → ℝ) (h : Sm f) (G : X → ℝ) : kin 2 (ten A f) G = ∑ i, ip (ten A (d3 i f)) (pd 2 i G) :=
  sum_congr rfl fun i _ => integral_congr_ae (ae_om fun x o => by simp only [(hd_ten A h i).pd o])
lemma kin_ten_ten (m0 : 0 < m) (h : Sm f) (k : Sm g) : kin 2 (ten (Ph m) f) (ten (Ph m) g) = NN m * DD f g := by
  rw [kin_ten _ h, DD, mul_sum]
  --> ⊢ ∑ i, ip (ten (Ph m) (d3 i f)) (pd 2 i (ten (Ph m) g)) = ∑ i, NN m * ip (d3 i f) (d3 i g)
  refine sum_congr rfl fun i _ => ?_
  --> i : Fin 3;  x✝ : i ∈ univ
  --> ⊢ ip (ten (Ph m) (d3 i f)) (pd 2 i (ten (Ph m) g)) = NN m * ip (d3 i f) (d3 i g)
  rw [← n2_ph m0, ← ip_self, ← ip_ten]
  --> ⊢ ip (ten (Ph m) (d3 i f)) (pd 2 i (ten (Ph m) g)) = ip (ten (Ph m) (d3 i f)) (ten (Ph m) (d3 i g))
  exact integral_congr_ae (ae_om fun x o => by simp only [(hd_ten _ k i).pd o])
lemma qq_ten (m0 : 0 < m) (h : Sm f) (n : Nice G) : qq m (ten (Ph m) f) G = cc m * kin 2 (ten (Ph m) f) G + ip (Wt (Ph m) f) G := by
  have z {k : ℕ} (hk : k < 2) := (hyd (h.nice m0) n hk (be m k)).eq (G := fun _ => 0) (v := 0) ⟨by simp, by simp⟩
    (ae_om fun x o => by simp [(hd_ten_ph m f hk _).pd o])
  --> z : ∀ {k : ℕ}, k < 2 → kin k (ten (Ph m) f) G - 2 * be m k * cou k (ten (Ph m) f) G + be m k ^ 2 * ip (ten (Ph m) f) G = 0
  have z0 := z two_pos; have z1 := z one_lt_two
  --> z0 : kin 0 (ten (Ph m) f) G - 2 * be m 0 * cou 0 (ten (Ph m) f) G + be m 0 ^ 2 * ip (ten (Ph m) f) G = 0
  --> z1 : kin 1 (ten (Ph m) f) G - 2 * be m 1 * cou 1 (ten (Ph m) f) G + be m 1 ^ 2 * ip (ten (Ph m) f) G = 0
  simp only [be, if_true, one_ne_zero, if_false] at z0 z1
  --> z0 : kin 0 (ten (Ph m) f) G - 2 * (1 / 2) * cou 0 (ten (Ph m) f) G + (1 / 2) ^ 2 * ip (ten (Ph m) f) G = 0
  --> z1 : kin 1 (ten (Ph m) f) G - 2 * (m / 2) * cou 1 (ten (Ph m) f) G + (m / 2) ^ 2 * ip (ten (Ph m) f) G = 0
  rw [qq, pot_eq (h.nice m0) n]; unfold Wt
  --> ⊢ kin 0 (ten (Ph m) f) G + 1 / m * kin 1 (ten (Ph m) f) G + cc m * kin 2 (ten (Ph m) f) G + (ip (fun x => WW x * ten (Ph m) f x) G - cou 0 (ten (Ph m) f) G - cou 1 (ten (Ph m) f) G) + (1 + m) / 4 * ip (ten (Ph m) f) G = cc m * kin 2 (ten (Ph m) f) G + ip (fun x => WW x * ten (Ph m) f x) G
  linear_combination (norm := (field_simp; ring)) z0 + z1 / m
lemma wt_ten (m0 : 0 < m) (h : Dec f) (k : Dec g) : ip (Wt (Ph m) f) (ten (Ph m) g) = 0 := by
  have I := ((dec_ph m0).wt h).hi ((dec_ph m0).ten k).l2
  --> I : HI volume (fun x => Wt (Ph m) f x * ten (Ph m) g x) (ip (Wt (Ph m) f) (ten (Ph m) g))
  have := (I.iso2 (.refl ℝ _) (.neg ℝ) (.refl ℝ _)).eq (I.smul (-1)) (.of_forall fun x => by simp [Wt, ten, Ph, WW, rr, xa, w]; /-> x : X  ⊢ (long) -/ ring)
  --> this : ip (Wt (Ph m) f) (ten (Ph m) g) = -1 * ip (Wt (Ph m) f) (ten (Ph m) g)
  linarith

lemma hardy4 {k : ℕ} {F' : Fin 3 → X → ℝ} (d : Dec F) (h : ∀ i, HD k i F (F' i)) (d' : ∀ i, Dec (F' i)) {c : ℝ} (c0 : 0 ≤ c) (hw : ∀ a, w (a + 2) k ^ 2 = c)
    (l : L2 G) (b : ∀ x, Om x → |G x| ≤ (1 / rr 2 x + 1 / rr 3 x + 1 / rr 4 x + 1 / rr 5 x) * |F x|) : c * n2 G ≤ 64 * ∑ i, n2 (F' i) := by
  have H (a : ℕ) := hardy d h d' (a + 2)
  --> H : ∀ (a : ℕ), (w (a + 2) k ^ 2 * n2 fun x => F x / rr (a + 2) x) ≤ 4 * ∑ i, n2 (F' i)
  simp only [hw] at H
  --> H : ∀ (a : ℕ), (c * n2 fun x => F x / rr (a + 2) x) ≤ 4 * ∑ i, n2 (F' i)
  have := l.hn.le (((((d.over 2).hn.add (d.over 3).hn).add (d.over 4).hn).add (d.over 5).hn).smul 4) (ae_om fun x o => by
    --> x : X;  o : Om x
    --> ⊢ G x ^ 2 ≤ 4 * ((F x / rr 2 x) ^ 2 + (F x / rr 3 x) ^ 2 + (F x / rr 4 x) ^ 2 + (F x / rr 5 x) ^ 2)
    have q (a b c d : ℝ) : (a + b + c + d) ^ 2 ≤ 4 * (a ^ 2 + b ^ 2 + c ^ 2 + d ^ 2) := by
      linarith [sq_nonneg (a - b), sq_nonneg (c - d), sq_nonneg (a + b - c - d)]
    refine le_trans ?_ (q _ _ _ _)
    --> ⊢ G x ^ 2 ≤ (F x / rr 2 x + F x / rr 3 x + F x / rr 4 x + F x / rr 5 x) ^ 2
    rw [← sq_abs (G x)]
    --> ⊢ |G x| ^ 2 ≤ (F x / rr 2 x + F x / rr 3 x + F x / rr 4 x + F x / rr 5 x) ^ 2
    exact (pow_le_pow_left₀ (abs_nonneg _) (b x o) 2).trans_eq (by rw [mul_pow, sq_abs]; /-> ⊢ (1 / rr 2 x + 1 / rr 3 x + 1 / rr 4 x + 1 / rr 5 x) ^ 2 * F x ^ 2 = … -/ ring))
  --> this : n2 G ≤ 4 * ((((n2 fun x => F x / rr 2 x) + n2 fun x => F x / rr 3 x) + n2 fun x => F x / rr 4 x) + n2 fun x => F x / rr 5 x)
  linarith [mul_le_mul_of_nonneg_left this c0, H 0, H 1, H 2, H 3]
lemma abs_ww (u : ℝ) {x : X} (o : Om x) : |WW x * u| ≤ (1 / rr 2 x + 1 / rr 3 x + 1 / rr 4 x + 1 / rr 5 x) * |u| := by
  have p (a : ℕ) := one_div_pos.2 (o.pos a)
  --> p : ∀ (a : ℕ), 0 < 1 / rr a x
  rw [abs_mul, WW]; gcongr
  --> ⊢ |1 / rr 2 x - 1 / rr 3 x - 1 / rr 4 x + 1 / rr 5 x| ≤ 1 / rr 2 x + 1 / rr 3 x + 1 / rr 4 x + 1 / rr 5 x
  exact abs_le.2 ⟨by linarith [p 2, p 5], by linarith [p 3, p 4]⟩
lemma hardy_rho (a : Dec A) (h : Sm f) (l : L2 G) (b : ∀ x, Om x → |G x| ≤ (1 / rr 2 x + 1 / rr 3 x + 1 / rr 4 x + 1 / rr 5 x) * |ten A f x|) :
    n2 G ≤ 64 * n2 A * DD f f := by
  simpa only [one_mul, n2_ten, ← mul_sum, DD, ip_self, mul_assoc] using
    hardy4 (a.ten h.dec) (hd_ten A h) (fun i => a.ten (h.dd i)) zero_le_one (by simp [w]) l b
lemma hardy_wt (a : Dec A) (h : Sm f) : n2 (Wt A f) ≤ 64 * n2 A * DD f f := hardy_rho a h (a.wt h.dec) fun _ o => abs_ww _ o
lemma hardy_light (m0 : 0 < m) (h : Dec f) : n2 (Wt (Ph m) f) ≤ 64 * m ^ 2 * NN m * n2 f := by
  have d := (dec_ph m0).ten h
  --> d : Dec (ten (Ph m) f)
  have d' (i : Fin 3) := ((Tame.const (-be m 1)).mul (tame_nn 1 i)).dec d
  --> d' : ∀ (i : Fin 3), Dec fun x => -be m 1 * nn 1 i x * ten (Ph m) f x
  have H := hardy4 (c := 1 / 4) d (hd_ten_ph m f one_lt_two) d' (by norm_num) (fun a => by simp [w]; norm_num) ((dec_ph m0).wt h) fun _ o => abs_ww _ o
  --> H : 1 / 4 * n2 (Wt (Ph m) f) ≤ 64 * ∑ i, n2 fun x => -be m 1 * nn 1 i x * ten (Ph m) f x
  rw [(HI.sum univ fun i _ => (d' i).l2.hn).eq (d.l2.hn.smul (m ^ 2 / 4)) (ae_om fun x o => by
    --> x : X;  o : Om x  ⊢ ∑ i, (-be m 1 * nn 1 i x * ten (Ph m) f x) ^ 2 = m ^ 2 / 4 * ten (Ph m) f x ^ 2
    simp only [mul_pow, ← sum_mul, ← mul_sum, o.nn 1, be, one_ne_zero, if_true, if_false]; ring), n2_ten, n2_ph m0] at H
  --> H : 1 / 4 * n2 (Wt (Ph m) f) ≤ 64 * (m ^ 2 / 4 * (NN m * n2 f))
  linarith

lemma Dec.all {E : Type*} [NormedAddCommGroup E] [MeasureSpace E] [(volume : Measure E).IsOpenPosMeasure] {F : E → ℝ} (h : Dec F) (c : Continuous F) :
    ∃ C ε : ℝ, 0 < ε ∧ ∀ x, |F x| ≤ C * exp (-ε * ‖x‖) := by
  obtain ⟨-, C, ε, hε, b⟩ := h
  --> C ε : ℝ;  hε : 0 < ε;  b : ∀ᵐ (x : E), |F x| ≤ C * rexp (-ε * ‖x‖)
  exact ⟨C, ε, hε, fun x => (isClosed_le (by fun_prop) (by fun_prop)).closure_subset (Measure.dense_of_ae b x)⟩

lemma project (m0 : 0 < m) {u : X → ℝ} (s : ContDiff ℝ 1 u) (n : Nice u) : ∃ f, Sm f ∧ (∀ v, HI volume (fun y => Ph m y * u (y, v)) (f v)) ∧
    ∀ i v, HI volume (fun y => Ph m y * fderiv ℝ u (y, v) (dir 2 i)) (d3 i f v) := by
  have cu := s.continuous
  --> cu : Continuous u
  have cL := s.continuous_fderiv (by simp)
  --> cL : Continuous (fderiv ℝ u)
  have ab {F : X → ℝ} (h : Dec F) : Dec fun x => |F x| := ⟨h.1.norm, by simpa only [abs_abs] using h.2⟩
  have di (i : Fin 3) := ab ((n.dd 2 i).congr (ae_om fun x o => (hd_fderiv s 2 i).pd o))
  --> di : ∀ (i : Fin 3), Dec fun x => |(fderiv ℝ u x) (dir 2 i)|
  obtain ⟨C, ε, hε, b⟩ := ((ab n.dec).add (((di 0).add (di 1)).add (di 2))).all (by fun_prop)
  --> C ε : ℝ;  hε : 0 < ε
  --> b : ∀ (x : X), ||u x| + (|(fderiv ℝ u x) (dir 2 0)| + |(fderiv ℝ u x) (dir 2 1)| + |(fderiv ℝ u x) (dir 2 2)|)| ≤ C * rexp (-ε * ‖x‖)
  have b' (y : Y) (v : Space) : |u (y, v)| + ∑ i, |fderiv ℝ u (y, v) (dir 2 i)| ≤ |C| * exp (-ε * ‖v‖) := by
    rw [Fin.sum_univ_three]
    --> ⊢ |u (y, v)| + (|(fderiv ℝ u (y, v)) (dir 2 0)| + |(fderiv ℝ u (y, v)) (dir 2 1)| + |(fderiv ℝ u (y, v)) (dir 2 2)|) ≤ |C| * rexp (-ε * ‖v‖)
    refine (le_abs_self _).trans ((b (y, v)).trans (mul_le_mul (le_abs_self _) (exp_le_exp.2 ?_) (exp_pos _).le (abs_nonneg _)))
    --> ⊢ -ε * ‖(y, v)‖ ≤ -ε * ‖v‖
    nlinarith [norm_snd_le (y, v)]
  let D (v : Space) (y : Y) : Space →L[ℝ] ℝ := Ph m y • (fderiv ℝ u (y, v)).comp (.inr ℝ Y Space)
  have cD (v : Space) : Continuous fun y => D v y := by fun_prop
  have cD' (y : Y) : Continuous fun v => D v y := by fun_prop
  have b0 (v : Space) (y : Y) : ‖Ph m y * u (y, v)‖ ≤ Ph m y * |C| * exp (-ε * ‖v‖) := by
    rw [norm_mul, norm_of_nonneg (ph_pos m y).le, mul_assoc]
    --> ⊢ Ph m y * ‖u (y, v)‖ ≤ Ph m y * (|C| * rexp (-ε * ‖v‖))
    exact mul_le_mul_of_nonneg_left (le_trans (le_add_of_nonneg_right (by positivity)) (b' y v)) (ph_pos m y).le
  have b1 (v : Space) (y : Y) : ‖D v y‖ ≤ Ph m y * |C| * exp (-ε * ‖v‖) := by
    rw [norm_smul, norm_of_nonneg (ph_pos m y).le, mul_assoc]
    --> ⊢ Ph m y * ‖fderiv ℝ u (y, v) ∘SL ContinuousLinearMap.inr ℝ Y Space‖ ≤ Ph m y * (|C| * rexp (-ε * ‖v‖))
    refine mul_le_mul_of_nonneg_left (le_trans (le_add_of_nonneg_of_le (abs_nonneg _) ?_) (b' y v)) (ph_pos m y).le
    --> ⊢ ‖fderiv ℝ u (y, v) ∘SL ContinuousLinearMap.inr ℝ Y Space‖ ≤ ∑ i, |(fderiv ℝ u (y, v)) (dir 2 i)|
    refine (pow_le_pow_iff_left₀ (norm_nonneg _) (by positivity) two_ne_zero).1 (le_trans ?_ (sum_sq_le_sq_sum_of_nonneg fun _ _ => abs_nonneg _))
    --> ⊢ ‖fderiv ℝ u (y, v) ∘SL ContinuousLinearMap.inr ℝ Y Space‖ ^ 2 ≤ ∑ i, |(fderiv ℝ u (y, v)) (dir 2 i)| ^ 2
    rw [(EuclideanSpace.basisFun (Fin 3) ℝ).norm_dual]; /-> ⊢ ∑ i, (fderiv ℝ u (y, v) ∘SL ContinuousLinearMap.inr ℝ Y Space) ((EuclideanSpace.basisFun (Fin 3) ℝ) i) ^ 2 ≤ … -/ simp [dir, ee, Prod.mk_zero_zero]
  have b2 (v : Space) (y : Y) : ‖D v y‖ ≤ Ph m y * |C| :=
    (b1 v y).trans (mul_le_of_le_one_right (mul_nonneg (ph_pos m y).le (abs_nonneg _)) (exp_le_one_iff.2 (by nlinarith [norm_nonneg v])))
  have iB := (dec_ph m0).int.mul_const |C|
  --> iB : Integrable (fun x => Ph m x * |C|) volume
  have iD (v : Space) : Integrable (D v) := iB.mono' (cD v).aestronglyMeasurable (.of_forall (b2 v))
  have iu (v : Space) : Integrable fun y => Ph m y * u (y, v) := (iB.mul_const _).mono' (Continuous.aestronglyMeasurable (by fun_prop)) (.of_forall (b0 v))
  have d (v : Space) : HasFDerivAt (fun v => ∫ y, Ph m y * u (y, v)) (∫ y, D v y) v :=
    hasFDerivAt_integral_of_dominated_of_fderiv_le (F := fun v y => Ph m y * u (y, v)) (F' := D) univ_mem (.of_forall fun v => (iu v).1) (iu v) (iD v).1
      (.of_forall fun y v _ => b2 v y) iB (.of_forall fun y v _ => by
        --> v✝ : Space;  y : Y;  v : Space;  x✝ : v ∈ Set.univ
        --> ⊢ HasFDerivAt (fun x => Ph m y * u (y, x)) (D v y) v
        have := ((s.differentiable (by simp) (y, v)).hasFDerivAt.comp v (hasFDerivAt_prodMk_right y v)).const_mul (Ph m y); /-> this : HasFDerivAt (fun y_1 => Ph m y * (u ∘ Prod.mk y) y_1) (Ph m y • fderiv ℝ u (y, v) ∘SL ContinuousLinearMap.inr ℝ Y Space) v -/ exact this)
  have c1 := contDiff_one_iff_hasFDerivAt.2 ⟨_, continuous_of_dominated (fun v => (iD v).1) (fun v => .of_forall (b2 v)) iB
    (.of_forall cD'), d⟩
  --> c1 : ContDiff ℝ 1 fun v => ∫ (y : Y), Ph m y * u (y, v)
  refine ⟨_, ⟨c1, ⟨c1.continuous.aestronglyMeasurable, ∫ y, Ph m y * |C|, ε, hε, .of_forall fun v => ?_⟩, fun i =>
    ⟨((c1.continuous_fderiv (by simp)).clm_apply continuous_const).aestronglyMeasurable, ∫ y, Ph m y * |C|, ε, hε, .of_forall fun v => ?_⟩⟩,
    fun v => .of (iu v), fun i v => ⟨(iD v).apply_continuousLinearMap (ee i), ?_⟩⟩
  --> v : Space
  --> ⊢ |(fun v => ∫ (y : Y), Ph m y * u (y, v)) v| ≤ (∫ (y : Y), Ph m y * |C|) * rexp (-ε * ‖v‖)
  · rw [← integral_mul_const]; /-> ⊢ |(fun v => ∫ (y : Y), Ph m y * u (y, v)) v| ≤ ∫ (a : Y), Ph m a * |C| * rexp (-ε * ‖v‖) -/ exact norm_integral_le_of_norm_le (iB.mul_const _) (.of_forall (b0 v))
  --> i : Fin 3;  v : Space
  --> ⊢ |d3 i (fun v => ∫ (y : Y), Ph m y * u (y, v)) v| ≤ (∫ (y : Y), Ph m y * |C|) * rexp (-ε * ‖v‖)
  · rw [← integral_mul_const, d3, (d v).fderiv]
    --> ⊢ |(∫ (y : Y), D v y) (ee i)| ≤ ∫ (a : Y), Ph m a * |C| * rexp (-ε * ‖v‖)
    exact (ContinuousLinearMap.unit_le_opNorm (∫ y, D v y) (ee i) (by simp [ee])).trans (norm_integral_le_of_norm_le (iB.mul_const _) (.of_forall (b1 v)))
  --> i : Fin 3;  v : Space  ⊢ ∫ (x : Y), … x = d3 i (fun v => ∫ (y : Y), Ph m y * u (y, v)) v
  · rw [d3, (d v).fderiv, ContinuousLinearMap.integral_apply (iD v)]; /-> ⊢ ∫ (x : Y), (fun y => Ph m y * (fderiv ℝ u (y, v)) (dir 2 i)) x = ∫ (x : Y), (D v x) (ee i) -/ rfl

lemma ip_proj (m0 : 0 < m) (l : L2 G) (h : ∀ v, HI volume (fun y => Ph m y * G (y, v)) (g v)) (d : Dec f) : ip (ten (Ph m) f) G = ip f g := by
  rw [ip, Measure.volume_eq_prod, integral_prod_symm _ (((dec_ph m0).ten d).l2.mul l)]
  --> ⊢ ∫ (y : Space) (x : Y), ten (Ph m) f (x, y) * G (x, y) = ip f g
  exact integral_congr_ae (.of_forall fun v => (((h v).smul (f v)).congr (.of_forall fun y => by rw [ten]; ring) rfl).2)

lemma split (m0 : 0 < m) {u : X → ℝ} (s : ContDiff ℝ 1 u) (n : Nice u) (iu : Invar u) : ∃ f H, Sm f ∧ Radial f ∧ Nice H ∧ Perp m H ∧
    (∀ x, u x = ten (Ph m) f x + H x) ∧ ∀ g, Sm g → kin 2 (ten (Ph m) g) H = 0 := by
  obtain ⟨f, sf, h0, h1⟩ := project m0 s n
  --> f : Space → ℝ;  sf : Sm f;  h0 : ∀ (v : Space), HI volume (fun y => Ph m y * u (y, v)) (f v)
  --> h1 : ∀ (i : Fin 3) (v : Space), HI volume (fun y => Ph m y * (fderiv ℝ u (y, v)) (dir 2 i)) (d3 i f v)
  have N0 := nn_pos m0
  --> N0 : 0 < NN m
  have nf := (sf.smul (-(NN m)⁻¹)).nice m0
  --> nf : Nice (ten (Ph m) fun v => -(NN m)⁻¹ * f v)
  refine ⟨_, _, sf.smul (NN m)⁻¹, fun v => congrArg _ ?_, n.add nf, fun v => ?_, fun x => by simp only [ten]; ring, fun g sg => ?_⟩
  --> v : Space  ⊢ f v = f (‖v‖ • ee 0)
  · obtain ⟨g, hg⟩ := rot_surj (ℝ ∙ (v - ‖v‖ • ee 0))ᗮ.reflection
    --> g : Rot;  hg : rot g = (ℝ ∙ (v - ‖v‖ • ee 0))ᗮ.reflection
    have e : rot g v = ‖v‖ • ee 0 := hg ▸ Submodule.reflection_sub (by simp [norm_smul, ee])
    rw [← e, ← (h0 _).2, ← (h0 _).2]
    --> ⊢ ∫ (x : Y), (fun y => Ph m y * u (y, v)) x = ∫ (x : Y), (fun y => Ph m y * u (y, (rot g) v)) x
    refine Eq.trans ?_ (((rot g).measurePreserving.prod (rot g).measurePreserving).integral_comp
      ((rot g).toHomeomorph.prodCongr (rot g).toHomeomorph).measurableEmbedding _)
    --> ⊢ … = ∫ (x : Space × Space), Ph m (Prod.map (⇑(rot g)) (⇑(rot g)) x) * u (Prod.map (⇑(rot g)) (⇑(rot g)) x, (rot g) v) ∂volume.prod volume
    exact integral_congr_ae (.of_forall fun y => by simp [← iu g (y, v), act_apply, Ph, Prod.map])
  --> v : Space
  --> ⊢ HI volume (fun y => Ph m y * (fun x => u x + ten (Ph m) (fun v => -(NN m)⁻¹ * f v) x) (y, v)) 0
  · exact ((h0 v).add (HI.smul ⟨(dec_ph m0).l2.sq, n2_ph m0⟩ (-(NN m)⁻¹ * f v))).congr (.of_forall fun y => by simp only [ten]; ring) (by field_simp; /-> ⊢ f v * (1 + -1) = 0 -/ ring)
  --> g : Space → ℝ;  sg : Sm g
  --> ⊢ (kin 2 (ten (Ph m) g) fun x => u x + ten (Ph m) (fun v => -(NN m)⁻¹ * f v) x) = 0
  · have e (i : Fin 3) : d3 i (fun v => -(NN m)⁻¹ * f v) = fun v => -(NN m)⁻¹ * d3 i f v := by
      ext v; simp only [d3]; rw [((sf.has v).const_mul _).fderiv]; /-> v : Space  ⊢ (-(NN m)⁻¹ • fderiv ℝ f v) (ee i) = -(NN m)⁻¹ * (fderiv ℝ f v) (ee i) -/ rfl
    rw [kin_comm, kin_add n nf (sg.nice m0), kin_ten_ten m0 (sf.smul _) sg, kin_comm, kin_ten _ sg, DD, mul_sum, ← sum_add_distrib]
    --> ⊢ ∑ x, (ip (ten (Ph m) (d3 x g)) (pd 2 x u) + NN m * ip (d3 x fun v => -(NN m)⁻¹ * f v) (d3 x g)) = 0
    refine sum_eq_zero fun i _ => ?_
    --> i : Fin 3;  x✝ : i ∈ univ
    --> ⊢ ip (ten (Ph m) (d3 i g)) (pd 2 i u) + NN m * ip (d3 i fun v => -(NN m)⁻¹ * f v) (d3 i g) = 0
    have a : ∀ᵐ x, pd 2 i u x = fderiv ℝ u x (dir 2 i) := ae_om fun x o => (hd_fderiv s 2 i).pd o
    have : ip (ten (Ph m) (d3 i g)) (pd 2 i u) = _ := Eq.trans (integral_congr_ae (a.mono fun x h => by simp only [h]))
      (ip_proj m0 ((n.dd 2 i).l2.congr a) (h1 i) (sg.dd i))
    --> this : ip (ten (Ph m) (d3 i g)) (pd 2 i u) = ip (d3 i g) (d3 i f)
    rw [this, e, ip_smul, ip_comm]; field_simp; /-> ⊢ ip (d3 i f) (d3 i g) * (1 + -1) = 0 -/ ring

def gw (t : ℝ) (v : Space) : ℝ := exp (-t * ‖v‖ ^ 2)
lemma gw_le {t : ℝ} (h : 0 ≤ t) (v : Space) : ‖gw t v‖ ≤ 1 := by
  rw [gw, norm_of_nonneg (exp_pos _).le]; /-> ⊢ rexp (-t * ‖v‖ ^ 2) ≤ 1 -/ exact exp_le_one_iff.2 (by nlinarith [sq_nonneg ‖v‖])
@[fun_prop] lemma gw_cont (t : ℝ) : Continuous (gw t) := by unfold gw; fun_prop
def High (k : ℕ) (fm : ℕ → Space → ℝ) (f : Space → ℝ) : Prop := Sm f ∧ Radial f ∧ ∀ a < k, DD (fm a) f = 0
lemma kin_lc {k : ℕ} {F : ℕ → X → ℝ} (f : ∀ a, Nice (F a)) (y : ℕ → ℝ) (g : Nice G) (j : ℕ) : kin j (lc k y F) G = ∑ a ∈ range k, y a * kin j (F a) G :=
  ((Nice.sum fun a _ => (f a).smul (y a)).hkin g j).eq (HI.sum _ fun a _ => ((f a).hkin g j).smul (y a)) (ae_om fun x o => by
    --> ⊢ ∑ i, pd j i (fun x => ∑ i ∈ range k, y i * F i x) x * pd j i G x = ∑ i ∈ range k, y i * ∑ i_1, pd j i_1 (F i) x * pd j i_1 G x
    simp only [(HD.sum (n := k) fun a _ => ((f a).hd j _).smul (y a)).pd o, sum_mul, mul_sum, mul_assoc]; /-> ⊢ ∑ x_1, ∑ x_2 ∈ range k, y x_2 * (pd j x_1 (F x_2) x * pd j x_1 G x) = ∑ x_1 ∈ range k, ∑ i, y x_1 * (pd j i (F x_1) x * pd j i G x) -/ exact sum_comm)
lemma ten_lc (A : Y → ℝ) (k : ℕ) (y : ℕ → ℝ) (f : ℕ → Space → ℝ) : ten A (lc k y f) = lc k y fun a => ten A (f a) := by
  ext x; /-> x : X  ⊢ ten A (lc k y f) x = lc k y (fun a => ten A (f a)) x -/ simp only [ten, lc, mul_sum, mul_left_comm]
lemma young {d : ℝ} (h : 0 < d) (a b : ℝ) : 2 * (a * b) ≤ a ^ 2 / d + d * b ^ 2 :=
  sub_nonneg.1 ((div_nonneg (sq_nonneg (a - d * b)) h.le).trans_eq (by field_simp; ring))

set_option maxHeartbeats 1000000 in
/-- Temple's inequality at threshold, with a block of `k` trial functions. -/
theorem temple (m0 : 0 < m) {k : ℕ} {fm : ℕ → Space → ℝ} {xi : ℕ → X → ℝ} (sf : ∀ a, Sm (fm a)) (rf : ∀ a, Radial (fm a))
    (sx : ∀ a, ContDiff ℝ 1 (xi a)) (nx : ∀ a, Nice (xi a)) (ix : ∀ a, Invar (xi a)) {d1 d2 ε t σ : ℝ} (h1 : 0 < d1) (h2 : 0 < d2) (hε : 0 < ε) (ht : 0 ≤ t) (hσ : 0 < σ)
    (gap : ∀ F, Nice F → Perp m F → (d1 + d2) * n2 F ≤ qq m F F)
    (high : ∀ f, High k fm f → n2 (Wt (Ph m) f) / d1 + d2 * NN m * n2 (fun v => gw t v * f v) + ε * DD f f ≤ cc m * NN m * DD f f)
    (low : ∀ y, ∃ (res : X → ℝ) (rest g : Space → ℝ) (B : ℝ), L2 res ∧ Dec rest ∧ Dec g ∧
      (∀ G, Nice G → qq m (lc k y xi) G + ip (Wt (Ph m) (lc k y fm)) G = ip res (fun x => gw t x.2 * G x) + ip (Wt (Ph m) rest) G - ip (ten (Ph m) g) G) ∧
      (∀ f, High k fm f → NN m * ip g f ≤ B * √(DD f f)) ∧
      (nm res + nm (Wt (Ph m) rest)) ^ 2 / d2 + B ^ 2 / ε + σ * ∑ a ∈ range k, y a ^ 2 ≤
        qq m (fun x => ten (Ph m) (lc k y fm) x + lc k y xi x) fun x => ten (Ph m) (lc k y fm) x + lc k y xi x) : Good m := by
  have N0 := nn_pos m0
  --> N0 : 0 < NN m
  have dP := dec_ph m0
  --> dP : Dec (Ph m)
  let φ (a : ℕ) (x : X) := ten (Ph m) (fm a) x + xi a x
  have nφ (a : ℕ) : Nice (φ a) := ((sf a).nice m0).add (nx a)
  have key (u : X → ℝ) (s : ContDiff ℝ 1 u) (n : Nice u) (iu : Invar u) (y : ℕ → ℝ)
      (h : ∀ b < k, kin 2 u (ten (Ph m) (fm b)) = ∑ a ∈ range k, y a * kin 2 (φ a) (ten (Ph m) (fm b))) : σ * ∑ a ∈ range k, y a ^ 2 ≤ qq m u u := by
    have nξ : Nice (lc k y xi) := .sum fun a _ => (nx a).smul _
    have sF := Sm.lc (k := k) sf y
    --> sF : Sm (lc k y fm)
    have nF := sF.nice m0
    --> nF : Nice (ten (Ph m) (lc k y fm))
    obtain ⟨f0, H, s0, r0, nH, pH, e, kH⟩ := split m0 (s.sub (g := lc k y xi) (.sum fun a _ => contDiff_const.mul (sx a))) (n.sub nξ)
      fun g x => by simp only [lc, iu g x, ix _ g x]
    --> f0 : Space → ℝ;  H : X → ℝ;  s0 : Sm f0;  r0 : Radial f0;  nH : Nice H;  pH : Perp m H
    --> e : ∀ (x : X), u x - lc k y xi x = ten (Ph m) f0 x + H x
    --> kH : ∀ (g : Space → ℝ), Sm g → kin 2 (ten (Ph m) g) H = 0
    obtain ⟨f, s1, r1, e1⟩ : ∃ f, Sm f ∧ Radial f ∧ ∀ x, u x = (ten (Ph m) (lc k y fm) x + lc k y xi x) + (ten (Ph m) f x + H x) :=
      ⟨_, s0.add (sF.smul (-1)), fun v => by simp only [lc, ← r0 v, ← rf _ v], fun x => by have := e x; simp only [ten] at *; /-> low : ∀ (y : ℕ → ℝ), ∃ res rest g B, L2 res ∧ Dec rest ∧ Dec g ∧ … ∧ … ∧ … ≤ qq m (fun x => Ph m x.1 * lc k y fm x.2 + lc k y xi x) fun x => Ph m x.1 * lc k y fm x.2 + lc k y xi x;  e : ∀ (x : X), u x - lc k y xi x = Ph m x.1 * f0 x.2 + H x;  x : X;  this : u x - lc k y xi x = Ph m x.1 * f0 x.2 + H x  ⊢ u x = Ph m x.1 * lc k y fm x.2 + lc k y xi x + (Ph m x.1 * (f0 x.2 + -1 * lc k y fm x.2) + H x) -/ linarith⟩
    have n1 := s1.nice m0
    --> n1 : Nice (ten (Ph m) f)
    obtain ⟨G, eG⟩ : ∃ G, G = fun x => ten (Ph m) f x + H x := ⟨_, rfl⟩
    have nG : Nice G := eG ▸ n1.add nH
    have kG {g : Space → ℝ} (sg : Sm g) : kin 2 (ten (Ph m) g) G = NN m * DD g f := by
      rw [kin_comm, eG, kin_add n1 nH (sg.nice m0), kin_comm 2 H, kH g sg, kin_ten_ten m0 s1 sg, dd_comm, add_zero]
    have hf : High k fm f := ⟨s1, r1, fun b hb => by
      --> b : ℕ;  hb : b < k  ⊢ DD (fm b) f = 0
      have h := h b hb
      --> h : kin 2 u (ten (Ph m) (fm b)) = ∑ a ∈ range k, y a * kin 2 (φ a) (ten (Ph m) (fm b))
      have e2 : u = fun x => lc k y φ x + G x := by ext x; rw [e1, eG, ten_lc]; /-> x : X  ⊢ lc k y (fun a => ten (Ph m) (fm a)) x + lc k y xi x + (ten (Ph m) f x + H x) = lc k y φ x + (fun x => ten (Ph m) f x + H x) x -/ simp only [lc, φ, mul_add, sum_add_distrib]
      rw [← kin_lc nφ y ((sf b).nice m0), e2, kin_add (F := lc k y φ) (.sum fun a _ => (nφ a).smul _) nG ((sf b).nice m0), kin_comm 2 G, kG (sf b)] at h
      --> h : kin 2 (lc k y φ) (ten (Ph m) (fm b)) + NN m * DD (fm b) f = kin 2 (lc k y φ) (ten (Ph m) (fm b))
      simpa [N0.ne'] using h⟩
    obtain ⟨res, rest, g, B, lr, dr, dg, q1, q2, q3⟩ := low y
    --> res : X → ℝ;  rest g : Space → ℝ;  B : ℝ;  lr : L2 res;  dr : Dec rest;  dg : Dec g
    --> q1 : ∀ (G : X → ℝ), Nice G → qq m (lc k y xi) G + ip (Wt (Ph m) (lc k y fm)) G = (ip res fun x => gw t x.2 * G x) + ip (Wt (Ph m) rest) G - ip (ten (Ph m) g) G
    --> q2 : ∀ (f : Space → ℝ), High k fm f → NN m * ip g f ≤ B * √(DD f f)
    --> q3 : (nm res + nm (Wt (Ph m) rest)) ^ 2 / d2 + B ^ 2 / ε + σ * ∑ a ∈ range k, y a ^ 2 ≤ qq m (fun x => ten (Ph m) (lc k y fm) x + lc k y xi x) fun x => ten (Ph m) (lc k y fm) x + lc k y xi x
    have iH {g : Space → ℝ} (d : Dec g) : ip (ten (Ph m) g) H = 0 := (ip_proj m0 nH.l2 (g := fun _ => 0) pH d).trans (by simp [ip])
    have tw : Tame (gw t) := tame_bdd (by fun_prop) (gw_le ht)
    have tw' : Tame fun x : X => gw t x.2 := tame_bdd (by fun_prop) fun x => gw_le ht x.2
    have c1 : kin 2 (ten (Ph m) (lc k y fm)) G = 0 := by
      rw [ten_lc, kin_lc (fun a => (sf a).nice m0) y nG]
      --> ⊢ ∑ a ∈ range k, y a * kin 2 (ten (Ph m) (fm a)) G = 0
      exact sum_eq_zero fun a ha => by rw [kG (sf a), hf.2.2 a (mem_range.1 ha)]; /-> a : ℕ;  ha : a ∈ range k  ⊢ y a * (NN m * 0) = 0 -/ ring
    have c2 : ip (Wt (Ph m) rest) G = ip (Wt (Ph m) rest) H := by
      rw [ip_comm, eG, ip_add n1.l2 nH.l2 (dP.wt dr), ip_comm, wt_ten m0 dr s1.dec, ip_comm, zero_add]
    have c3 : ip (ten (Ph m) g) G = NN m * ip g f := by
      rw [ip_comm, eG, ip_add n1.l2 nH.l2 (dP.ten dg).l2, ip_comm H, iH dg, ip_ten, ip_self, n2_ph m0, ip_comm, add_zero]
    have c4 : qq m G G = cc m * (NN m * DD f f) + 2 * ip (Wt (Ph m) f) H + qq m H H := by
      rw [qq_sq m n1 nH (congrFun eG), qq_ten m0 s1 n1, qq_ten m0 s1 nH, kH f s1, kin_ten_ten m0 s1 s1, wt_ten m0 s1.dec s1.dec]; /-> ⊢ cc m * (NN m * DD f f) + 0 + 2 * (cc m * 0 + ip (Wt (Ph m) f) H) + qq m H H = … -/ ring
    obtain ⟨Z, eZ⟩ : ∃ Z, Z = n2 H + NN m * n2 fun v => gw t v * f v := ⟨_, rfl⟩
    have z1 : n2 H ≤ Z := eZ ▸ le_add_of_nonneg_right (mul_nonneg N0.le (n2_nonneg _))
    have z2 : n2 (fun x => gw t x.2 * G x) ≤ Z := by
      have d2 := (tw.pow 2).dec s1.dec
      --> h2 : 0 < d2✝;  gap : ∀ (F : X → ℝ), Nice F → Perp m F → (d1 + d2✝) * n2 F ≤ qq m F F
      --> high : ∀ (f : Space → ℝ), High k fm f → (n2 (Wt (Ph m) f) / d1 + d2✝ * NN m * n2 fun v => gw t v * f v) + ε * DD f f ≤ cc m * NN m * DD f f
      --> low : ∀ (y : ℕ → ℝ), ∃ res rest g B, L2 res ∧ Dec rest ∧ Dec g ∧ … ∧ … ∧ (nm res + nm (Wt (Ph m) rest)) ^ 2 / d2✝ + B ^ 2 / ε + σ * ∑ a ∈ range k, y a ^ 2 ≤ …
      --> q3 : (nm res + nm (Wt (Ph m) rest)) ^ 2 / d2✝ + B ^ 2 / ε + σ * ∑ a ∈ range k, y a ^ 2 ≤ …
      --> d2 : Dec fun x => gw t x ^ 2 * f x
      refine ((tw'.dec nG.dec).l2.hn.le ((nH.l2.hn.add (dP.ten (tw.dec s1.dec)).l2.hn).add (((dP.ten d2).l2.hi nH.l2).smul 2)) (.of_forall fun x => ?_)).trans_eq ?_
      --> x : X
      --> ⊢ (gw t x.2 * G x) ^ 2 ≤ H x ^ 2 + ten (Ph m) (fun x => gw t x * f x) x ^ 2 + 2 * (ten (Ph m) (fun x => gw t x ^ 2 * f x) x * H x)
      · have := mul_le_of_le_one_left (sq_nonneg (H x)) ((sq_le_one_iff_abs_le_one _).2 (gw_le ht x.2))
        --> this : gw t x.2 ^ 2 * H x ^ 2 ≤ H x ^ 2
        simp only [eG, ten]; /-> ⊢ (gw t x.2 * (Ph m x.1 * f x.2 + H x)) ^ 2 ≤ H x ^ 2 + (Ph m x.1 * (gw t x.2 * f x.2)) ^ 2 + 2 * (Ph m x.1 * (gw t x.2 ^ 2 * f x.2) * H x) -/ linarith
      --> ⊢ n2 H + n2 (ten (Ph m) fun x => gw t x * f x) + 2 * ip (ten (Ph m) fun x => gw t x ^ 2 * f x) H = Z
      · rw [iH d2, n2_ten, n2_ph m0, eZ]; /-> ⊢ (n2 H + NN m * n2 fun x => gw t x * f x) + 2 * 0 = n2 H + NN m * n2 fun v => gw t v * f v -/ ring
    have b1 := (abs_le.1 ((abs_ip_le lr (tw'.dec nG.dec).l2).trans (mul_le_mul_of_nonneg_left (sqrt_le_sqrt z2) (nm_nonneg _)))).1
    --> b1 : -(nm res * √Z) ≤ ip res fun x => gw t x.2 * G x
    have b2 := (abs_le.1 ((abs_ip_le (dP.wt dr) nH.l2).trans (mul_le_mul_of_nonneg_left (sqrt_le_sqrt z1) (nm_nonneg _)))).1
    --> b2 : -(nm (Wt (Ph m) rest) * √Z) ≤ ip (Wt (Ph m) rest) H
    have b3 := (abs_le.1 (abs_ip_le (dP.wt s1.dec) nH.l2)).1
    --> b3 : -(nm (Wt (Ph m) f) * nm H) ≤ ip (Wt (Ph m) f) H
    have y1 := young h1 (nm (Wt (Ph m) f)) (nm H)
    --> y1 : 2 * (nm (Wt (Ph m) f) * nm H) ≤ nm (Wt (Ph m) f) ^ 2 / d1 + d1 * nm H ^ 2
    have y2 := young h2 (nm res + nm (Wt (Ph m) rest)) √Z
    --> y2 : 2 * ((nm res + nm (Wt (Ph m) rest)) * √Z) ≤ (nm res + nm (Wt (Ph m) rest)) ^ 2 / d2 + d2 * √Z ^ 2
    have y3 := young hε B √(DD f f)
    --> y3 : 2 * (B * √(DD f f)) ≤ B ^ 2 / ε + ε * √(DD f f) ^ 2
    rw [nm_sq, nm_sq] at y1
    --> y1 : 2 * (nm (Wt (Ph m) f) * nm H) ≤ n2 (Wt (Ph m) f) / d1 + d1 * n2 H
    rw [sq_sqrt ((n2_nonneg _).trans z1)] at y2
    --> y2 : 2 * ((nm res + nm (Wt (Ph m) rest)) * √Z) ≤ (nm res + nm (Wt (Ph m) rest)) ^ 2 / d2 + d2 * Z
    rw [sq_sqrt (dd_nonneg f)] at y3
    --> y3 : 2 * (B * √(DD f f)) ≤ B ^ 2 / ε + ε * DD f f
    rw [qq_sq m (nF.add nξ) nG (H := u) (fun x => by rw [e1, eG]), qq_add m nF nξ nG, qq_ten m0 sF nG, c1, c4]
    --> ⊢ σ * ∑ a ∈ range k, y a ^ 2 ≤ (qq m (fun x => ten (Ph m) (lc k y fm) x + lc k y xi x) fun x => ten (Ph m) (lc k y fm) x + lc k y xi x) + 2 * (cc m * 0 + ip (Wt (Ph m) (lc k y fm)) G + qq m (lc k y xi) G) + (cc m * (NN m * DD f f) + 2 * ip (Wt (Ph m) f) H + qq m H H)
    linarith [q1 G nG, q2 f hf, gap H nH pH, high f hf, congrArg (d2 * ·) eZ]
  intro u s cs iu
  --> u : X → ℝ;  s : ContDiff ℝ 1 u;  cs : HasCompactSupport u;  iu : Invar u  ⊢ 0 ≤ qq m u u
  let M : Matrix (Fin k) (Fin k) ℝ := .of fun b a => kin 2 (φ a) (ten (Ph m) (fm b))
  have key' (u : X → ℝ) (s : ContDiff ℝ 1 u) (n : Nice u) (iu : Invar u) (y : Fin k → ℝ)
      (h : M.mulVecLin y = fun b : Fin k => kin 2 u (ten (Ph m) (fm b))) : σ * ∑ a, y a ^ 2 ≤ qq m u u := by
    simpa [sum_range] using key u s n iu (fun a => if h : a < k then y ⟨a, h⟩ else 0) fun b hb => by
      --> b : ℕ;  hb : b < k
      --> ⊢ kin 2 u (ten (Ph m) (fm b)) = ∑ a ∈ range k, (if h : a < k then y ⟨a, h⟩ else 0) * kin 2 (φ a) (ten (Ph m) (fm b))
      simpa [sum_range, Matrix.mulVec, dotProduct, M, mul_comm] using (congrFun h ⟨b, hb⟩).symm
  obtain ⟨y, hy⟩ := LinearMap.surjective_of_injective ((injective_iff_map_eq_zero M.mulVecLin).2 fun y hy => by
    --> y : Fin k → ℝ;  hy : M.mulVecLin y = 0  ⊢ y = 0
    have z (j : ℕ) (G : X → ℝ) : kin j (fun _ => 0) G = 0 := by simp [kin, ip, pd, lineDeriv]
    --> z : ∀ (j : ℕ) (G : X → ℝ), kin j (fun x => 0) G = 0
    have := key' _ contDiff_const .zero (fun _ _ => rfl) y (by simp only [z]; /-> ⊢ M.mulVecLin y = fun b => 0 -/ exact hy)
    --> this : σ * ∑ a, y a ^ 2 ≤ qq m (fun x => 0) fun x => 0
    simp [qq, z, pot, cou, ip] at this
    --> this : σ * ∑ a, y a ^ 2 ≤ 0
    ext a
    --> a : Fin k  ⊢ y a = 0 a
    exact (pow_eq_zero_iff two_ne_zero).1 (le_antisymm ((single_le_sum (fun a _ => sq_nonneg (y a)) (mem_univ a)).trans
      (nonpos_of_mul_nonpos_right this hσ)) (sq_nonneg _))) fun b : Fin k => kin 2 u (ten (Ph m) (fm b))
  --> y : Fin k → ℝ;  hy : M.mulVecLin y = fun b => kin 2 u (ten (Ph m) (fm ↑b))
  exact le_trans (by positivity) (key' u s (cs_nice s cs) iu y hy)
end Proj

/-! ## Radial functions of the separation -/
section Radial
variable {f g : Space → ℝ} {F F' G G' : ℝ → ℝ}
abbrev ray (a : ℝ) : Measure ℝ := volume.restrict (Set.Ioi a)
structure D1 (F F' : ℝ → ℝ) : Prop where
  c1 : C1 F F'
  dec : Dec F
  dec' : Dec F'
lemma tame_id : Tame fun r : ℝ => r := .of_le (by fun_prop) 0 1 (by simp)
lemma Dec.ray (h : Dec F) (a : ℝ) : HI (ray a) F (∫ r, F r ∂ray a) := .of h.int.integrableOn
lemma ray_ftc (d : ∀ r, HasDerivAt F (F' r) r) (h : Dec F) (h' : Dec F') (a : ℝ) : HI (ray a) F' (-F a) :=
  ⟨h'.int.integrableOn, (integral_Ioi_of_hasDerivAt_of_tendsto' (fun r _ => d r) h'.int.integrableOn
    (tendsto_zero_of_hasDerivAt_of_integrableOn_Ioi (a := a) (fun r _ => d r) h'.int.integrableOn h.int.integrableOn)).trans (zero_sub _)⟩
lemma ae_ray {a : ℝ} {P : ℝ → Prop} (h : ∀ r, a < r → P r) : ∀ᵐ r ∂ray a, P r := ae_restrict_of_forall_mem measurableSet_Ioi h
lemma HI.space {v : ℝ} (h : HI (ray 0) G v) (F : ℝ → ℝ) (e : ∀ r, 0 < r → G r = r ^ 2 * F r) : HI volume (fun x : Space => F ‖x‖) (4 * π * v) := by
  have h := h.congr (ae_ray e) rfl
  --> h : HI (ray 0) (fun r => r ^ 2 * F r) v
  exact ⟨(integrable_fun_norm_addHaar volume).2 (by simpa [IntegrableOn] using h.1), by rw [radial_int, h.2]⟩
lemma ae_space {P : Space → Prop} (h : ∀ v, 0 < ‖v‖ → P v) : ∀ᵐ v, P v :=
  (Measure.ae_ne volume (0 : Space)).mono fun v hv => h v (norm_pos_iff.2 hv)

lemma Sm.line (s : Sm f) : D1 (fun r => f (r • ee 0)) fun r => d3 0 f (r • ee 0) := by
  have c := s.c1.continuous
  --> c : Continuous f
  have c' : Continuous (d3 0 f) := (s.c1.continuous_fderiv (by simp)).clm_apply continuous_const
  have k {g : Space → ℝ} (d : Dec g) (c : Continuous g) : Dec fun r : ℝ => g (r • ee 0) := by
    obtain ⟨C, ε, hε, b⟩ := d.all c
    --> C ε : ℝ;  hε : 0 < ε;  b : ∀ (x : Space), |g x| ≤ C * rexp (-ε * ‖x‖)
    exact ⟨Continuous.aestronglyMeasurable (by fun_prop), C, ε, hε, .of_forall fun r => by simpa [norm_smul, ee] using b (r • ee 0)⟩
  exact ⟨⟨fun r => (s.has (r • ee 0)).comp_hasDerivAt r (by simpa using (hasDerivAt_id r).smul_const (ee 0)), by fun_prop⟩, k s.dec c, k (s.dd 0) c'⟩
lemma d3_radial (h : C1 F F') {v : Space} (hv : 0 < ‖v‖) (i : Fin 3) : d3 i (fun v => F ‖v‖) v = F' ‖v‖ / ‖v‖ * v i := by
  have d := (hasStrictFDerivAt_norm_sq v).hasFDerivAt.sqrt (by positivity)
  --> d : HasFDerivAt (fun y => √(‖y‖ ^ 2)) ((1 / (2 * √(‖v‖ ^ 2))) • 2 • (innerSL ℝ) v) v
  simp only [sqrt_sq (norm_nonneg _)] at d
  --> d : HasFDerivAt (fun y => ‖y‖) ((1 / (2 * ‖v‖)) • 2 • (innerSL ℝ) v) v
  refine (congrArg (· (ee i)) ((h.1 ‖v‖).comp_hasFDerivAt v d).fderiv).trans ?_
  --> ⊢ (F' ‖v‖ • (1 / (2 * ‖v‖)) • 2 • (innerSL ℝ) v) (ee i) = F' ‖v‖ / ‖v‖ * v.ofLp i
  simp [ee, EuclideanSpace.inner_single_right]; /-> ⊢ F' ‖v‖ * (‖v‖⁻¹ * 2⁻¹ * (2 * v.ofLp i)) = F' ‖v‖ / ‖v‖ * v.ofLp i -/ ring
lemma dd_radial (h : C1 F F') (k : C1 G G') : DD (fun v => F ‖v‖) (fun v => G ‖v‖) = ∫ v : Space, F' ‖v‖ * G' ‖v‖ ∨ ¬(Sm (fun v => F ‖v‖) ∧ Sm fun v => G ‖v‖) := by
  refine or_not_of_imp (fun ⟨s, t⟩ => ?_)
  --> x✝ : (Sm fun v => F ‖v‖) ∧ Sm fun v => G ‖v‖;  s : Sm fun v => F ‖v‖;  t : Sm fun v => G ‖v‖
  --> ⊢ (DD (fun v => F ‖v‖) fun v => G ‖v‖) = ∫ (v : Space), F' ‖v‖ * G' ‖v‖
  refine ((HI.sum univ fun i _ => HI.of ((s.dd i).mul (t.dd i)).int).congr (ae_space fun v hv => ?_) rfl).2.symm
  --> v : Space;  hv : 0 < ‖v‖  ⊢ ∑ i, d3 i (fun v => F ‖v‖) v * d3 i (fun v => G ‖v‖) v = F' ‖v‖ * G' ‖v‖
  simp only [d3_radial h hv, d3_radial k hv, mul_mul_mul_comm _ (v _), ← mul_sum, ← sq, ← sp_sq]; /-> ⊢ F' ‖v‖ / ‖v‖ * (G' ‖v‖ / ‖v‖) * ‖v‖ ^ 2 = F' ‖v‖ * G' ‖v‖ -/ field_simp
lemma Sm.dd_eq (s : Sm f) (t : Sm g) (h : C1 F F') (k : C1 G G') (e : ∀ v, f v = F ‖v‖) (e' : ∀ v, g v = G ‖v‖) : DD f g = ∫ v : Space, F' ‖v‖ * G' ‖v‖ := by
  obtain rfl := funext e; obtain rfl := funext e'
  --> s : Sm fun x => F ‖x‖;  e : ∀ (v : Space), (fun x => F ‖x‖) v = F ‖v‖;  t : Sm fun x => G ‖x‖
  --> e' : ∀ (v : Space), (fun x => G ‖x‖) v = G ‖v‖
  --> ⊢ (DD (fun x => F ‖x‖) fun x => G ‖x‖) = ∫ (v : Space), F' ‖v‖ * G' ‖v‖
  exact (dd_radial h k).resolve_right (not_not.2 ⟨s, t⟩)
lemma Sm.dd_ray (s : Sm f) (t : Sm g) (h : D1 F F') (k : D1 G G') (e : ∀ v, f v = F ‖v‖) (e' : ∀ v, g v = G ‖v‖) :
    HI (ray 0) (fun r => r ^ 2 * (F' r * G' r)) (DD f g / (4 * π)) := by
  rw [s.dd_eq t h.c1 k.c1 e e', radial_int fun r => F' r * G' r, mul_div_cancel_left₀ _ (by positivity)]
  --> ⊢ HI (ray 0) (fun r => r ^ 2 * (F' r * G' r)) (∫ (r : ℝ) in Set.Ioi 0, r ^ 2 * (F' r * G' r))
  exact ((tame_id.pow 2).dec (h.dec'.mul k.dec')).ray 0
lemma Sm.hardy (s : Sm f) (r : Radial f) : ∃ v, HI volume (fun x => (f x / ‖x‖) ^ 2) v ∧ v ≤ 4 * DD f f := by
  have h := s.line
  --> h : D1 (fun r => f (r • ee 0)) fun r => d3 0 f (r • ee 0)
  have I := (h.dec.mul h.dec).ray 0
  --> I : HI (ray 0) (fun x => f (x • ee 0) * f (x • ee 0)) (∫ (r : ℝ), f (r • ee 0) * f (r • ee 0) ∂ray 0)
  refine ⟨_, (I.space (fun r => (f (r • ee 0) / r) ^ 2) fun r hr => by field_simp).congr (.of_forall fun v => by rw [← r v]) rfl, ?_⟩
  --> ⊢ 4 * π * ∫ (r : ℝ), f (r • ee 0) * f (r • ee 0) ∂ray 0 ≤ 4 * DD f f
  have J := ray_ftc (fun r => (hasDerivAt_id' r).fun_mul ((h.c1.1 r).fun_mul (h.c1.1 r))) (tame_id.dec (h.dec.mul h.dec))
    (((h.dec.mul h.dec).smul 1).add (tame_id.dec ((h.dec'.mul h.dec).add (h.dec.mul h.dec')))) 0
  --> J : HI (ray 0) (fun r => 1 * (f (r • ee 0) * f (r • ee 0)) + r * ((fun r => d3 0 f (r • ee 0)) r * f (r • ee 0) + f (r • ee 0) * d3 0 f (r • ee 0))) (-(0 * (f (0 • ee 0) * f (0 • ee 0))))
  grw [I.le (((s.dd_ray s h h r r).smul 4).add (J.smul 2)) (.of_forall fun r => by linarith [sq_nonneg (2 * r * d3 0 f (r • ee 0) + f (r • ee 0))])]
  --> ⊢ 4 * π * (4 * (DD f f / (4 * π)) + 2 * -(0 * (f (0 • ee 0) * f (0 • ee 0)))) ≤ 4 * DD f f
  apply le_of_eq; simp; /-> ⊢ 4 * π * (4 * (DD f f / (4 * π))) = 4 * DD f f -/ field_simp

/-- A sum of Gaussians, each times a polynomial of degree one in `r²`. -/
def pg (n : ℕ) (t u v : ℕ → ℝ) (r : ℝ) : ℝ := ∑ j ∈ range n, (u j + v j * r ^ 2) * exp (-t j * r ^ 2)
def gs (n : ℕ) (t c : ℕ → ℝ) : Space → ℝ := lc n c fun j => gw (t j)
lemma dec_gauss {E : Type*} [NormedAddCommGroup E] [MeasureSpace E] [BorelSpace E] {t : ℝ} (h : 0 < t) : Dec fun x : E => exp (-t * ‖x‖ ^ 2) :=
  ⟨Continuous.aestronglyMeasurable (by fun_prop), exp t, t, h, .of_forall fun x => by
    --> ⊢ |(fun x => rexp (-t * ‖x‖ ^ 2)) x| ≤ rexp t * rexp (-t * ‖x‖)
    rw [abs_exp, ← exp_add, exp_le_exp]; /-> ⊢ -t * ‖x‖ ^ 2 ≤ t + -t * ‖x‖ -/ nlinarith [mul_nonneg h.le (sq_nonneg (‖x‖ - 1 / 2))]⟩
lemma gw_smooth (t : ℝ) {n : WithTop ℕ∞} : ContDiff ℝ n (gw t) := (contDiff_const.mul (contDiff_norm_sq ℝ)).exp
lemma sm_gw {t : ℝ} (h : 0 < t) : Sm (gw t) := ⟨gw_smooth t, dec_gauss h, fun i =>
  (((Tame.of_le (F := fun v : Space => v i) (Continuous.aestronglyMeasurable (by fun_prop)) 0 1
    (.of_forall fun v => by simpa using PiLp.norm_apply_le v i)).dec (dec_gauss h)).smul (-2 * t)).congr (.of_forall fun v => by
      --> ⊢ -2 * t * (v.ofLp i * rexp (-t * ‖v‖ ^ 2)) = d3 i (gw t) v
      refine Eq.trans ?_ (congrArg (· (ee i)) (((hasStrictFDerivAt_norm_sq v).hasFDerivAt.const_mul (-t)).exp).fderiv).symm
      --> ⊢ -2 * t * (v.ofLp i * rexp (-t * ‖v‖ ^ 2)) = (rexp (-t * ‖v‖ ^ 2) • -t • 2 • (innerSL ℝ) v) (ee i)
      simp [ee, EuclideanSpace.inner_single_right]; /-> ⊢ 2 * t * (v.ofLp i * rexp (-(t * ‖v‖ ^ 2))) = rexp (-(t * ‖v‖ ^ 2)) * (t * (2 * v.ofLp i)) -/ ring)⟩
variable {n : ℕ} {t : ℕ → ℝ}
lemma sm_gs (h : ∀ j, 0 < t j) (c : ℕ → ℝ) : Sm (gs n t c) := .lc (fun j => sm_gw (h j)) c
lemma gs_pg (c : ℕ → ℝ) (v : Space) : gs n t c v = pg n t c (fun _ => 0) ‖v‖ := by simp [gs, lc, pg, gw]
lemma radial_gs (c : ℕ → ℝ) : Radial (gs n t c) := fun v => by simp [gs_pg, norm_smul, ee]
lemma dec_pg (h : ∀ j, 0 < t j) (u v : ℕ → ℝ) : Dec (pg n t u v) :=
  .sum fun j _ => ((Tame.const _).add ((Tame.const _).mul (tame_id.pow 2))).dec (by simpa using dec_gauss (E := ℝ) (h j))
def pgs (k n : ℕ) (t u v : ℕ → ℝ) (x : Space) : ℝ := ‖x‖ ^ k / ‖x‖ * pg n t u v ‖x‖
lemma d1_pg (h : ∀ j, 0 < t j) (c : ℕ → ℝ) : D1 (pg n t c fun _ => 0) fun r => r * pg n t (fun j => -2 * t j * c j) (fun _ => 0) r := by
  refine ⟨⟨fun r => ?_, by unfold pg; fun_prop⟩, dec_pg h _ _, tame_id.dec (dec_pg h _ _)⟩
  --> r : ℝ
  --> ⊢ HasDerivAt (pg n t c fun x => 0) ((fun r => r * pg n t (fun j => -2 * t j * c j) (fun x => 0) r) r) r
  unfold pg; simp only [zero_mul, add_zero, mul_sum]
  --> ⊢ HasDerivAt (fun r => ∑ x ∈ range n, c x * rexp (-t x * r ^ 2)) (∑ i ∈ range n, r * (-2 * t i * c i * rexp (-t i * r ^ 2))) r
  exact .fun_sum fun j _ => ((((hasDerivAt_pow 2 r).const_mul (-t j)).exp).const_mul (c j)).congr_deriv (by norm_num; /-> j : ℕ;  x✝ : j ∈ range n  ⊢ c j * (rexp (-(t j * r ^ 2)) * (t j * (2 * r))) = r * (2 * t j * c j * rexp (-(t j * r ^ 2))) -/ ring)
lemma dd_gs (h : ∀ j, 0 < t j) (c d : ℕ → ℝ) :
    DD (gs n t c) (gs n t d) = ip (pgs 2 n t (fun j => -2 * t j * c j) fun _ => 0) (pgs 2 n t (fun j => -2 * t j * d j) fun _ => 0) := by
  simp only [(sm_gs h c).dd_eq (sm_gs h d) (d1_pg h c).c1 (d1_pg h d).c1 (gs_pg c) (gs_pg d), ip, pgs, sq, mul_self_div_self]

def mom (k : ℕ) (t : ℝ) : ℝ := 2 * π * (√π / √t) * ∏ i ∈ range k, (i + 1 / 2) / t
lemma mom_int {t : ℝ} (h : 0 < t) (k : ℕ) : HI volume (fun v : Space => (‖v‖ ^ k / ‖v‖) ^ 2 * exp (-t * ‖v‖ ^ 2)) (mom k t) := by
  have d : Dec fun r : ℝ => exp (-t * r ^ 2) := by simpa using dec_gauss (E := ℝ) h
  suffices HI (ray 0) (fun r => (r ^ k) ^ 2 * exp (-t * r ^ 2)) (mom k t / (4 * π)) from
    (this.space (fun r => (r ^ k / r) ^ 2 * exp (-t * r ^ 2)) fun r _ => by field_simp).congr (by simp) (by field_simp)
  --> ⊢ HI (ray 0) (fun r => (r ^ k) ^ 2 * rexp (-t * r ^ 2)) (mom k t / (4 * π))
  induction k with
  --> ⊢ HI (ray 0) (fun r => (r ^ 0) ^ 2 * rexp (-t * r ^ 2)) (mom 0 t / (4 * π))
  | zero => exact (d.ray 0).congr (by simp) (by rw [integral_gaussian_Ioi, sqrt_div pi_pos.le]; simp [mom]; field_simp; /-> ⊢ 4 = 2 ^ 2 -/ ring)
  | succ k ih =>
    --> ih : HI (ray 0) (fun r => (r ^ k) ^ 2 * rexp (-t * r ^ 2)) (mom k t / (4 * π))
    --> ⊢ HI (ray 0) (fun r => (r ^ (k + 1)) ^ 2 * rexp (-t * r ^ 2)) (mom (k + 1) t / (4 * π))
    have J := ray_ftc (fun r => (hasDerivAt_pow (2 * k + 1) r).fun_mul ((hasDerivAt_pow 2 r).const_mul (-t)).exp) ((tame_id.pow _).dec d)
      (((((Tame.const (2 * k + 1)).mul (tame_id.pow (2 * k))).add ((Tame.const (-2 * t)).mul (tame_id.pow (2 * k + 2)))).dec d).congr
        (.of_forall fun r => by simp; ring)) 0
    --> J : HI (ray 0) (fun r => ↑(2 * k + 1) * r ^ (2 * k + 1 - 1) * rexp (-t * r ^ 2) + r ^ (2 * k + 1) * (rexp (-t * r ^ 2) * (-t * (↑2 * r ^ (2 - 1))))) (-(0 ^ (2 * k + 1) * rexp (-t * 0 ^ 2)))
    exact ((ih.smul ((k + 1 / 2) / t)).sub (J.smul (1 / (2 * t)))).congr (.of_forall fun r => by simp; field_simp; /-> r : ℝ  ⊢ (↑k * 2 + 1) * (r ^ k) ^ 2 - ((↑k * 2 + 1) * r ^ (2 * k) + -(2 * t * r * r ^ (2 * k + 1))) = 2 * t * (r ^ (k + 1)) ^ 2 -/ ring)
      (by simp only [mom, prod_range_succ]; /-> ⊢ (↑k + 1 / 2) / t * ((2 * π * (√π / √t) * ∏ i ∈ range k, (↑i + 1 / 2) / t) / (4 * π)) - 1 / (2 * t) * -(0 ^ (2 * k + 1) * rexp (-t * 0 ^ 2)) = 2 * π * (√π / √t) * ((∏ i ∈ range k, (↑i + 1 / 2) / t) * ((↑k + 1 / 2) / t)) / (4 * π) -/ ring)
lemma ip_pgs (h : ∀ j, 0 < t j) (k : ℕ) (u v u' v' : ℕ → ℝ) : HI volume (fun x => pgs k n t u v x * pgs k n t u' v' x) <| ∑ i ∈ range n, ∑ j ∈ range n,
    (u i * u' j * mom k (t i + t j) + (u i * v' j + v i * u' j) * mom (k + 1) (t i + t j) + v i * v' j * mom (k + 2) (t i + t j)) := by
  refine (HI.sum _ fun i _ => HI.sum _ fun j _ => have m := mom_int (add_pos (h i) (h j));
    (((m k).smul _).add ((m (k + 1)).smul _)).add ((m (k + 2)).smul _)).congr (.of_forall fun x => ?_) rfl
  --> x : Space
  --> ⊢ ∑ i ∈ range n, ∑ i_1 ∈ range n, (u i * u' i_1 * ((‖x‖ ^ k / ‖x‖) ^ 2 * rexp (-(t i + t i_1) * ‖x‖ ^ 2)) + (u i * v' i_1 + v i * u' i_1) * ((‖x‖ ^ (k + 1) / ‖x‖) ^ 2 * rexp (-(t i + t i_1) * ‖x‖ ^ 2)) + v i * v' i_1 * ((‖x‖ ^ (k + 2) / ‖x‖) ^ 2 * rexp (-(t i + t i_1) * ‖x‖ ^ 2))) = pgs k n t u v x * pgs k n t u' v' x
  simp only [pgs, pg, mul_sum _ _ (‖x‖ ^ k / ‖x‖), sum_mul_sum]
  --> ⊢ … = ∑ i ∈ range n, ∑ j ∈ range n, ‖x‖ ^ k / ‖x‖ * ((u i + v i * ‖x‖ ^ 2) * rexp (-t i * ‖x‖ ^ 2)) * (‖x‖ ^ k / ‖x‖ * ((u' j + v' j * ‖x‖ ^ 2) * rexp (-t j * ‖x‖ ^ 2)))
  exact sum_congr rfl fun i _ => sum_congr rfl fun j _ => by rw [neg_add, add_mul _ _ (‖x‖ ^ 2), exp_add]; /-> i : ℕ;  x✝¹ : i ∈ range n;  j : ℕ;  x✝ : j ∈ range n  ⊢ u i * u' j * ((‖x‖ ^ k / ‖x‖) ^ 2 * (rexp (-t i * ‖x‖ ^ 2) * rexp (-t j * ‖x‖ ^ 2))) + (u i * v' j + v i * u' j) * ((‖x‖ ^ (k + 1) / ‖x‖) ^ 2 * (rexp (-t i * ‖x‖ ^ 2) * rexp (-t j * ‖x‖ ^ 2))) + v i * v' j * ((‖x‖ ^ (k + 2) / ‖x‖) ^ 2 * (rexp (-t i * ‖x‖ ^ 2) * rexp (-t j * ‖x‖ ^ 2))) = … -/ ring
lemma l2_pgs (h : ∀ j, 0 < t j) (k : ℕ) (u v : ℕ → ℝ) : L2 (pgs k n t u v) :=
  (memLp_two_iff_integrable_sq (Measurable.aestronglyMeasurable (by unfold pgs pg; fun_prop))).2 (by simpa only [sq] using (ip_pgs h k u v u v).1)

/-- A charge distribution `g`, less that of the potential `c`, is bounded by its Coulomb energy. -/
lemma coulomb (h : ∀ j, 0 < t j) (g c : ℕ → ℝ) (s : Sm f) (r : Radial f) :
    ip (gs n t g) f - DD (gs n t c) f ≤ nm (pgs 0 n t (fun j => g j / (2 * t j) - c j) fun j => 2 * t j * c j) * √(DD f f) := by
  obtain ⟨F, F', l, e⟩ : ∃ F F', D1 F F' ∧ ∀ v, f v = F ‖v‖ := ⟨_, _, s.line, r⟩
  have J {G G' : ℝ → ℝ} (k : D1 G G') := ray_ftc (fun r => (hasDerivAt_id' r).fun_mul ((k.c1.1 r).fun_mul (l.c1.1 r))) (tame_id.dec (k.dec.mul l.dec))
    (((k.dec.mul l.dec).smul 1).add (tame_id.dec ((k.dec'.mul l.dec).add (k.dec.mul l.dec')))) 0
  --> J : ∀ {G G' : ℝ → ℝ}, D1 G G' → HI (ray 0) (fun r => 1 * (G r * F r) + r * (G' r * F r + G r * F' r)) (-(0 * (G 0 * F 0)))
  have N : HI volume (fun v : Space => (F ‖v‖ / ‖v‖ + F' ‖v‖) ^ 2) (DD f f) :=
    (((s.dd_ray s l l e e).add (J l)).space (fun r => (F r / r + F' r) ^ 2) fun r _ => by field_simp; ring).congr (by simp) (by simp; /-> ⊢ 4 * π * (DD f f / (4 * π)) = DD f f -/ field_simp)
  have := l.c1.cont; have := l.c1.2
  --> this✝ : Continuous F;  this : Continuous F'
  have L : L2 fun v : Space => F ‖v‖ / ‖v‖ + F' ‖v‖ := (memLp_two_iff_integrable_sq (Measurable.aestronglyMeasurable (by fun_prop))).2 N.1
  rw [← N.2]
  --> ⊢ ip (gs n t g) f - DD (gs n t c) f ≤ … * √(∫ (x : Space), (fun v => (F ‖v‖ / ‖v‖ + F' ‖v‖) ^ 2) x)
  refine le_trans (le_of_eq ?_) ((le_abs_self _).trans (abs_ip_le (l2_pgs h _ _ _) L))
  --> ⊢ ip (gs n t g) f - DD (gs n t c) f = ip … fun x => F ‖x‖ / ‖x‖ + F' ‖x‖
  refine Eq.trans ?_ ((((((tame_id.pow 2).dec ((dec_pg (n := n) h g fun _ => 0).mul l.dec)).ray 0).sub ((sm_gs (n := n) h c).dd_ray s (d1_pg h c) l (gs_pg c) e)).add
    (J (d1_pg (n := n) h fun j => g j / (2 * t j) - c j))).space
    (fun r => r ^ 0 / r * pg n t (fun j => g j / (2 * t j) - c j) (fun j => 2 * t j * c j) r * (F r / r + F' r)) fun r _ => ?_).2.symm
  --> ⊢ ip (gs n t g) f - DD (gs n t c) f = 4 * π * (∫ (r : ℝ), r ^ 2 * (pg n t g (fun x => 0) r * F r) ∂ray 0 - DD (gs n t c) f / (4 * π) + -(0 * (pg n t (fun j => g j / (2 * t j) - c j) (fun x => 0) 0 * F 0)))
  · simp only [ip, gs_pg, e]; rw [radial_int fun r => pg n t g (fun _ => 0) r * F r]; simp only [zero_mul, neg_zero, add_zero, mul_sub]
    --> ⊢ (4 * π * ∫ (r : ℝ) in Set.Ioi 0, …) - DD (gs n t c) f = 4 * π * ∫ (r : ℝ), r ^ 2 * (pg n t g (fun x => 0) r * F r) ∂ray 0 - 4 * π * (DD (gs n t c) f / (4 * π))
    rw [mul_div_cancel₀ _ (by positivity)]
  --> r : ℝ;  x✝ : 0 < r  ⊢ (long)
  simp only [pg, mul_sum, sum_mul, ← sum_add_distrib, ← sum_sub_distrib]
  exact sum_congr rfl fun j _ => by have := h j; field_simp; /-> j : ℕ;  x✝ : j ∈ range n;  this : 0 < t j  ⊢ r ^ 2 * t j * 2 * ((g j + r ^ 2 * 0) * F r - r * (-(t j * 2 * c j) + r ^ 2 * 0) * F' r) + (F r * (g j - t j * 2 * c j + r ^ 2 * 0 * t j * 2) + r * (r * t j * F r * 2 * (-(g j - t j * 2 * c j) + r ^ 2 * 0) + F' r * (g j - t j * 2 * c j + r ^ 2 * 0 * t j * 2))) = (g j - t j * 2 * c j + r ^ 2 * t j ^ 2 * 2 ^ 2 * c j) * (F r + r * F' r) -/ ring

def ind (a b r : ℝ) : ℝ := if a < r ∧ r ≤ b then 1 else 0
lemma ind_nonneg (a b r : ℝ) : 0 ≤ ind a b r := by unfold ind; /-> ⊢ 0 ≤ if a < r ∧ r ≤ b then 1 else 0 -/ split_ifs <;> norm_num
lemma ind_le (a b r : ℝ) : ind a b r ≤ 1 := by unfold ind; /-> ⊢ (if a < r ∧ r ≤ b then 1 else 0) ≤ 1 -/ split_ifs <;> norm_num
@[fun_prop] lemma ind_meas (a b : ℝ) : Measurable (ind a b) := Measurable.ite measurableSet_Ioc measurable_const measurable_const
lemma ind_sum {p : ℕ → ℝ} (h : Monotone p) (n : ℕ) (r : ℝ) : ∑ i ∈ range n, ind (p i) (p (i + 1)) r = ind (p 0) (p n) r := by
  induction n with
  --> ⊢ ∑ i ∈ range 0, ind (p i) (p (i + 1)) r = ind (p 0) (p 0) r
  | zero => simp [ind]
  --> ih : ∑ i ∈ range n, ind (p i) (p (i + 1)) r = ind (p 0) (p n) r
  --> ⊢ ∑ i ∈ range (n + 1), ind (p i) (p (i + 1)) r = ind (p 0) (p (n + 1)) r
  | succ n ih => rw [sum_range_succ, ih]; have := h n.zero_le; have := h n.le_succ; unfold ind; /-> this✝ : p 0 ≤ p n;  this : p n ≤ p n.succ  ⊢ ((if p 0 < r ∧ r ≤ p n then 1 else 0) + if p n < r ∧ r ≤ p (n + 1) then 1 else 0) = if p 0 < r ∧ r ≤ p (n + 1) then 1 else 0 -/ grind
lemma ind_int {a b : ℝ} (a0 : 0 < a) (ab : a ≤ b) (c : ContinuousOn F (Set.Ioi 0)) : HI (ray 0) (fun r => ind a b r * F r) (∫ r in a..b, F r) := by
  have s : Set.Icc a b ⊆ Set.Ioi 0 := fun r h => a0.trans_le h.1
  have e : (fun r => ind a b r * F r) = (Set.Ioc a b).indicator F := by ext r; /-> r : ℝ  ⊢ ind a b r * F r = (Set.Ioc a b).indicator F r -/ simp [ind, Set.indicator_apply]
  rw [e]
  --> ⊢ HI (ray 0) ((Set.Ioc a b).indicator F) (∫ (r : ℝ) in a..b, F r)
  refine ⟨((integrable_indicator_iff measurableSet_Ioc).2 ((c.mono s).integrableOn_Icc.mono_set Set.Ioc_subset_Icc_self)).integrableOn, ?_⟩
  --> ⊢ ∫ (x : ℝ), (Set.Ioc a b).indicator F x ∂ray 0 = ∫ (r : ℝ) in a..b, F r
  rw [setIntegral_indicator measurableSet_Ioc, Set.inter_eq_right.2 (Set.Ioc_subset_Icc_self.trans s), intervalIntegral.integral_of_le ab]
lemma HI.tail {a v : ℝ} (h : HI (ray a) F v) (a0 : 0 < a) : HI (ray 0) (fun r => if a < r then F r else 0) v := by
  have e : (ray 0).restrict (Set.Ioi a) = ray a := Measure.restrict_restrict_of_subset (Set.Ioi_subset_Ioi a0.le)
  exact ⟨(integrable_indicator_iff (f := F) (measurableSet_Ioi (a := a))).2 (by rw [IntegrableOn, e]; /-> ⊢ Integrable F (ray a) -/ exact h.1),
    (integral_indicator (f := F) (measurableSet_Ioi (a := a))).trans (by rw [e, h.2])⟩
lemma inv_sq_tail {a : ℝ} (a0 : 0 < a) : HI (ray 0) (fun r => if a < r then (r ^ 2)⁻¹ else 0) (1 / a) :=
  (HI.congr ⟨integrableOn_Ioi_rpow_of_lt (a := -2) (by norm_num) a0, integral_Ioi_rpow_of_lt (by norm_num) a0⟩
    (ae_ray fun r h => by rw [rpow_neg (a0.trans h).le, rpow_two]) (by norm_num [rpow_neg_one])).tail a0

lemma add_sq_le {a b k l : ℝ} (hk : 0 < k) (hl : 0 < l) : (a + b) ^ 2 ≤ (k + l) * (a ^ 2 / k + b ^ 2 / l) :=
  sub_nonneg.1 ((show 0 ≤ (a * l - b * k) ^ 2 / (k * l) by positivity).trans_eq (by field_simp; /-> ⊢ (a * l - b * k) ^ 2 = (k + l) * (a ^ 2 * l + b ^ 2 * k) - l * k * (a + b) ^ 2 -/ ring))

/-- A radial function that is orthogonal to the modes is small on a grid of cells. -/
lemma cells {k : ℕ} {fm : ℕ → Space → ℝ} (sf : ∀ a, Sm (fm a)) (rf : ∀ a, Radial (fm a)) {p μ : ℕ → ℝ} {s k1 k2 : ℝ} (p0 : ∀ i, 0 < p i) (pm : Monotone p)
    (μ0 : ∀ i < n, 0 < μ i) (s0 : 0 ≤ s) (h1 : 0 < k1) (h2 : 0 < k2)
    (on : ∀ y : ℕ → ℝ, s * ∑ a ∈ range k, ∑ b ∈ range k, y a * y b * (DD (fm a) (fm b) / (4 * π)) ≤ ∑ a ∈ range k, y a ^ 2)
    (osc : ∀ i < n, μ i * (1 / p i - 1 / p (i + 1)) ≤ k2 ^ 2)
    (psd : ∀ y : ℕ → ℝ, 0 ≤ ∑ i ∈ range n, ∑ j ∈ range n, y i * ((if i = j then k1 ^ 2 / μ i else 0) - 1 / p (max i j)
      + s * ∑ a ∈ range k, fm a (p i • ee 0) * fm a (p j • ee 0)) * y j) (hf : High k fm f) :
    ∃ y : ℕ → ℝ, (∀ i < n, 0 ≤ y i) ∧ (∀ v, ind (p 0) (p n) ‖v‖ * f v ^ 2 ≤ ∑ i ∈ range n, y i * ind (p i) (p (i + 1)) ‖v‖) ∧
      ∑ i ∈ range n, y i * μ i ≤ (k1 + k2) ^ 2 * (DD f f / (4 * π)) := by
  obtain ⟨sm, ra, orth⟩ := hf
  --> sm : Sm f;  ra : Radial f;  orth : ∀ a < k, DD (fm a) f = 0
  obtain ⟨F, F', l, e⟩ : ∃ F F', D1 F F' ∧ ∀ v, f v = F ‖v‖ := ⟨_, _, sm.line, ra⟩
  have E := sm.dd_ray sm l l e e
  --> E : HI (ray 0) (fun r => r ^ 2 * (F' r * F' r)) (DD f f / (4 * π))
  generalize DD f f / (4 * π) = E0 at *
  --> E0 : ℝ;  E : HI (ray 0) (fun r => r ^ 2 * (F' r * F' r)) E0
  --> ⊢ ∃ y, (∀ i < n, 0 ≤ y i) ∧ … ∧ ∑ i ∈ range n, y i * μ i ≤ (k1 + k2) ^ 2 * E0
  have cF := l.c1.2
  --> cF : Continuous F'
  have A : ∑ i ∈ range n, μ i * F (p i) ^ 2 / k1 ^ 2 ≤ E0 := by
    obtain ⟨y, ey⟩ : ∃ y : ℕ → ℝ, ∀ i, y i = μ i * F (p i) / k1 ^ 2 := ⟨_, fun _ => rfl⟩
    let b (a : ℕ) := ∑ i ∈ range n, y i * fm a (p i • ee 0)
    let U (r : ℝ) := ∑ i ∈ range n, y i * if p i < r then 1 else 0
    let V (r : ℝ) := ∑ a ∈ range k, b a * d3 0 (fm a) (r • ee 0)
    have UG {G G' : ℝ → ℝ} (l : D1 G G') : HI (ray 0) (fun r => U r * G' r) (-∑ i ∈ range n, y i * G (p i)) :=
      (HI.sum (range n) fun i _ => ((ray_ftc l.c1.1 l.dec l.dec' (p i)).tail (p0 i)).smul (y i)).congr (by simp [U, sum_mul]) (by simp)
    have UU : HI (ray 0) (fun r => U r * U r * (r ^ 2)⁻¹) _ :=
      (HI.sum (range n) fun i _ => HI.sum (range n) fun j _ => (inv_sq_tail (p0 (max i j))).smul (y i * y j)).congr (.of_forall fun r => by
        --> r : ℝ
        --> ⊢ (∑ i ∈ range n, ∑ i_1 ∈ range n, y i * y i_1 * if p (max i i_1) < r then (r ^ 2)⁻¹ else 0) = U r * U r * (r ^ 2)⁻¹
        rw [sum_mul_sum]; simp only [sum_mul, pm.map_max, max_lt_iff]
        --> ⊢ (∑ x ∈ range n, ∑ x_1 ∈ range n, y x * y x_1 * if p x < r ∧ p x_1 < r then (r ^ 2)⁻¹ else 0) = ∑ x ∈ range n, ∑ i ∈ range n, (y x * if p x < r then 1 else 0) * (y i * if p i < r then 1 else 0) * (r ^ 2)⁻¹
        exact sum_congr rfl fun i _ => sum_congr rfl fun j _ => by by_cases p i < r <;> simp [*]) rfl
    --> UU : HI (ray 0) (fun r => U r * U r * (r ^ 2)⁻¹) (∑ i ∈ range n, ∑ i_1 ∈ range n, y i * y i_1 * (1 / p (max i i_1)))
    have UV : HI (ray 0) (fun r => U r * V r) (-∑ a ∈ range k, b a ^ 2) :=
      (HI.sum (range k) fun a _ => (UG (sf a).line).smul (b a)).congr (.of_forall fun r => by simp only [V, mul_sum, mul_left_comm]) (by simp [sq, b])
    have VF : HI (ray 0) (fun r => r ^ 2 * F' r * V r) 0 :=
      (HI.sum (range k) fun a _ => ((sf a).dd_ray sm (sf a).line l (rf a) e).smul (b a)).congr
        (.of_forall fun r => by rw [mul_sum]; exact sum_congr rfl fun _ _ => by ring) (sum_eq_zero fun a ha => by simp [orth a (mem_range.1 ha)])
    have VV : HI (ray 0) (fun r => r ^ 2 * (V r * V r)) _ :=
      (HI.sum (range k) fun a _ => HI.sum (range k) fun c _ => ((sf a).dd_ray (sf c) (sf a).line (sf c).line (rf a) (rf c)).smul (b a * b c)).congr
        (.of_forall fun r => by rw [sum_mul_sum]; simp only [mul_sum]; exact sum_congr rfl fun _ _ => sum_congr rfl fun _ _ => by ring) rfl
    --> VV : HI (ray 0) (fun r => r ^ 2 * (V r * V r)) (∑ i ∈ range k, ∑ i_1 ∈ range k, b i * b i_1 * (DD (fm i) (fm i_1) / (4 * π)))
    have P := (((((E.add UU).add (VV.smul (s ^ 2))).add ((UG l).smul 2)).add (UV.smul (2 * s))).add (VF.smul (2 * s))).nonneg
      (ae_ray fun r hr => (sq_nonneg (r * F' r + U r / r + s * r * V r)).trans_eq (by field_simp; /-> r : ℝ;  hr : 0 < r  ⊢ (r ^ 2 * F' r + U r + r ^ 2 * s * V r) ^ 2 = r ^ 4 * F' r ^ 2 + U r ^ 2 + r ^ 4 * s ^ 2 * V r ^ 2 + r ^ 2 * F' r * U r * 2 + r ^ 2 * U r * s * V r * 2 + r ^ 4 * F' r * s * V r * 2 -/ ring))
    --> P : 0 ≤ E0 + ∑ i ∈ range n, ∑ i_1 ∈ range n, y i * y i_1 * (1 / p (max i i_1)) + s ^ 2 * ∑ i ∈ range k, ∑ i_1 ∈ range k, b i * b i_1 * (DD (fm i) (fm i_1) / (4 * π)) + 2 * -∑ i ∈ range n, y i * F (p i) + 2 * s * -∑ a ∈ range k, b a ^ 2 + 2 * s * 0
    have Q : 0 ≤ ∑ i ∈ range n, y i * F (p i) - ∑ i ∈ range n, ∑ j ∈ range n, y i * y j * (1 / p (max i j)) + s * ∑ a ∈ range k, b a ^ 2 := by
      refine (psd y).trans_eq ?_
      --> ⊢ ∑ i ∈ range n, ∑ j ∈ range n, y i * ((if i = j then k1 ^ 2 / μ i else 0) - 1 / p (max i j) + s * ∑ a ∈ range k, fm a (p i • ee 0) * fm a (p j • ee 0)) * y j = …
      simp only [mul_add, add_mul, mul_sub, sub_mul, sum_add_distrib, sum_sub_distrib]
      --> ⊢ ∑ x ∈ range n, ∑ x_1 ∈ range n, (y x * if x = x_1 then k1 ^ 2 / μ x else 0) * y x_1 - ∑ x ∈ range n, ∑ x_1 ∈ range n, y x * (1 / p (max x x_1)) * y x_1 + ∑ x ∈ range n, ∑ x_1 ∈ range n, y x * (s * ∑ a ∈ range k, fm a (p x • ee 0) * fm a (p x_1 • ee 0)) * y x_1 = …
      congr 1
      --> ⊢ ∑ x ∈ range n, ∑ x_1 ∈ range n, (y x * if x = x_1 then k1 ^ 2 / μ x else 0) * y x_1 - ∑ x ∈ range n, ∑ x_1 ∈ range n, y x * (1 / p (max x x_1)) * y x_1 = ∑ i ∈ range n, y i * F (p i) - ∑ i ∈ range n, ∑ j ∈ range n, y i * y j * (1 / p (max i j))
      · congr 1
        --> ⊢ … = ∑ i ∈ range n, y i * F (p i)
        · exact sum_congr rfl fun i hi => by have := μ0 i (mem_range.1 hi); simp [mem_range.1 hi, ey]; /-> i : ℕ;  hi : i ∈ range n;  this : 0 < μ i  ⊢ μ i * F (p i) / k1 ^ 2 * (k1 ^ 2 / μ i) * (μ i * F (p i) / k1 ^ 2) = μ i * F (p i) / k1 ^ 2 * F (p i) -/ field_simp
        --> ⊢ ∑ x ∈ range n, ∑ x_1 ∈ range n, y x * (1 / p (max x x_1)) * y x_1 = ∑ i ∈ range n, ∑ j ∈ range n, y i * y j * (1 / p (max i j))
        · simp only [mul_right_comm]
      --> ⊢ … = s * ∑ a ∈ range k, b a ^ 2
      · simp only [b, sq, sum_mul_sum]; simp only [mul_sum, sum_mul, sum_comm (t := range k)]
        --> ⊢ ∑ y_1 ∈ range k, ∑ x ∈ range n, ∑ x_1 ∈ range n, y x * (s * (fm y_1 (p x • ee 0) * fm y_1 (p x_1 • ee 0))) * y x_1 = ∑ x ∈ range k, ∑ x_1 ∈ range n, ∑ i ∈ range n, s * (y x_1 * fm x (p x_1 • ee 0) * (y i * fm x (p i • ee 0)))
        exact sum_congr rfl fun _ _ => sum_congr rfl fun _ _ => sum_congr rfl fun _ _ => by ring
    rw [sum_congr rfl fun i _ => show μ i * F (p i) ^ 2 / k1 ^ 2 = y i * F (p i) by rw [ey]; /-> ⊢ μ i * F (p i) ^ 2 / k1 ^ 2 = μ i * F (p i) / k1 ^ 2 * F (p i) -/ ring]
    --> ⊢ ∑ i ∈ range n, y i * F (p i) ≤ E0
    linarith [mul_le_mul_of_nonneg_left (on b) s0]
  have I (i : ℕ) := ind_int (F := fun r => r ^ 2 * F' r ^ 2) (p0 i) (pm (Nat.le_add_right i 1)) (by fun_prop)
  --> I : ∀ (i : ℕ), HI (ray 0) (fun r => ind (p i) (p (i + 1)) r * (r ^ 2 * F' r ^ 2)) (∫ (r : ℝ) in p i..p (i + 1), r ^ 2 * F' r ^ 2)
  obtain ⟨Ei, I⟩ : ∃ Ei : ℕ → ℝ, ∀ i, HI (ray 0) (fun r => ind (p i) (p (i + 1)) r * (r ^ 2 * F' r ^ 2)) (Ei i) := ⟨_, I⟩
  have E1 (i : ℕ) : 0 ≤ Ei i := (I i).nonneg (.of_forall fun r => mul_nonneg (ind_nonneg _ _ _) (by positivity))
  have E2 : ∑ i ∈ range n, Ei i ≤ E0 := (HI.sum _ fun i _ => I i).le E (.of_forall fun r => by
    --> r : ℝ  ⊢ ∑ i ∈ range n, ind (p i) (p (i + 1)) r * (r ^ 2 * F' r ^ 2) ≤ r ^ 2 * (F' r * F' r)
    rw [← sum_mul, ind_sum pm, ← sq]; /-> ⊢ ind (p 0) (p n) r * (r ^ 2 * F' r ^ 2) ≤ r ^ 2 * F' r ^ 2 -/ exact mul_le_of_le_one_left (by positivity) (ind_le _ _ _))
  refine ⟨fun i => (k1 + k2) * (F (p i) ^ 2 / k1 + k2 ^ 2 / μ i * Ei i / k2), fun i hi => by have := μ0 i hi; have := E1 i; positivity, fun v => ?_, ?_⟩
  --> v : Space
  --> ⊢ ind (p 0) (p n) ‖v‖ * f v ^ 2 ≤ ∑ i ∈ range n, (fun i => (k1 + k2) * (F (p i) ^ 2 / k1 + k2 ^ 2 / μ i * Ei i / k2)) i * ind (p i) (p (i + 1)) ‖v‖
  · rw [← ind_sum pm, sum_mul, e]
    --> ⊢ ∑ i ∈ range n, ind (p i) (p (i + 1)) ‖v‖ * F ‖v‖ ^ 2 ≤ …
    generalize ‖v‖ = r
    --> r : ℝ
    --> ⊢ ∑ i ∈ range n, ind (p i) (p (i + 1)) r * F r ^ 2 ≤ ∑ i ∈ range n, … * ind (p i) (p (i + 1)) r
    refine sum_le_sum fun i hi => ?_
    --> i : ℕ;  hi : i ∈ range n  ⊢ ind (p i) (p (i + 1)) r * F r ^ 2 ≤ …
    unfold ind; split_ifs with h <;> simp only [one_mul, mul_one, zero_mul, mul_zero, le_rfl]
    --> h : p i < r ∧ r ≤ p (i + 1)  ⊢ F r ^ 2 ≤ (k1 + k2) * (F (p i) ^ 2 / k1 + k2 ^ 2 / μ i * Ei i / k2)
    rw [← add_sub_cancel (F (p i)) (F r)]
    --> ⊢ (F (p i) + (F r - F (p i))) ^ 2 ≤ (k1 + k2) * (F (p i) ^ 2 / k1 + k2 ^ 2 / μ i * Ei i / k2)
    refine (add_sq_le h1 h2).trans ?_
    --> ⊢ (k1 + k2) * (F (p i) ^ 2 / k1 + (F r - F (p i)) ^ 2 / k2) ≤ …
    gcongr _ * (_ + ?_ / _)
    --> ⊢ (F r - F (p i)) ^ 2 ≤ k2 ^ 2 / μ i * Ei i
    have J := ind_int (p0 i) h.1.le cF.continuousOn
    --> J : HI (ray 0) (fun r_1 => ind (p i) r r_1 * F' r_1) (∫ (r : ℝ) in p i..r, F' r)
    rw [intervalIntegral.integral_eq_sub_of_hasDerivAt (fun r _ => l.c1.1 r) (cF.intervalIntegrable _ _)] at J
    --> J : HI (ray 0) (fun r_1 => ind (p i) r r_1 * F' r_1) (F r - F (p i))
    have := discrim_le_zero (a := Ei i) (b := 2 * (F r - F (p i))) (c := 1 / p i - 1 / p (i + 1)) fun t =>
      (((((I i).smul (t * t)).add (J.smul (2 * t))).add ((inv_sq_tail (p0 i)).sub (inv_sq_tail (p0 (i + 1))))).nonneg (ae_ray fun x hx => by
        --> t x : ℝ;  hx : 0 < x
        --> ⊢ 0 ≤ t * t * (ind (p i) (p (i + 1)) x * (x ^ 2 * F' x ^ 2)) + 2 * t * (ind (p i) r x * F' x) + ((if p i < x then (x ^ 2)⁻¹ else 0) - if p (i + 1) < x then (x ^ 2)⁻¹ else 0)
        have a1 : 0 ≤ t * t * (x ^ 2 * F' x ^ 2) + (x ^ 2)⁻¹ := by rw [← sq]; /-> ⊢ 0 ≤ t ^ 2 * (x ^ 2 * F' x ^ 2) + (x ^ 2)⁻¹ -/ positivity
        have a2 : 0 ≤ t * t * (x ^ 2 * F' x ^ 2) + 2 * t * F' x + (x ^ 2)⁻¹ := (sq_nonneg (t * x * F' x + x⁻¹)).trans_eq (by field_simp; /-> ⊢ (t * x ^ 2 * F' x + 1) ^ 2 = t * x ^ 2 * F' x * (t * x ^ 2 * F' x + 2) + 1 -/ ring)
        simp only [ind, ite_and]; split_ifs <;> linarith [h.1, h.2])).trans_eq (by ring)
    --> this : discrim (Ei i) (2 * (F r - F (p i))) (1 / p i - 1 / p (i + 1)) ≤ 0
    rw [discrim] at this
    --> this : (2 * (F r - F (p i))) ^ 2 - 4 * Ei i * (1 / p i - 1 / p (i + 1)) ≤ 0
    linarith [mul_le_mul_of_nonneg_right ((le_div_iff₀' (μ0 i (mem_range.1 hi))).2 (osc i (mem_range.1 hi))) (E1 i)]
  --> ⊢ ∑ i ∈ range n, (fun i => (k1 + k2) * (F (p i) ^ 2 / k1 + k2 ^ 2 / μ i * Ei i / k2)) i * μ i ≤ (k1 + k2) ^ 2 * E0
  · calc _ = (k1 + k2) * (k1 * ∑ i ∈ range n, μ i * F (p i) ^ 2 / k1 ^ 2 + k2 * ∑ i ∈ range n, Ei i) := by
          simp only [mul_sum, ← sum_add_distrib]
          --> ⊢ ∑ x ∈ range n, (k1 + k2) * (F (p x) ^ 2 / k1 + k2 ^ 2 / μ x * Ei x / k2) * μ x = ∑ i ∈ range n, (k1 + k2) * (k1 * (μ i * F (p i) ^ 2 / k1 ^ 2) + k2 * Ei i)
          exact sum_congr rfl fun i hi => by have := μ0 i (mem_range.1 hi); /-> i : ℕ;  hi : i ∈ range n;  this : 0 < μ i  ⊢ (k1 + k2) * (F (p i) ^ 2 / k1 + k2 ^ 2 / μ i * Ei i / k2) * μ i = … -/ field_simp
      _ ≤ (k1 + k2) * (k1 * E0 + k2 * E0) := by gcongr
      _ = _ := by ring
end Radial

/-! ## The high radial modes -/
def bmp (t : ℝ) (n : ℕ) (r : ℝ) : ℝ := (exp (-t * r ^ 2) * (1 - exp (-t * r ^ 2))) ^ n
def shell (p : ℕ → ℝ) (i : ℕ) (v : Space) : ℝ := ind (p i) (p (i + 1)) ‖v‖
lemma dec_shell (p : ℕ → ℝ) (i : ℕ) : Dec (shell p i) :=
  ⟨Measurable.aestronglyMeasurable (by unfold shell; fun_prop), exp (p (i + 1)), 1, one_pos, .of_forall fun v => by
    --> ⊢ |shell p i v| ≤ rexp (p (i + 1)) * rexp (-1 * ‖v‖)
    unfold shell ind; rw [← exp_add]; /-> ⊢ |if p i < ‖v‖ ∧ ‖v‖ ≤ p (i + 1) then 1 else 0| ≤ rexp (p (i + 1) + -1 * ‖v‖) -/ split_ifs with h <;> simp [exp_nonneg, *]⟩
lemma shell_int {A : Y → ℝ} (a : Dec A) (p : ℕ → ℝ) (i : ℕ) :
    HI volume (fun x : X => (WW x * A x.1) ^ 2 * ind (p i) (p (i + 1)) ‖x.2‖) (n2 (Wt A (shell p i))) :=
  (a.wt (dec_shell p i)).hn.congr (.of_forall fun x => by unfold Wt ten shell ind; split_ifs <;> ring) rfl

/-- By scaling, the weight of a shell grows no faster than the seventh power of its radius, so one moment bounds it. -/
lemma shell_mass {A : Y → ℝ} (a : Dec A) {p : ℕ → ℝ} {l t M : ℝ} {n : ℕ} (p0 : ∀ i, 0 < p i) (l1 : 1 < l) (pl : ∀ i, p (i + 1) = l * p i) (t0 : 0 < t)
    (mono : ∀ y, A (l • y) ^ 2 ≤ A y ^ 2) (h : HI volume (fun x : X => (WW x * A x.1) ^ 2 * bmp t n ‖x.2‖) M) (i : ℕ) :
    n2 (Wt A (shell p i)) / p i ^ 7 * ∑ j ∈ range (i + 1), min (bmp t n (p j)) (bmp t n (p (j + 1))) * p j ^ 7 ≤ M := by
  have l0 : 0 < l := by linarith
  have pm : Monotone p := monotone_nat_of_le_succ fun i => by rw [pl]; /-> ⊢ p i ≤ l * p i -/ nlinarith [p0 i]
  have an : Antitone fun i => n2 (Wt A (shell p i)) / p i ^ 7 := antitone_nat_of_succ_le fun i => by
    --> ⊢ n2 (Wt A (shell p (i + 1))) / p (i + 1) ^ 7 ≤ n2 (Wt A (shell p i)) / p i ^ 7
    have I := shell_int a p (i + 1)
    --> I : HI volume (fun x => (WW x * A x.1) ^ 2 * ind (p (i + 1)) (p (i + 1 + 1)) ‖x.2‖) (n2 (Wt A (shell p (i + 1))))
    have := HI.le ⟨I.1.comp_smul l0.ne', Measure.integral_comp_smul volume (fun x : X => (WW x * A x.1) ^ 2 * ind (p (i + 1)) (p (i + 1 + 1)) ‖x.2‖) l⟩
      ((shell_int a p i).smul (l ^ 2)⁻¹) (.of_forall fun x => by
      --> x : X
      --> ⊢ (WW (l • x) * A (l • x).1) ^ 2 * ind (p (i + 1)) (p (i + 1 + 1)) ‖(l • x).2‖ ≤ (l ^ 2)⁻¹ * ((WW x * A x.1) ^ 2 * ind (p i) (p (i + 1)) ‖x.2‖)
      have r (a : ℕ) : rr a (l • x) = l * rr a x := by rw [rr, show xa a (l • x) = _ from (xaL a).map_smul l x, norm_smul, norm_of_nonneg l0.le]; /-> ⊢ l * ‖(xaL a) x‖ = l * rr a x -/ rfl
      have e : ind (p (i + 1)) (p (i + 1 + 1)) ‖(l • x).2‖ = ind (p i) (p (i + 1)) ‖x.2‖ := by simp [ind, pl, norm_smul, abs_of_pos l0, l0]
      have := ind_nonneg (p i) (p (i + 1)) ‖x.2‖
      --> this : 0 ≤ ind (p i) (p (i + 1)) ‖x.2‖
      rw [e, mul_pow, Prod.smul_fst]; grw [mono]; apply le_of_eq; simp only [WW, r]; /-> ⊢ (1 / (l * rr 2 x) - 1 / (l * rr 3 x) - 1 / (l * rr 4 x) + 1 / (l * rr 5 x)) ^ 2 * A x.1 ^ 2 * ind (p i) (p (i + 1)) ‖x.2‖ = (l ^ 2)⁻¹ * (((1 / rr 2 x - 1 / rr 3 x - 1 / rr 4 x + 1 / rr 5 x) * A x.1) ^ 2 * ind (p i) (p (i + 1)) ‖x.2‖) -/ ring)
    --> this : |(l ^ Module.finrank ℝ X)⁻¹| • ∫ (x : X), (WW x * A x.1) ^ 2 * ind (p (i + 1)) (p (i + 1 + 1)) ‖x.2‖ ≤ (l ^ 2)⁻¹ * n2 (Wt A (shell p i))
    rw [I.2, show Module.finrank ℝ X = 9 by simp, abs_of_pos (by positivity), smul_eq_mul, inv_mul_le_iff₀ (by positivity)] at this
    --> this : n2 (Wt A (shell p (i + 1))) ≤ l ^ 9 * ((l ^ 2)⁻¹ * n2 (Wt A (shell p i)))
    have q := p0 i; have q' := p0 (i + 1)
    --> q : 0 < p i;  q' : 0 < p (i + 1)
    grw [this]; apply le_of_eq; rw [pl]; /-> ⊢ l ^ 9 * ((l ^ 2)⁻¹ * n2 (Wt A (shell p i))) / (l * p i) ^ 7 = n2 (Wt A (shell p i)) / p i ^ 7 -/ field_simp
  have z0 (r : ℝ) : 0 ≤ exp (-t * r ^ 2) * (1 - exp (-t * r ^ 2)) :=
    mul_nonneg (exp_pos _).le (sub_nonneg.2 (exp_le_one_iff.2 (by nlinarith [sq_nonneg r])))
  have b0 (r : ℝ) : 0 ≤ bmp t n r := pow_nonneg (z0 r) n
  refine le_trans ?_ ((HI.sum (range (i + 1)) fun j _ => (shell_int a p j).smul (min (bmp t n (p j)) (bmp t n (p (j + 1))))).le h (.of_forall fun x => ?_))
  --> ⊢ … ≤ ∑ i ∈ range (i + 1), min (bmp t n (p i)) (bmp t n (p (i + 1))) * n2 (Wt A (shell p i))
  · rw [mul_sum]; refine sum_le_sum fun j hj => ?_
    --> j : ℕ;  hj : j ∈ range (i + 1)
    --> ⊢ n2 (Wt A (shell p i)) / p i ^ 7 * (… * p j ^ 7) ≤ min (bmp t n (p j)) (bmp t n (p (j + 1))) * n2 (Wt A (shell p j))
    have := p0 j; have := le_min (b0 (p j)) (b0 (p (j + 1)))
    --> this✝ : 0 < p j;  this : 0 ≤ min (bmp t n (p j)) (bmp t n (p (j + 1)))
    exact (mul_le_mul_of_nonneg_right (an (mem_range_succ_iff.1 hj)) (by positivity)).trans_eq (by dsimp only; /-> ⊢ n2 (Wt A (shell p j)) / p j ^ 7 * … = … -/ field_simp)
  --> x : X
  --> ⊢ ∑ i ∈ range (i + 1), min (bmp t n (p i)) (bmp t n (p (i + 1))) * ((WW x * A x.1) ^ 2 * ind (p i) (p (i + 1)) ‖x.2‖) ≤ (WW x * A x.1) ^ 2 * bmp t n ‖x.2‖
  refine le_trans ?_ (mul_le_of_le_one_right (mul_nonneg (sq_nonneg _) (b0 _)) (ind_le (p 0) (p (i + 1)) ‖x.2‖))
  --> ⊢ … ≤ (WW x * A x.1) ^ 2 * bmp t n ‖x.2‖ * ind (p 0) (p (i + 1)) ‖x.2‖
  rw [← ind_sum pm, mul_sum]; refine sum_le_sum fun j _ => ?_
  --> j : ℕ;  x✝ : j ∈ range (i + 1)
  --> ⊢ min (bmp t n (p j)) (bmp t n (p (j + 1))) * ((WW x * A x.1) ^ 2 * ind (p j) (p (j + 1)) ‖x.2‖) ≤ (WW x * A x.1) ^ 2 * bmp t n ‖x.2‖ * ind (p j) (p (j + 1)) ‖x.2‖
  unfold ind; split_ifs with c <;> simp only [mul_one, mul_zero, le_rfl]
  --> c : p j < ‖x.2‖ ∧ ‖x.2‖ ≤ p (j + 1)
  --> ⊢ min (bmp t n (p j)) (bmp t n (p (j + 1))) * (WW x * A x.1) ^ 2 ≤ (WW x * A x.1) ^ 2 * bmp t n ‖x.2‖
  rw [mul_comm]; gcongr
  --> ⊢ min (bmp t n (p j)) (bmp t n (p (j + 1))) ≤ bmp t n ‖x.2‖
  have e {a b : ℝ} (a0 : 0 < a) (h : a ≤ b) : exp (-t * b ^ 2) ≤ exp (-t * a ^ 2) := by simp only [neg_mul]; /-> ⊢ rexp (-(t * b ^ 2)) ≤ rexp (-(t * a ^ 2)) -/ gcongr
  have e1 := e (p0 j) c.1.le; have e2 := e ((p0 j).trans c.1) c.2
  --> e1 : rexp (-t * ‖x.2‖ ^ 2) ≤ rexp (-t * p j ^ 2)
  --> e2 : rexp (-t * p (j + 1) ^ 2) ≤ rexp (-t * ‖x.2‖ ^ 2)
  rcases le_total (1 / 2) (exp (-t * ‖x.2‖ ^ 2)) with g | g
  --> g : 1 / 2 ≤ rexp (-t * ‖x.2‖ ^ 2)
  exacts [min_le_of_left_le (pow_le_pow_left₀ (z0 _) (by nlinarith) n), min_le_of_right_le (pow_le_pow_left₀ (z0 _) (by nlinarith) n)]

lemma hardy_far {m : ℝ} (m0 : 0 < m) {f : Space → ℝ} (s : Sm f) :
    n2 (Wt (Ph m) fun v => ‖v‖ * f v) ≤ 4096 * (4 + 4 / m) ^ 2 * NN m * DD f f := by
  have d := ((dec_exp (E := Space) (show 0 < (1 : ℝ) / 4 by norm_num)).prod (dec_exp (E := Space) (show 0 < m / 4 by positivity))).smul (4 + 4 / m)
  --> d : Dec fun x => (4 + 4 / m) * (rexp (-(1 / 4) * ‖x.1‖) * rexp (-(m / 4) * ‖x.2‖))
  refine (hardy_rho d s ((dec_ph m0).wt (tame_norm.dec s.dec)) fun x o => ?_).trans_eq ?_
  --> x : X;  o : Om x
  --> ⊢ |Wt (Ph m) (fun x => ‖x‖ * f x) x| ≤ (1 / rr 2 x + 1 / rr 3 x + 1 / rr 4 x + 1 / rr 5 x) * |ten (fun x => (4 + 4 / m) * (rexp (-(1 / 4) * ‖x.1‖) * rexp (-(m / 4) * ‖x.2‖))) f x|
  · have c (a : ℕ) : |(‖x.2‖ - rr (a + 2) x) / rr (a + 2) x| ≤ (‖x.1.1‖ + ‖x.1.2‖) / rr (a + 2) x := by
      rw [abs_div, abs_of_pos (o.pos _)]
      --> ⊢ |‖x.2‖ - rr (a + 2) x| / rr (a + 2) x ≤ (‖x.1.1‖ + ‖x.1.2‖) / rr (a + 2) x
      refine div_le_div_of_nonneg_right ((abs_norm_sub_norm_le _ _).trans ?_) (o.pos _).le
      --> ⊢ ‖x.2 - xa (a + 2) x‖ ≤ ‖x.1.1‖ + ‖x.1.2‖
      have b (k : ℕ) (v : Space) : ‖w (a + 2) k • v‖ ≤ ‖v‖ := by
        rw [norm_smul]; refine mul_le_of_le_one_left (norm_nonneg _) (abs_le.2 ?_)
        --> ⊢ -1 ≤ w (a + 2) k ∧ w (a + 2) k ≤ 1
        unfold w; split_ifs <;> constructor <;> linarith [al_pos, al_lt]
      rw [norm_sub_rev, xa, show w (a + 2) 2 = 1 by simp [w], one_smul, add_sub_cancel_right]
      --> ⊢ ‖w (a + 2) 0 • x.1.1 + w (a + 2) 1 • x.1.2‖ ≤ ‖x.1.1‖ + ‖x.1.2‖
      exact norm_add_le_of_le (b _ _) (b _ _)
    have p (a : ℕ) := o.pos a
    --> p : ∀ (a : ℕ), 0 < rr a x
    simp only [sub_div, div_self (p _).ne', abs_le] at c
    --> c : ∀ (a : ℕ), -((‖x.1.1‖ + ‖x.1.2‖) / rr (a + 2) x) ≤ ‖x.2‖ / rr (a + 2) x - 1 ∧ ‖x.2‖ / rr (a + 2) x - 1 ≤ (‖x.1.1‖ + ‖x.1.2‖) / rr (a + 2) x
    have h1 : |WW x * ‖x.2‖| ≤ (1 / rr 2 x + 1 / rr 3 x + 1 / rr 4 x + 1 / rr 5 x) * (‖x.1.1‖ + ‖x.1.2‖) := by
      have c0 := c 0; have c1 := c 1; have c2 := c 2; have c3 := c 3
      --> c0 : -((‖x.1.1‖ + ‖x.1.2‖) / rr (0 + 2) x) ≤ ‖x.2‖ / rr (0 + 2) x - 1 ∧ ‖x.2‖ / rr (0 + 2) x - 1 ≤ (‖x.1.1‖ + ‖x.1.2‖) / rr (0 + 2) x
      --> c1 : -((‖x.1.1‖ + ‖x.1.2‖) / rr (1 + 2) x) ≤ ‖x.2‖ / rr (1 + 2) x - 1 ∧ ‖x.2‖ / rr (1 + 2) x - 1 ≤ (‖x.1.1‖ + ‖x.1.2‖) / rr (1 + 2) x
      --> c2 : -((‖x.1.1‖ + ‖x.1.2‖) / rr (2 + 2) x) ≤ ‖x.2‖ / rr (2 + 2) x - 1 ∧ ‖x.2‖ / rr (2 + 2) x - 1 ≤ (‖x.1.1‖ + ‖x.1.2‖) / rr (2 + 2) x
      --> c3 : -((‖x.1.1‖ + ‖x.1.2‖) / rr (3 + 2) x) ≤ ‖x.2‖ / rr (3 + 2) x - 1 ∧ ‖x.2‖ / rr (3 + 2) x - 1 ≤ (‖x.1.1‖ + ‖x.1.2‖) / rr (3 + 2) x
      simp only [WW, div_eq_mul_inv, Nat.reduceAdd] at c0 c1 c2 c3 ⊢
      --> c0 : -((‖x.1.1‖ + ‖x.1.2‖) * (rr 2 x)⁻¹) ≤ ‖x.2‖ * (rr 2 x)⁻¹ - 1 ∧ ‖x.2‖ * (rr 2 x)⁻¹ - 1 ≤ (‖x.1.1‖ + ‖x.1.2‖) * (rr 2 x)⁻¹
      --> c1 : -((‖x.1.1‖ + ‖x.1.2‖) * (rr 3 x)⁻¹) ≤ ‖x.2‖ * (rr 3 x)⁻¹ - 1 ∧ ‖x.2‖ * (rr 3 x)⁻¹ - 1 ≤ (‖x.1.1‖ + ‖x.1.2‖) * (rr 3 x)⁻¹
      --> c2 : -((‖x.1.1‖ + ‖x.1.2‖) * (rr 4 x)⁻¹) ≤ ‖x.2‖ * (rr 4 x)⁻¹ - 1 ∧ ‖x.2‖ * (rr 4 x)⁻¹ - 1 ≤ (‖x.1.1‖ + ‖x.1.2‖) * (rr 4 x)⁻¹
      --> c3 : -((‖x.1.1‖ + ‖x.1.2‖) * (rr 5 x)⁻¹) ≤ ‖x.2‖ * (rr 5 x)⁻¹ - 1 ∧ ‖x.2‖ * (rr 5 x)⁻¹ - 1 ≤ (‖x.1.1‖ + ‖x.1.2‖) * (rr 5 x)⁻¹
      --> ⊢ |(1 * (rr 2 x)⁻¹ - 1 * (rr 3 x)⁻¹ - 1 * (rr 4 x)⁻¹ + 1 * (rr 5 x)⁻¹) * ‖x.2‖| ≤ (1 * (rr 2 x)⁻¹ + 1 * (rr 3 x)⁻¹ + 1 * (rr 4 x)⁻¹ + 1 * (rr 5 x)⁻¹) * (‖x.1.1‖ + ‖x.1.2‖)
      exact abs_le.2 ⟨by linarith [c0.1, c1.2, c2.2, c3.1], by linarith [c0.2, c1.1, c2.1, c3.2]⟩
    have h2 : ‖x.1.1‖ + ‖x.1.2‖ ≤ (4 + 4 / m) * exp ((‖x.1.1‖ + m * ‖x.1.2‖) / 4) := by
      grw [← add_one_le_exp]
      --> ⊢ ‖x.1.1‖ + ‖x.1.2‖ ≤ (4 + 4 / m) * ((‖x.1.1‖ + m * ‖x.1.2‖) / 4 + 1)
      exact (le_add_of_nonneg_right (show 0 ≤ ‖x.1.1‖ / m + m * ‖x.1.2‖ + (4 + 4 / m) by positivity)).trans_eq (by field_simp; /-> ⊢ (‖x.1.1‖ + ‖x.1.2‖) * m + (‖x.1.1‖ + ‖x.1.2‖ * m ^ 2 + 4 * (m + 1)) = (m + 1) * (‖x.1.1‖ + ‖x.1.2‖ * m + 4) -/ ring)
    have := p 2; have := p 3; have := p 4; have := p 5; have := ph_pos m x.1
    --> this✝³ : 0 < rr 2 x;  this✝² : 0 < rr 3 x;  this✝¹ : 0 < rr 4 x;  this✝ : 0 < rr 5 x
    --> this : 0 < Ph m x.1
    have e : exp (-(1 / 4) * ‖x.1.1‖) * exp (-(m / 4) * ‖x.1.2‖) = exp ((‖x.1.1‖ + m * ‖x.1.2‖) / 4) * Ph m x.1 := by simp only [Ph, ← exp_add]; /-> ⊢ rexp (-(1 / 4) * ‖x.1.1‖ + -(m / 4) * ‖x.1.2‖) = rexp ((‖x.1.1‖ + m * ‖x.1.2‖) / 4 + (-(1 / 2) * ‖x.1.1‖ + -(m / 2) * ‖x.1.2‖)) -/ ring_nf
    rw [show Wt (Ph m) (fun v => ‖v‖ * f v) x = WW x * ‖x.2‖ * (Ph m x.1 * f x.2) by rw [Wt, ten]; ring, abs_mul]
    --> ⊢ |WW x * ‖x.2‖| * |Ph m x.1 * f x.2| ≤ …
    grw [h1, h2]
    --> ⊢ … * ((4 + 4 / m) * rexp ((‖x.1.1‖ + m * ‖x.1.2‖) / 4)) * |Ph m x.1 * f x.2| ≤ (1 / rr 2 x + 1 / rr 3 x + 1 / rr 4 x + 1 / rr 5 x) * …
    rw [ten, e, abs_mul, abs_mul, abs_of_pos this, abs_of_pos (a := (4 + 4 / m) * _) (by positivity)]; apply le_of_eq; /-> ⊢ … * (Ph m x.1 * |f x.2|) = … * ((4 + 4 / m) * (rexp ((‖x.1.1‖ + m * ‖x.1.2‖) / 4) * Ph m x.1) * |f x.2|) -/ ring
  --> ⊢ (64 * n2 fun x => (4 + 4 / m) * (rexp (-(1 / 4) * ‖x.1‖) * rexp (-(m / 4) * ‖x.2‖))) * DD f f = …
  · rw [n2_smul, n2, int_exp2 one_half_pos (half_pos m0) fun y => by simp only [sq, ← exp_add]; ring_nf, NN, NN]; /-> ⊢ 64 * ((4 + 4 / m) ^ 2 * (64 * π ^ 2 / (m / 2) ^ 3 / (1 / 2) ^ 3)) * DD f f = 4096 * (4 + 4 / m) ^ 2 * (64 * π ^ 2 / m ^ 3) * DD f f -/ ring

lemma high_modes {m m1 t θ d1 d2 T : ℝ} (m0 : 0 < m1) (hm : m1 ≤ m) (t0 : 0 < t) (θ0 : 0 < θ) (h1 : 0 < d1) (h2 : 0 < d2) {A : Y → ℝ} (a : Dec A)
    {p μ y : ℕ → ℝ} {n : ℕ} (p0 : ∀ i, 0 < p i) (pm : Monotone p) {f : Space → ℝ} (s : Sm f) (r : Radial f)
    (hμ : ∀ i < n, (1 + θ) * n2 (Wt A (shell p i)) / d1 + d2 * NN m1 * exp (-t * p i ^ 2) ^ 2 * (4 * π * ((p (i + 1) ^ 3 - p i ^ 3) / 3)) ≤ μ i)
    (y0 : ∀ i < n, 0 ≤ y i) (y1 : ∀ v, ind (p 0) (p n) ‖v‖ * f v ^ 2 ≤ ∑ i ∈ range n, y i * ind (p i) (p (i + 1)) ‖v‖)
    (y2 : ∑ i ∈ range n, y i * μ i ≤ T * (DD f f / (4 * π))) :
    n2 (Wt (Ph m) f) / d1 + d2 * NN m1 * n2 (fun v => gw t v * f v) ≤ (T / (4 * π) +
      ((1 + θ) / θ * 64 * n2 (fun y => Ph m1 y - A y) + 256 * m1 ^ 2 * NN m1 * p 0 ^ 2 + 4096 * (4 + 4 / m1) ^ 2 * NN m1 / p n ^ 2) / d1
      + d2 * NN m1 * 4 * (p 0 ^ 2 + 1 / (t * p n) ^ 2)) * DD f f := by
  have dP := dec_ph m0
  --> dP : Dec (Ph m1)
  have N0 := nn_pos m0
  --> N0 : 0 < NN m1
  have q0 := p0 0; have qn := p0 n
  --> q0 : 0 < p 0;  qn : 0 < p n
  obtain ⟨H, iH, bH⟩ := s.hardy r
  --> H : ℝ;  iH : HI volume (fun x => (f x / ‖x‖) ^ 2) H;  bH : H ≤ 4 * DD f f
  have d0 := (tame_bdd (F := fun v : Space => ind 0 (p 0) ‖v‖) (C := 1) (by fun_prop) fun v => by rw [norm_of_nonneg (ind_nonneg _ _ _)]; exact ind_le _ _ _).dec s.dec
  --> d0 : Dec fun x => ind 0 (p 0) ‖x‖ * f x
  have near (v : Space) : (ind 0 (p 0) ‖v‖ * f v) ^ 2 ≤ p 0 ^ 2 * (f v / ‖v‖) ^ 2 := by
    unfold ind; split_ifs with h
    --> h : 0 < ‖v‖ ∧ ‖v‖ ≤ p 0  ⊢ (1 * f v) ^ 2 ≤ p 0 ^ 2 * (f v / ‖v‖) ^ 2
    · have := h.1; grw [← h.2]; apply le_of_eq; /-> this : 0 < ‖v‖  ⊢ (1 * f v) ^ 2 = ‖v‖ ^ 2 * (f v / ‖v‖) ^ 2 -/ field_simp
    --> h : ¬(0 < ‖v‖ ∧ ‖v‖ ≤ p 0)  ⊢ (0 * f v) ^ 2 ≤ p 0 ^ 2 * (f v / ‖v‖) ^ 2
    · simp; /-> ⊢ 0 ≤ p 0 ^ 2 * (f v / ‖v‖) ^ 2 -/ positivity
  have part {r : ℝ} (h : 0 < r) : 1 = ind (p 0) (p n) r + ind 0 (p 0) r ^ 2 + if p n < r then 1 else 0 := by
    have := pm n.zero_le; simp only [ind, ite_and]; /-> this : p 0 ≤ p n  ⊢ 1 = (if p 0 < r then if r ≤ p n then 1 else 0 else 0) + (if 0 < r then if r ≤ p 0 then 1 else 0 else 0) ^ 2 + if p n < r then 1 else 0 -/ split_ifs <;> linarith
  have e0 : n2 (fun v => ind 0 (p 0) ‖v‖ * f v) ≤ _ := (HI.of d0.l2.sq).le (iH.smul (p 0 ^ 2)) (.of_forall near)
  --> e0 : (n2 fun v => ind 0 (p 0) ‖v‖ * f v) ≤ p 0 ^ 2 * H
  have e1 := ((dec_ph (m0.trans_le hm)).wt s.dec).hn.le (((((HI.sum (range n) fun i _ => (shell_int a p i).smul (y i)).smul (1 + θ)).add
    (((dP.sub a).wt s.dec).hn.smul ((1 + θ) / θ))).add (dP.wt d0).hn).add ((dP.wt (tame_norm.dec s.dec)).hn.smul (1 / p n ^ 2))) (by
      --> ⊢ ∀ᵐ (x : X), Wt (Ph m) f x ^ 2 ≤ (1 + θ) * ∑ i ∈ range n, y i * ((WW x * A x.1) ^ 2 * ind (p i) (p (i + 1)) ‖x.2‖) + (1 + θ) / θ * Wt (fun x => Ph m1 x - A x) f x ^ 2 + Wt (Ph m1) (fun x => ind 0 (p 0) ‖x‖ * f x) x ^ 2 + 1 / p n ^ 2 * Wt (Ph m1) (fun x => ‖x‖ * f x) x ^ 2
      filter_upwards [Measure.quasiMeasurePreserving_snd.ae (ae_space fun v h => h)] with x hx
      --> x : X;  hx : 0 < ‖x.2‖
      simp only [Wt, ten, mul_left_comm (y _), ← mul_sum]
      --> ⊢ (WW x * (Ph m x.1 * f x.2)) ^ 2 ≤ (1 + θ) * ((WW x * A x.1) ^ 2 * ∑ i ∈ range n, y i * ind (p i) (p (i + 1)) ‖x.2‖) + (1 + θ) / θ * (WW x * ((Ph m1 x.1 - A x.1) * f x.2)) ^ 2 + (WW x * (Ph m1 x.1 * (ind 0 (p 0) ‖x.2‖ * f x.2))) ^ 2 + 1 / p n ^ 2 * (WW x * (Ph m1 x.1 * (‖x.2‖ * f x.2))) ^ 2
      have i0 := ind_nonneg (p 0) (p n) ‖x.2‖
      --> i0 : 0 ≤ ind (p 0) (p n) ‖x.2‖
      have far : (if p n < ‖x.2‖ then 1 else 0) ≤ (‖x.2‖ / p n) ^ 2 := by
        split_ifs with h; /-> h : p n < ‖x.2‖  ⊢ 1 ≤ (‖x.2‖ / p n) ^ 2 -/ exacts [one_le_pow₀ ((one_le_div qn).2 h.le), sq_nonneg _]
      calc _ = (WW x * f x.2) ^ 2 * Ph m x.1 ^ 2 * 1 := by ring
        _ ≤ (WW x * f x.2) ^ 2 * Ph m1 x.1 ^ 2 * 1 := by gcongr; /-> ⊢ 0 ≤ Ph m x.1 -/ exacts [(ph_pos _ _).le, ph_anti hm _]
        _ = (WW x * f x.2) ^ 2 * ((A x.1 + (Ph m1 x.1 - A x.1)) ^ 2 * ind (p 0) (p n) ‖x.2‖ + Ph m1 x.1 ^ 2 * (ind 0 (p 0) ‖x.2‖ ^ 2 + if p n < ‖x.2‖ then 1 else 0)) := by
          linear_combination (WW x * f x.2) ^ 2 * Ph m1 x.1 ^ 2 * part hx
        _ ≤ _ := by
          grw [add_sq_le one_pos θ0, far, ← y1]
          --> ⊢ (WW x * f x.2) ^ 2 * ((1 + θ) * (A x.1 ^ 2 / 1 + (Ph m1 x.1 - A x.1) ^ 2 / θ) * ind (p 0) (p n) ‖x.2‖ + Ph m1 x.1 ^ 2 * (ind 0 (p 0) ‖x.2‖ ^ 2 + (‖x.2‖ / p n) ^ 2)) ≤ (1 + θ) * ((WW x * A x.1) ^ 2 * (ind (p 0) (p n) ‖x.2‖ * f x.2 ^ 2)) + … + … + …
          have := mul_le_of_le_one_right (show 0 ≤ (1 + θ) / θ * (WW x * ((Ph m1 x.1 - A x.1) * f x.2)) ^ 2 by positivity) (ind_le (p 0) (p n) ‖x.2‖)
          --> this : (1 + θ) / θ * (WW x * ((Ph m1 x.1 - A x.1) * f x.2)) ^ 2 * ind (p 0) (p n) ‖x.2‖ ≤ (1 + θ) / θ * (WW x * ((Ph m1 x.1 - A x.1) * f x.2)) ^ 2
          linear_combination this)
  --> e1 : n2 (Wt (Ph m) f) ≤ (1 + θ) * ∑ i ∈ range n, y i * n2 (Wt A (shell p i)) + (1 + θ) / θ * n2 (Wt (fun x => Ph m1 x - A x) f) + n2 (Wt (Ph m1) fun x => ind 0 (p 0) ‖x‖ * f x) + 1 / p n ^ 2 * n2 (Wt (Ph m1) fun x => ‖x‖ * f x)
  have vol (i : ℕ) : HI volume (fun v : Space => ind (p i) (p (i + 1)) ‖v‖) (4 * π * ((p (i + 1) ^ 3 - p i ^ 3) / 3)) :=
    ((ind_int (F := fun r => r ^ 2) (p0 i) (pm (Nat.le_add_right i 1)) (by fun_prop)).space _ fun r _ => mul_comm _ _).congr (by simp) (by norm_num)
  have e2 : n2 (fun v => gw t v * f v) ≤ _ := (HI.of ((sm_gw t0).dec.mul s.dec).l2.sq).le ((HI.sum (range n) fun i _ => (vol i).smul (y i * exp (-t * p i ^ 2) ^ 2)).add
    (iH.smul (p 0 ^ 2 + 1 / (t * p n) ^ 2))) (ae_space fun v hv => by
      --> v : Space;  hv : 0 < ‖v‖
      --> ⊢ (gw t v * f v) ^ 2 ≤ ∑ i ∈ range n, y i * rexp (-t * p i ^ 2) ^ 2 * ind (p i) (p (i + 1)) ‖v‖ + (p 0 ^ 2 + 1 / (t * p n) ^ 2) * (f v / ‖v‖) ^ 2
      have mid : gw t v ^ 2 * (ind (p 0) (p n) ‖v‖ * f v ^ 2) ≤ ∑ i ∈ range n, y i * exp (-t * p i ^ 2) ^ 2 * ind (p i) (p (i + 1)) ‖v‖ := by
        grw [y1]; rw [mul_sum]; refine sum_le_sum fun i hi => ?_
        --> i : ℕ;  hi : i ∈ range n
        --> ⊢ gw t v ^ 2 * (y i * ind (p i) (p (i + 1)) ‖v‖) ≤ y i * rexp (-t * p i ^ 2) ^ 2 * ind (p i) (p (i + 1)) ‖v‖
        unfold ind; split_ifs with c <;> simp only [mul_one, mul_zero, le_rfl]
        --> c : p i < ‖v‖ ∧ ‖v‖ ≤ p (i + 1)  ⊢ gw t v ^ 2 * y i ≤ y i * rexp (-t * p i ^ 2) ^ 2
        have := y0 i (mem_range.1 hi); have := p0 i
        --> this✝ : 0 ≤ y i;  this : 0 < p i
        rw [mul_comm, gw, neg_mul, neg_mul]; gcongr; /-> ⊢ p i ≤ ‖v‖ -/ exact c.1.le
      have far : gw t v ^ 2 * ((if p n < ‖v‖ then 1 else 0) * f v ^ 2) ≤ 1 / (t * p n) ^ 2 * (f v / ‖v‖) ^ 2 := by
        split_ifs with h
        --> h : p n < ‖v‖  ⊢ gw t v ^ 2 * (1 * f v ^ 2) ≤ 1 / (t * p n) ^ 2 * (f v / ‖v‖) ^ 2
        · have : t * (p n * ‖v‖) ≤ exp (t * ‖v‖ ^ 2) := by grw [h]; /-> ⊢ t * (‖v‖ * ‖v‖) ≤ rexp (t * ‖v‖ ^ 2) -/ linarith [add_one_le_exp (t * ‖v‖ ^ 2)]
          rw [gw, neg_mul, exp_neg]; grw [← this]; apply le_of_eq; /-> ⊢ (t * (p n * ‖v‖))⁻¹ ^ 2 * (1 * f v ^ 2) = 1 / (t * p n) ^ 2 * (f v / ‖v‖) ^ 2 -/ ring
        --> h : ¬p n < ‖v‖  ⊢ gw t v ^ 2 * (0 * f v ^ 2) ≤ 1 / (t * p n) ^ 2 * (f v / ‖v‖) ^ 2
        · rw [zero_mul, mul_zero]; /-> ⊢ 0 ≤ 1 / (t * p n) ^ 2 * (f v / ‖v‖) ^ 2 -/ positivity
      have := mul_le_of_le_one_left (sq_nonneg (ind 0 (p 0) ‖v‖ * f v)) ((sq_le_one_iff_abs_le_one _).2 (gw_le t0.le v))
      --> this : gw t v ^ 2 * (ind 0 (p 0) ‖v‖ * f v) ^ 2 ≤ (ind 0 (p 0) ‖v‖ * f v) ^ 2
      linear_combination mid + far + this + near v + (gw t v * f v) ^ 2 * part hv)
  --> e2 : (n2 fun v => gw t v * f v) ≤ ∑ i ∈ range n, y i * rexp (-t * p i ^ 2) ^ 2 * (4 * π * ((p (i + 1) ^ 3 - p i ^ 3) / 3)) + (p 0 ^ 2 + 1 / (t * p n) ^ 2) * H
  have e3 := (sum_le_sum fun i hi => mul_le_mul_of_nonneg_left (hμ i (mem_range.1 hi)) (y0 i (mem_range.1 hi))).trans y2
  --> e3 : ∑ i ∈ range n, y i * ((1 + θ) * n2 (Wt A (shell p i)) / d1 + d2 * NN m1 * rexp (-t * p i ^ 2) ^ 2 * (4 * π * ((p (i + 1) ^ 3 - p i ^ 3) / 3))) ≤ T * (DD f f / (4 * π))
  have e4 : (1 + θ) / d1 * ∑ i ∈ range n, y i * n2 (Wt A (shell p i)) +
      d2 * NN m1 * ∑ i ∈ range n, y i * exp (-t * p i ^ 2) ^ 2 * (4 * π * ((p (i + 1) ^ 3 - p i ^ 3) / 3)) ≤ T * (DD f f / (4 * π)) := by
    rw [mul_sum, mul_sum, ← sum_add_distrib]; /-> ⊢ ∑ x ∈ range n, ((1 + θ) / d1 * (y x * n2 (Wt A (shell p x))) + d2 * NN m1 * (y x * rexp (-t * p x ^ 2) ^ 2 * (4 * π * ((p (x + 1) ^ 3 - p x ^ 3) / 3)))) ≤ T * (DD f f / (4 * π)) -/ exact (sum_congr rfl fun i _ => by ring).trans_le e3
  grw [e1, e2, hardy_wt (dP.sub a) s, hardy_far m0 s, hardy_light m0 d0, e0, bH]
  --> ⊢ ((1 + θ) * ∑ i ∈ range n, y i * n2 (Wt A (shell p i)) + (1 + θ) / θ * ((64 * n2 fun x => Ph m1 x - A x) * DD f f) + 64 * m1 ^ 2 * NN m1 * (p 0 ^ 2 * (4 * DD f f)) + 1 / p n ^ 2 * (4096 * (4 + 4 / m1) ^ 2 * NN m1 * DD f f)) / d1 + d2 * NN m1 * (∑ i ∈ range n, y i * rexp (-t * p i ^ 2) ^ 2 * (4 * π * ((p (i + 1) ^ 3 - p i ^ 3) / 3)) + (p 0 ^ 2 + 1 / (t * p n) ^ 2) * (4 * DD f f)) ≤ …
  linear_combination e4

/-! ## Gaussian approximations to the two ground states -/
def ovl (a b : ℝ) : ℝ := π / a ^ 2 * ((a + b ^ 2 / 2) * (√π / √a * exp (b ^ 2 / (4 * a)) * (1 - Numerics.erf (b / (2 * √a)))) - b)
lemma ovl_int {a : ℝ} (a0 : 0 < a) (b : ℝ) : ∫ v : Space, gw a v * exp (-b * ‖v‖) = ovl a b := by
  have s0 := sqrt_pos.2 a0
  --> s0 : 0 < √a
  have e (r : ℝ) : exp (-a * r ^ 2 + -b * r) = exp (b ^ 2 / (4 * a)) * exp (-(√a * r + b / (2 * √a)) ^ 2) := by
    rw [← exp_add]; congr 1
    --> ⊢ -a * r ^ 2 + -b * r = b ^ 2 / (4 * a) + -(√a * r + b / (2 * √a)) ^ 2
    conv_lhs => rw [← sq_sqrt a0.le]
    --> ⊢ -√a ^ 2 * r ^ 2 + -b * r = b ^ 2 / (4 * a) + -(√a * r + b / (2 * √a)) ^ 2
    nth_rewrite 2 [← sq_sqrt a0.le]; field_simp; /-> ⊢ √a ^ 2 * r * (-(√a ^ 2 * r) + -b) * 4 * 2 ^ 2 = b ^ 2 * 2 ^ 2 + -(4 * (√a ^ 2 * r * 2 + b) ^ 2) -/ ring
  have d : Dec fun r : ℝ => exp (-a * r ^ 2 + -b * r) :=
    ⟨by fun_prop, exp ((|b| + 1) ^ 2 / a), 1, one_pos, .of_forall fun r => by
      --> r : ℝ  ⊢ |(fun r => rexp (-a * r ^ 2 + -b * r)) r| ≤ rexp ((|b| + 1) ^ 2 / a) * rexp (-1 * ‖r‖)
      rw [abs_exp, ← exp_add, exp_le_exp, norm_eq_abs]
      --> ⊢ -a * r ^ 2 + -b * r ≤ (|b| + 1) ^ 2 / a + -1 * |r|
      have := young a0 (|b| + 1) |r|
      --> this : 2 * ((|b| + 1) * |r|) ≤ (|b| + 1) ^ 2 / a + a * |r| ^ 2
      rw [sq_abs] at this
      --> this : 2 * ((|b| + 1) * |r|) ≤ (|b| + 1) ^ 2 / a + a * r ^ 2
      linarith [abs_nonneg r, abs_nonneg (b * r), abs_mul b r, neg_abs_le (b * r)]⟩
  have T : Tendsto (fun x => ∫ t in (0 : ℝ)..x, exp (-t ^ 2)) atTop (𝓝 (√π / 2)) := by
    have := intervalIntegral_tendsto_integral_Ioi 0 (integrable_exp_neg_mul_sq one_pos).integrableOn tendsto_id
    --> this : Tendsto (fun i => ∫ (x : ℝ) in 0..id i, rexp (-1 * x ^ 2)) atTop (𝓝 (∫ (x : ℝ) in Set.Ioi 0, rexp (-1 * x ^ 2) ∂volume))
    rw [integral_gaussian_Ioi] at this; /-> this : Tendsto (fun i => ∫ (x : ℝ) in 0..id i, rexp (-1 * x ^ 2)) atTop (𝓝 (√(π / 1) / 2)) -/ simpa using this
  have I0 : HI (ray 0) (fun r => exp (-a * r ^ 2 + -b * r)) _ := ⟨d.int.integrableOn, integral_Ioi_of_hasDerivAt_of_tendsto'
    (fun r _ => ((((show Continuous fun t : ℝ => exp (-t ^ 2) by fun_prop).integral_hasStrictDerivAt 0 _).hasDerivAt.comp r
      (((hasDerivAt_id' r).const_mul √a).add_const (b / (2 * √a)))).const_mul (exp (b ^ 2 / (4 * a)) / √a)).congr_deriv (by rw [e]; /-> r : ℝ;  x✝ : r ∈ Set.Ici 0  ⊢ rexp (b ^ 2 / (4 * a)) / √a * (rexp (-(√a * r + b / (2 * √a)) ^ 2) * (√a * 1)) = rexp (b ^ 2 / (4 * a)) * rexp (-(√a * r + b / (2 * √a)) ^ 2) -/ field_simp))
    d.int.integrableOn ((T.comp (tendsto_atTop_add_const_right _ (b / (2 * √a)) (tendsto_id.const_mul_atTop s0))).const_mul (exp (b ^ 2 / (4 * a)) / √a))⟩
  --> I0 : HI (ray 0) (fun r => rexp (-a * r ^ 2 + -b * r)) (rexp (b ^ 2 / (4 * a)) / √a * (√π / 2) - rexp (b ^ 2 / (4 * a)) / √a * ((fun u => ∫ (x : ℝ) in 0..u, rexp (-x ^ 2)) ∘ fun x => √a * x + b / (2 * √a)) 0)
  have J := ray_ftc (F' := fun r => (2 * a + b ^ 2 + -4 * a ^ 2 * r ^ 2) * exp (-a * r ^ 2 + -b * r)) (fun r => ((((hasDerivAt_id' r).const_mul (2 * a)).add_const (-b)).fun_mul
    (((hasDerivAt_pow 2 r).const_mul (-a)).fun_add ((hasDerivAt_id' r).const_mul (-b))).exp).congr_deriv (by norm_num; /-> r : ℝ  ⊢ 2 * a * rexp (-(a * r ^ 2) + -(b * r)) + (2 * a * r + -b) * (rexp (-(a * r ^ 2) + -(b * r)) * (-(a * (2 * r)) + -b)) = (2 * a + b ^ 2 + -(4 * a ^ 2 * r ^ 2)) * rexp (-(a * r ^ 2) + -(b * r)) -/ ring))
    ((((Tame.const _).mul tame_id).add (.const _)).dec d) (((Tame.const _).add ((Tame.const _).mul (tame_id.pow 2))).dec d) 0
  --> J : HI (ray 0) (fun r => (2 * a + b ^ 2 + -4 * a ^ 2 * r ^ 2) * rexp (-a * r ^ 2 + -b * r)) (-((2 * a * 0 + -b) * rexp (-a * 0 ^ 2 + -b * 0)))
  refine (((I0.smul ((2 * a + b ^ 2) / (4 * a ^ 2))).sub (J.smul (1 / (4 * a ^ 2)))).space (fun r => exp (-a * r ^ 2) * exp (-b * r))
    fun r _ => by rw [← exp_add]; field_simp; ring).2.trans ?_
  --> ⊢ 4 * π * ((2 * a + b ^ 2) / (4 * a ^ 2) * (rexp (b ^ 2 / (4 * a)) / √a * (√π / 2) - rexp (b ^ 2 / (4 * a)) / √a * ((fun u => ∫ (x : ℝ) in 0..u, rexp (-x ^ 2)) ∘ fun x => √a * x + b / (2 * √a)) 0) - 1 / (4 * a ^ 2) * -((2 * a * 0 + -b) * rexp (-a * 0 ^ 2 + -b * 0))) = ovl a b
  simp only [ovl, Numerics.erf, Function.comp, mul_zero, zero_add, ne_eq, OfNat.ofNat_ne_zero, not_false_eq_true, zero_pow, exp_zero]
  field_simp
def gy (a b : ℝ) (y : Y) : ℝ := gw a y.1 * gw b y.2
lemma dec_gy {a b : ℝ} (a0 : 0 < a) (b0 : 0 < b) : Dec (gy a b) := (sm_gw a0).dec.prod (sm_gw b0).dec
lemma fit_error {m : ℝ} (m0 : 0 < m) {n : ℕ} {a b : ℕ → ℝ} (a0 : ∀ i, 0 < a i) (b0 : ∀ i, 0 < b i) (c : ℕ → ℝ) :
    n2 (fun y => Ph m y - lc n c (fun i => gy (a i) (b i)) y) = NN m - 2 * ∑ i ∈ range n, c i * (ovl (a i) (1 / 2) * ovl (b i) (m / 2))
      + ∑ i ∈ range n, ∑ j ∈ range n, c i * (mom 1 (a i + a j) * mom 1 (b i + b j)) * c j := by
  have l (i : ℕ) (_ : i < n) := (dec_gy (a0 i) (b0 i)).l2
  --> l : ∀ i < n, L2 (gy (a i) (b i))
  have g {s t : ℝ} (s0 : 0 < s) (t0 : 0 < t) : ∫ v, gw s v * gw t v = mom 1 (s + t) :=
    ((mom_int (add_pos s0 t0) 1).congr (ae_space fun v h => by simp only [gw, ← exp_add, pow_one, div_self h.ne']; ring_nf) rfl).2
  have P (f g h k : Space → ℝ) : ip (fun y : Y => f y.1 * g y.2) (fun y => h y.1 * k y.2) = (∫ v, f v * h v) * ∫ v, g v * k v := by
    refine Eq.trans ?_ (integral_prod_mul (μ := volume) (ν := volume) (fun v => f v * h v) fun v => g v * k v)
    --> ⊢ … = ∫ (z : Space × Space), f z.1 * h z.1 * (g z.2 * k z.2) ∂volume.prod volume
    exact integral_congr_ae (.of_forall fun y => mul_mul_mul_comm _ _ _ _)
  have e1 (i : ℕ) : ip (gy (a i) (b i)) (Ph m) = _ := (P (gw (a i)) (gw (b i)) (fun v => exp (-(1 / 2) * ‖v‖)) fun v => exp (-(m / 2) * ‖v‖)).trans (by rw [ovl_int (a0 i), ovl_int (b0 i)])
  --> e1 : ∀ (i : ℕ), ip (gy (a i) (b i)) (Ph m) = ovl (a i) (1 / 2) * ovl (b i) (m / 2)
  have e2 (i j : ℕ) : ip (gy (a i) (b i)) (gy (a j) (b j)) = _ := (P (gw (a i)) (gw (b i)) (gw (a j)) (gw (b j))).trans (by rw [g (a0 i) (a0 j), g (b0 i) (b0 j)])
  --> e2 : ∀ (i j : ℕ), ip (gy (a i) (b i)) (gy (a j) (b j)) = mom 1 (a i + a j) * mom 1 (b i + b j)
  have := n2_add ((L2.sum fun i h => (l i h).smul (c i)).smul (-1)) (dec_ph m0).l2
  --> this : (n2 fun x => -1 * ∑ i ∈ range n, c i * gy (a i) (b i) x + Ph m x) = (n2 fun x => -1 * ∑ i ∈ range n, c i * gy (a i) (b i) x) + 2 * ip (fun x => -1 * ∑ i ∈ range n, c i * gy (a i) (b i) x) (Ph m) + n2 (Ph m)
  rw [n2_smul, ip_smul, n2_ph m0, ip_sum c l (dec_ph m0).l2, ← ip_self fun x => ∑ i ∈ range n, _, ip_sums c c l l] at this
  --> this : … = (-1) ^ 2 * ∑ i ∈ range n, ∑ j ∈ range n, c i * ip (gy (a i) (b i)) (gy (a j) (b j)) * c j + 2 * (-1 * ∑ i ∈ range n, c i * ip (gy (a i) (b i)) (Ph m)) + NN m
  simp only [e1, e2, neg_one_mul, neg_add_eq_sub] at this
  --> this : (n2 fun x => Ph m x - …) = (-1) ^ 2 * ∑ x ∈ range n, ∑ x_1 ∈ range n, c x * (mom 1 (a x + a x_1) * mom 1 (b x + b x_1)) * c x_1 + 2 * -∑ x ∈ range n, c x * (ovl (a x) (1 / 2) * ovl (b x) (m / 2)) + NN m
  exact this.trans (by ring)

/-! ## The sums of squares -/
section Sos
open Numerics (aln ald wn one nmon nall nrad ex up dn rex ridx nblk nterm nbas kind mon own sg shf cutv nh side gram tgt code agg nid nvb nsb vb sb
  scale kap mass gain chi chisc nrel rel lam sig beta field along rsid rrel total mix delta)

lemma ald_pos : 0 < ald := by norm_num [Numerics.ald]
lemma aln_eq : aln = ald * al := by norm_num [Numerics.ald, Numerics.aln, al, partnerMass]
lemma al_eq : Numerics.al = al := by rw [Numerics.al, aln_eq, mul_div_cancel_left₀ _ ald_pos.ne']
lemma gam_eq : Numerics.gam = gam := rfl
lemma chg_eq : Numerics.chg = chg := rfl
lemma wn_eq (a k : ℕ) : wn a k = ald * w a k := by unfold Numerics.wn w; rw [aln_eq]; split_ifs <;> ring

def sv (x : X) (a : ℕ) : ℝ := if a < 6 then (1 + rr a x / 4)⁻¹ else 1
def rv (x : X) (a : ℕ) : ℝ := if a < 6 then rr a x / 4 else 1
def mo (z e : ℕ → ℝ) : ℝ := exp (∑ v ∈ range 6, e v * log (z v))
def ev (p : ℕ → ℝ) (x : X) : ℝ := ∑ g ∈ range nmon, p g * mo (sv x) (ex g)
def dev (k : ℕ) (i : Fin 3) (p : ℕ → ℝ) (x : X) : ℝ := ∑ b ∈ range 6, -(w b k / 4) * nn b i x * (sv x b * ev (fun g => ex g b * p g) x)

lemma sv_pos (x : X) (a : ℕ) : 0 < sv x a := by have := rr_nonneg a x; unfold sv; /-> this : 0 ≤ rr a x  ⊢ 0 < if a < 6 then (1 + rr a x / 4)⁻¹ else 1 -/ split_ifs <;> positivity
lemma sv_le (x : X) (a : ℕ) : sv x a ≤ 1 := by
  unfold sv; split_ifs; /-> h✝ : a < 6  ⊢ (1 + rr a x / 4)⁻¹ ≤ 1 -/ exacts [inv_le_one_of_one_le₀ (by linarith [rr_nonneg a x]), le_rfl]
lemma rv_pos {x : X} (o : Om x) (a : ℕ) : 0 < rv x a := by have := o.pos a; unfold rv; /-> this : 0 < rr a x  ⊢ 0 < if a < 6 then rr a x / 4 else 1 -/ split_ifs <;> positivity
lemma mo_congr (z : ℕ → ℝ) {e f : ℕ → ℝ} (h : ∀ v < 6, e v = f v) : mo z e = mo z f :=
  congrArg exp (sum_congr rfl fun v hv => by rw [h v (mem_range.1 hv)])
lemma mo_add (z e f : ℕ → ℝ) : mo z (fun v => e v + f v) = mo z e * mo z f := by simp only [mo, add_mul, sum_add_distrib, exp_add]
lemma mo_sub (z e f : ℕ → ℝ) : mo z (fun v => e v - f v) = mo z e / mo z f := by simp only [mo, sub_mul, sum_sub_distrib, exp_sub]
lemma mo_nat (z e : ℕ → ℝ) (n : ℕ) : mo z (fun v => n * e v) = mo z e ^ n := by simp only [mo, mul_assoc, ← mul_sum, exp_nat_mul]
lemma mo_sv (x : X) (a : ℕ) : mo (sv x) (fun v => one v a) = sv x a := by
  by_cases h : a < 6
  --> h : a < 6
  · simp [mo, Numerics.one, h, exp_log (sv_pos x a)]
  --> h : ¬a < 6
  · simp [mo, Numerics.one, h, sv]
lemma mo_rv {x : X} (o : Om x) (a : ℕ) : mo (rv x) (fun v => one v a) = rv x a := by
  by_cases h : a < 6
  --> h : a < 6
  · simp [mo, Numerics.one, h, exp_log (rv_pos o a)]
  --> h : ¬a < 6
  · simp [mo, Numerics.one, h, rv]
lemma ev_add (p q : ℕ → ℝ) (x : X) : ev (fun g => p g + q g) x = ev p x + ev q x := by simp only [ev, add_mul, sum_add_distrib]
lemma ev_smul (c : ℝ) (p : ℕ → ℝ) (x : X) : ev (fun g => c * p g) x = c * ev p x := by simp only [ev, mul_assoc, mul_sum]
lemma ev_congr {p q : ℕ → ℝ} (h : ∀ g < nmon, p g = q g) (x : X) : ev p x = ev q x :=
  sum_congr rfl fun v hv => by rw [h v (mem_range.1 hv)]
lemma ev_one (f : Facts) (x : X) : ev (fun g => one g 0) x = 1 := by
  simp [ev, Numerics.one, f.1.1, mo_congr _ f.1.2]; /-> ⊢ (mo (sv x) fun v => 0) = 1 -/ simp [mo]

lemma mo_eq (e : ℕ → ℝ) (x : X) : mo (sv x) e = exp (∑ v ∈ range 6, -e v * log (1 + rr v x / 4)) :=
  congrArg exp (sum_congr rfl fun v hv => by simp [sv, mem_range.1 hv])
lemma tame_sv (a : ℕ) : Tame fun x => sv x a :=
  tame_bdd (C := 1) (by unfold sv; split_ifs <;> fun_prop) fun x => by rw [norm_of_nonneg (sv_pos x a).le]; /-> ⊢ sv x a ≤ 1 -/ exact sv_le x a
lemma tame_ev (p : ℕ → ℝ) : Tame (ev p) := by
  have t (e : ℝ) (v : ℕ) : Tame fun x => exp (e * log (1 + rr v x / 4)) := by
    refine ⟨Measurable.aestronglyMeasurable (by fun_prop), fun ε hε => ?_⟩
    --> ε : ℝ;  hε : 0 < ε
    --> ⊢ ∃ C, ∀ᵐ (x : X), |(fun x => rexp (e * log (1 + rr v x / 4))) x| ≤ C * rexp (ε * ‖x‖)
    obtain ⟨C, h⟩ := (((Tame.const 1).add ((tame_rr v).mul (.const 4⁻¹))).pow ⌈e⌉₊).2 ε hε
    --> C : ℝ;  h : ∀ᵐ (x : X), |(fun x => (1 + rr v x * 4⁻¹) ^ ⌈e⌉₊) x| ≤ C * rexp (ε * ‖x‖)
    refine ⟨C, h.mono fun x h => le_trans ?_ ((le_abs_self _).trans h)⟩
    --> x : X;  h : |(fun x => (1 + rr v x * 4⁻¹) ^ ⌈e⌉₊) x| ≤ C * rexp (ε * ‖x‖)
    --> ⊢ |(fun x => rexp (e * log (1 + rr v x / 4))) x| ≤ (fun x => (1 + rr v x * 4⁻¹) ^ ⌈e⌉₊) x
    have : 1 ≤ 1 + rr v x / 4 := by linarith [rr_nonneg v x]
    dsimp only
    --> ⊢ |rexp (e * log (1 + rr v x / 4))| ≤ (1 + rr v x * 4⁻¹) ^ ⌈e⌉₊
    rw [abs_exp, mul_comm e, ← rpow_def_of_pos (by linarith), ← rpow_natCast]
    --> ⊢ (1 + rr v x / 4) ^ e ≤ (1 + rr v x * 4⁻¹) ^ ↑⌈e⌉₊
    exact rpow_le_rpow_of_exponent_le this (Nat.le_ceil e)
  refine .sum fun g _ => (Tame.const _).mul ?_
  --> g : ℕ;  x✝ : g < nmon  ⊢ Tame fun x => mo (sv x) (ex g)
  simp only [mo_eq, sum6, exp_add]
  --> ⊢ Tame fun x => rexp (-ex g 0 * log (1 + rr 0 x / 4)) * rexp (-ex g 1 * log (1 + rr 1 x / 4)) * rexp (-ex g 2 * log (1 + rr 2 x / 4)) * rexp (-ex g 3 * log (1 + rr 3 x / 4)) * rexp (-ex g 4 * log (1 + rr 4 x / 4)) * rexp (-ex g 5 * log (1 + rr 5 x / 4))
  exact (((((t _ _).mul (t _ _)).mul (t _ _)).mul (t _ _)).mul (t _ _)).mul (t _ _)
lemma hd_ev (k : ℕ) (i : Fin 3) (p : ℕ → ℝ) : HD k i (ev p) (dev k i p) := by
  have d (e : ℕ → ℝ) : HD k i (fun x => mo (sv x) e) fun x => ∑ b ∈ range 6, -(w b k / 4) * nn b i x * sv x b * e b * mo (sv x) e := by
    simp only [mo_eq]
    --> ⊢ HD k i (fun x => rexp (∑ v ∈ range 6, -e v * log (1 + rr v x / 4))) fun x => ∑ x_1 ∈ range 6, -(w x_1 k / 4) * nn x_1 i x * sv x x_1 * e x_1 * rexp (∑ v ∈ range 6, -e v * log (1 + rr v x / 4))
    refine ((HD.sum (n := 6) fun v _ => ((hd_rr v).comp fun x o => (((hasDerivAt_id' (rr v x)).div_const 4).const_add 1).log
      (by have := o.pos v; positivity)).smul (-e v)).comp fun x _ => hasDerivAt_exp _).to fun x o => ?_
    --> x : X;  o : Om x
    --> ⊢ rexp (∑ j ∈ range 6, -e j * log (1 + rr j x / 4)) * ∑ j ∈ range 6, -e j * (1 / 4 / (1 + rr j x / 4) * (w j k * nn j i x)) = …
    rw [mul_sum]; /-> ⊢ ∑ i_1 ∈ range 6, … * (-e i_1 * (1 / 4 / (1 + rr i_1 x / 4) * (w i_1 k * nn i_1 i x))) = … -/ exact sum_congr rfl fun v hv => by rw [sv, if_pos (mem_range.1 hv)]; /-> v : ℕ;  hv : v ∈ range 6  ⊢ … * (-e v * (1 / 4 / (1 + rr v x / 4) * (w v k * nn v i x))) = -(w v k / 4) * nn v i x * (1 + rr v x / 4)⁻¹ * e v * … -/ ring
  refine (HD.sum fun g _ => (d (ex g)).smul (p g)).to fun x _ => ?_
  --> x : X;  x✝ : Om x
  --> ⊢ ∑ j ∈ range nmon, p j * ∑ b ∈ range 6, -(w b k / 4) * nn b i x * sv x b * ex j b * mo (sv x) (ex j) = dev k i p x
  simp only [dev, ev, mul_sum]
  --> ⊢ ∑ x_1 ∈ range nmon, ∑ i_1 ∈ range 6, p x_1 * (-(w i_1 k / 4) * nn i_1 i x * sv x i_1 * ex x_1 i_1 * mo (sv x) (ex x_1)) = ∑ x_1 ∈ range 6, ∑ i_1 ∈ range nmon, -(w x_1 k / 4) * nn x_1 i x * (sv x x_1 * (ex i_1 x_1 * p i_1 * mo (sv x) (ex i_1)))
  rw [sum_comm]; /-> ⊢ ∑ y ∈ range 6, ∑ x_1 ∈ range nmon, p x_1 * (-(w y k / 4) * nn y i x * sv x y * ex x_1 y * mo (sv x) (ex x_1)) = … -/ exact sum_congr rfl fun _ _ => sum_congr rfl fun _ _ => by ring
lemma tame_dev (k : ℕ) (i : Fin 3) (p : ℕ → ℝ) : Tame (dev k i p) :=
  .sum fun b _ => ((Tame.const _).mul (tame_nn b i)).mul ((tame_sv b).mul (tame_ev _))
lemma mult_ev (p : ℕ → ℝ) : Mult (ev p) := by
  refine ⟨tame_ev p, fun x o => ?_, fun k i => ⟨_, hd_ev k i p, tame_dev k i p⟩⟩
  --> x : X;  o : Om x  ⊢ ContDiffAt ℝ 1 (ev p) x
  unfold ev; simp only [mo_eq]
  --> ⊢ ContDiffAt ℝ 1 (fun x => ∑ x_1 ∈ range nmon, p x_1 * rexp (∑ v ∈ range 6, -ex x_1 v * log (1 + rr v x / 4))) x
  exact .sum fun g _ => contDiffAt_const.mul (ContDiffAt.exp (.sum fun v _ => contDiffAt_const.mul
    ((contDiffAt_const.add ((rr_smooth o v).div_const 4)).log (by have := o.pos v; /-> g : ℕ;  x✝¹ : g ∈ range nmon;  v : ℕ;  x✝ : v ∈ range 6;  this : 0 < rr v x  ⊢ 1 + rr v x / 4 ≠ 0 -/ positivity))))

lemma ev_shift (f : Facts) {e : ℕ} (he : e < 7) (p : ℕ → ℝ) (x : X) :
    ∑ g ∈ range nall, (if dn e g < nmon then p (dn e g) else 0) * mo (sv x) (ex g) = sv x e * ev p x := by
  have u := f.2.1 e he
  --> u : ∀ g < nmon, up e g < nall ∧ dn e (up e g) = g ∧ ∀ v < 6, ex (up e g) v = ex g v + one v e
  simp only [ite_mul, zero_mul]
  --> ⊢ (∑ x_1 ∈ range nall, if dn e x_1 < nmon then p (dn e x_1) * mo (sv x) (ex x_1) else 0) = sv x e * ev p x
  rw [← sum_filter, ev, mul_sum]
  --> ⊢ ∑ a ∈ range nall with dn e a < nmon, p (dn e a) * mo (sv x) (ex a) = ∑ i ∈ range nmon, sv x e * (p i * mo (sv x) (ex i))
  refine (sum_nbij' (up e) (dn e) (fun g hg => ?_) (by simp) (fun g hg => (u g (mem_range.1 hg)).2.1) (fun g hg => ?_) fun g hg => ?_).symm
  --> g : ℕ;  hg : g ∈ range nmon  ⊢ up e g ∈ {a ∈ range nall | dn e a < nmon}
  · have := u g (mem_range.1 hg); /-> this : up e g < nall ∧ dn e (up e g) = g ∧ ∀ v < 6, ex (up e g) v = ex g v + one v e -/ simp [this.1, this.2.1, mem_range.1 hg]
  --> g : ℕ;  hg : g ∈ {a ∈ range nall | dn e a < nmon}  ⊢ up e (dn e g) = g
  · rw [mem_filter, mem_range] at hg; /-> hg : g < nall ∧ dn e g < nmon -/ exact (f.2.2.1 e he g hg.1).resolve_left (not_le.2 hg.2)
  --> g : ℕ;  hg : g ∈ range nmon
  --> ⊢ sv x e * (p g * mo (sv x) (ex g)) = p (dn e (up e g)) * mo (sv x) (ex (up e g))
  · have := u g (mem_range.1 hg); rw [this.2.1, mo_congr _ this.2.2, mo_add, mo_sv]; /-> this : up e g < nall ∧ dn e (up e g) = g ∧ ∀ v < 6, ex (up e g) v = ex g v + one v e  ⊢ sv x e * (p g * mo (sv x) (ex g)) = p g * (mo (sv x) (ex g) * sv x e) -/ ring

def Has (x : X) (A : ℕ → ℕ → ℝ) (v : ℝ) : Prop := ∑ r ∈ range nrad, mo (rv x) (rex r) * ∑ g ∈ range nall, A r g * mo (sv x) (ex g) = v
lemma Has.add {x : X} {A B : ℕ → ℕ → ℝ} {u v : ℝ} (a : Has x A u) (b : Has x B v) : Has x (fun r g => A r g + B r g) (u + v) := by
  unfold Has at *; /-> a : ∑ r ∈ range nrad, mo (rv x) (rex r) * ∑ g ∈ range nall, A r g * mo (sv x) (ex g) = u;  b : ∑ r ∈ range nrad, mo (rv x) (rex r) * ∑ g ∈ range nall, B r g * mo (sv x) (ex g) = v  ⊢ ∑ r ∈ range nrad, mo (rv x) (rex r) * ∑ g ∈ range nall, (fun r g => A r g + B r g) r g * mo (sv x) (ex g) = u + v -/ simp only [add_mul, mul_add, sum_add_distrib, a, b]
lemma Has.sum {x : X} {n : ℕ} {A : ℕ → ℕ → ℕ → ℝ} {u : ℕ → ℝ} (a : ∀ i < n, Has x (A i) (u i)) :
    Has x (fun r g => ∑ i ∈ range n, A i r g) (∑ i ∈ range n, u i) := by
  induction n with
  --> a : ∀ i < 0, Has x (A i) (u i)  ⊢ Has x (fun r g => ∑ i ∈ range 0, A i r g) (∑ i ∈ range 0, u i)
  | zero => simp [Has]
  --> ih : (∀ i < n, Has x (A i) (u i)) → Has x (fun r g => ∑ i ∈ range n, A i r g) (∑ i ∈ range n, u i)
  --> a : ∀ i < n + 1, Has x (A i) (u i)
  --> ⊢ Has x (fun r g => ∑ i ∈ range (n + 1), A i r g) (∑ i ∈ range (n + 1), u i)
  | succ n ih => simp only [sum_range_succ]; /-> ⊢ Has x (fun r g => ∑ i ∈ range n, A i r g + A n r g) (∑ i ∈ range n, u i + u n) -/ exact (ih fun i hi => a i (by omega)).add (a n (by omega))
lemma Has.to {x : X} {A : ℕ → ℕ → ℝ} {u : ℝ} (a : Has x A u) (v : ℝ) (e : u = v) : Has x A v := e ▸ a
lemma has_term (f : Facts) {x : X} (o : Om x) (a b c d e : ℕ) (p : ℕ → ℝ) (hr : ridx a b c d < nrad) (h : a < 7 ∧ b < 7 ∧ c < 7 ∧ d < 7 ∧ e < 7) :
    Has x (fun r g => if ridx a b c d = r ∧ dn e g < nmon then p (dn e g) else 0) (rv x c * rv x d / rv x a / rv x b * (sv x e * ev p x)) := by
  rw [Has, sum_eq_single_of_mem _ (mem_range.2 hr) fun r _ h => by simp [h.symm]]
  --> ⊢ mo (rv x) (rex (ridx a b c d)) * ∑ g ∈ range nall, (if ridx a b c d = ridx a b c d ∧ dn e g < nmon then p (dn e g) else 0) * mo (sv x) (ex g) = rv x c * rv x d / rv x a / rv x b * (sv x e * ev p x)
  simp only [true_and]
  --> ⊢ mo (rv x) (rex (ridx a b c d)) * ∑ x_1 ∈ range nall, (if dn e x_1 < nmon then p (dn e x_1) else 0) * mo (sv x) (ex x_1) = …
  rw [ev_shift f h.2.2.2.2, mo_congr _ ((f.2.2.2.1 a h.1 b h.2.1 c h.2.2.1 d h.2.2.2.1).resolve_left (not_le.2 hr))]
  --> ⊢ (mo (rv x) fun v => one v c + one v d - one v a - one v b) * (sv x e * ev p x) = …
  simp only [mo_add, mo_sub, mo_rv o]

lemma scatter {n : ℕ} (s : Finset ℕ) (t : ℕ → ℕ) (h : ∀ u ∈ s, t u < n) (c F : ℕ → ℝ) :
    ∑ i ∈ range n, F i * ∑ u ∈ s, (if t u = i then c u else 0) = ∑ u ∈ s, F (t u) * c u := by
  simp only [mul_sum]; rw [sum_comm]; /-> ⊢ (∑ y ∈ s, ∑ x ∈ range n, F x * if t y = x then c y else 0) = ∑ u ∈ s, F (t u) * c u -/ exact sum_congr rfl fun u hu => by simp [h u hu]
lemma ev_sum (s : Finset ℕ) (p : ℕ → ℕ → ℝ) (x : X) : ev (fun g => ∑ u ∈ s, p u g) x = ∑ u ∈ s, ev (p u) x := by
  simp only [ev, sum_mul]; /-> ⊢ ∑ x_1 ∈ range nmon, ∑ i ∈ s, p i x_1 * mo (sv x) (ex x_1) = ∑ u ∈ s, ∑ g ∈ range nmon, p u g * mo (sv x) (ex g) -/ exact sum_comm

lemma block_pos (f : Facts) {b : ℕ} (hb : b < nblk) (x : X) (z : ℕ → ℝ) :
    0 ≤ ∑ s ∈ range 11, ∑ t ∈ range 11, z s * z t * ev (agg b s t) x := by
  obtain ⟨h1, h2, h3, h4⟩ := f.2.2.2.2.2.1 b hb
  --> h1 : nh b < 3;  h2 : Numerics.psd (nbas b) fun i j => gram b i j
  --> h3 : ∀ u < nterm b, own b u < nbas b ∧ kind b u < 11
  --> h4 : ∀ u < nterm b, ∀ v < nterm b, ∀ h < nh b, tgt b u v h < nmon ∧ Numerics.supp b (tgt b u v h) ≠ 0 ∧ ∀ a < 6, ex (tgt b u v h) a = mon b u a + mon b v a + shf b a + ↑h * one a (cutv b)
  let y (u : ℕ) := sg b u * z (kind b u) * mo (sv x) (mon b u)
  have P := h2 fun i => ∑ u ∈ range (nterm b), if own b u = i then y u else 0
  --> P : 0 ≤ ∑ i ∈ range (nbas b), ∑ j ∈ range (nbas b), (∑ u ∈ range (nterm b), if own b u = i then y u else 0) * (fun i j => gram b i j) i j * ∑ u ∈ range (nterm b), if own b u = j then y u else 0
  have o (u : ℕ) (hu : u ∈ range (nterm b)) := (h3 u (mem_range.1 hu)).1
  --> o : ∀ u ∈ range (nterm b), own b u < nbas b
  simp only [scatter _ _ o] at P
  --> P : 0 ≤ ∑ x ∈ range (nbas b), ∑ u ∈ range (nterm b), (∑ u ∈ range (nterm b), if own b u = x then y u else 0) * gram b x (own b u) * y u
  simp only [mul_assoc, ← mul_sum] at P
  --> P : 0 ≤ ∑ x ∈ range (nbas b), … * ∑ i ∈ range (nterm b), gram b x (own b i) * y i
  simp only [mul_comm (∑ u ∈ range (nterm b), ite _ _ _), scatter _ _ o] at P
  --> P : 0 ≤ ∑ u ∈ range (nterm b), (∑ i ∈ range (nterm b), gram b (own b u) (own b i) * y i) * y u
  have Q : 0 ≤ ∑ h ∈ range (nh b), (-sv x (cutv b)) ^ h := by
    generalize nh b = n at h1
    --> n : ℕ;  h1 : n < 3  ⊢ 0 ≤ ∑ h ∈ range n, (-sv x (cutv b)) ^ h
    interval_cases n <;> simp [sum_range_succ, sv_le]
  refine (mul_nonneg (mul_nonneg (exp_pos _).le Q : 0 ≤ mo (sv x) (shf b) * _) P).trans_eq ?_
  --> ⊢ (mo (sv x) (shf b) * ∑ h ∈ range (nh b), (-sv x (cutv b)) ^ h) * ∑ u ∈ range (nterm b), (∑ i ∈ range (nterm b), gram b (own b u) (own b i) * y i) * y u = …
  have e (s t : ℕ) : agg b s t = fun g => ∑ u ∈ range (nterm b), ∑ h ∈ range (nh b), ∑ v ∈ range (nterm b),
      if tgt b u v h = g then if kind b v = t then if kind b u = s then sg b u * gram b (own b u) (own b v) * sg b v * (-1) ^ h else 0 else 0 else 0 := by
    ext g
    --> g : ℕ  ⊢ agg b s t g = …
    by_cases z : Numerics.supp b g = 0
    --> z : Numerics.supp b g = 0
    · exact (if_pos z).trans (sum_eq_zero fun u hu => sum_eq_zero fun h hh => sum_eq_zero fun v hv => if_neg fun (q : tgt b u v h = g) =>
        (h4 u (mem_range.1 hu) v (mem_range.1 hv) h (mem_range.1 hh)).2.1 (q ▸ z)).symm
    --> z : ¬Numerics.supp b g = 0
    refine (if_neg z).trans (sum_congr rfl fun u _ => ?_)
    --> u : ℕ;  x✝ : u ∈ range (nterm b)
    --> ⊢ (if kind b u = s ∧ (∑ h ∈ range (nh b), ∑ v ∈ range (nterm b), if kind b v = t ∧ tgt b u v h = g then 1 else 0) ≠ 0 then ∑ h ∈ range (nh b), ∑ v ∈ range (nterm b), if kind b v = t ∧ tgt b u v h = g then … else 0 else 0) = ∑ h ∈ range (nh b), ∑ v ∈ range (nterm b), if tgt b u v h = g then if kind b v = t then if kind b u = s then sg b u * gram b (own b u) (own b v) * sg b v * (-1) ^ h else 0 else 0 else 0
    by_cases k : kind b u = s
    --> k : kind b u = s
    · simp only [k, true_and, if_true, ← ite_and, and_comm (a := tgt _ _ _ _ = g)]
      --> ⊢ (if … then … else 0) = ∑ h ∈ range (nh b), ∑ v ∈ range (nterm b), if kind b v = t ∧ tgt b u v h = g then … else 0
      refine ite_eq_left_iff.2 fun c => (sum_eq_zero fun h hh => sum_eq_zero fun v hv => if_neg fun q => ?_).symm
      --> c : ¬(∑ h ∈ range (nh b), ∑ v ∈ range (nterm b), if kind b v = t ∧ tgt b u v h = g then 1 else 0) ≠ 0
      --> h : ℕ;  hh : h ∈ range (nh b);  v : ℕ;  hv : v ∈ range (nterm b);  q : kind b v = t ∧ tgt b u v h = g
      --> ⊢ False
      simpa [q] using sum_eq_zero_iff.1 (sum_eq_zero_iff.1 (not_not.1 c) h hh) v hv
    --> k : ¬kind b u = s
    · simp [k]
  simp only [e, ev_sum]
  --> ⊢ … = ∑ x_1 ∈ range 11, ∑ x_2 ∈ range 11, z x_1 * z x_2 * ∑ x_3 ∈ range (nterm b), ∑ x_4 ∈ range (nh b), ∑ u ∈ range (nterm b), ev (fun g => if tgt b x_3 u x_4 = g then if kind b u = x_2 then if kind b x_3 = x_1 then sg b x_3 * gram b (own b x_3) (own b u) * sg b u * (-1) ^ x_4 else 0 else 0 else 0) x
  rw [← sum_product', mul_sum (s := range (nterm b))]
  --> ⊢ ∑ i ∈ range (nterm b), … * ((∑ i_1 ∈ range (nterm b), gram b (own b i) (own b i_1) * y i_1) * y i) = ∑ x_1 ∈ range 11 ×ˢ range 11, z x_1.1 * z x_1.2 * ∑ x_2 ∈ range (nterm b), ∑ x_3 ∈ range (nh b), ∑ u ∈ range (nterm b), ev (fun g => if tgt b x_2 u x_3 = g then if kind b u = x_1.2 then if kind b x_2 = x_1.1 then sg b x_2 * gram b (own b x_2) (own b u) * sg b u * (-1) ^ x_3 else 0 else 0 else 0) x
  conv_rhs => simp only [mul_sum]
  --> ⊢ … = ∑ x_1 ∈ range 11 ×ˢ range 11, ∑ x_2 ∈ range (nterm b), ∑ x_3 ∈ range (nh b), ∑ i ∈ range (nterm b), z x_1.1 * z x_1.2 * ev (fun g => if tgt b x_2 i x_3 = g then if kind b i = x_1.2 then if kind b x_2 = x_1.1 then sg b x_2 * gram b (own b x_2) (own b i) * sg b i * (-1) ^ x_3 else 0 else 0 else 0) x
  rw [sum_comm]; refine sum_congr rfl fun u hu => ?_
  --> u : ℕ;  hu : u ∈ range (nterm b)
  --> ⊢ … * ((∑ i ∈ range (nterm b), gram b (own b u) (own b i) * y i) * y u) = ∑ x_1 ∈ range 11 ×ˢ range 11, ∑ x_2 ∈ range (nh b), ∑ i ∈ range (nterm b), z x_1.1 * z x_1.2 * ev (fun g => if tgt b u i x_2 = g then if kind b i = x_1.2 then if kind b u = x_1.1 then sg b u * gram b (own b u) (own b i) * sg b i * (-1) ^ x_2 else 0 else 0 else 0) x
  rw [sum_comm, mul_sum, sum_mul]; refine sum_congr rfl fun h hh => ?_
  --> h : ℕ;  hh : h ∈ range (nh b)
  --> ⊢ mo (sv x) (shf b) * (-sv x (cutv b)) ^ h * … = ∑ x_1 ∈ range 11 ×ˢ range 11, ∑ i ∈ range (nterm b), z x_1.1 * z x_1.2 * ev (fun g => if tgt b u i h = g then if kind b i = x_1.2 then if kind b u = x_1.1 then … * (-1) ^ h else 0 else 0 else 0) x
  rw [sum_comm, sum_mul, mul_sum]; refine sum_congr rfl fun v hv => ?_
  --> v : ℕ;  hv : v ∈ range (nterm b)
  --> ⊢ … * (gram b (own b u) (own b v) * y v * y u) = ∑ x_1 ∈ range 11 ×ˢ range 11, z x_1.1 * z x_1.2 * ev (fun g => if tgt b u v h = g then if kind b v = x_1.2 then if kind b u = x_1.1 then sg b u * gram b (own b u) (own b v) * sg b v * (-1) ^ h else 0 else 0 else 0) x
  rw [mem_range] at hu hv hh
  --> hu : u < nterm b;  hh : h < nh b;  hv : v < nterm b
  obtain ⟨t1, -, t2⟩ := h4 u hu v hv h hh
  --> t1 : tgt b u v h < nmon
  --> t2 : ∀ a < 6, ex (tgt b u v h) a = mon b u a + mon b v a + shf b a + ↑h * one a (cutv b)
  simp only [sum_product, ev, ite_mul, zero_mul, mul_ite, mul_zero, sum_ite_eq, mem_range, t1, (h3 u hu).2, (h3 v hv).2, if_true]
  --> ⊢ … = z (kind b u) * z (kind b v) * (… * mo (sv x) (ex (tgt b u v h)))
  rw [mo_congr _ t2, mo_add, mo_add, mo_add, mo_nat, mo_sv, neg_pow]; /-> ⊢ mo (sv x) (shf b) * ((-1) ^ h * sv x (cutv b) ^ h) * … = z (kind b u) * z (kind b v) * (… * (mo (sv x) (mon b u) * mo (sv x) (mon b v) * mo (sv x) (shf b) * sv x (cutv b) ^ h)) -/ ring

set_option synthInstance.maxSize 2000 in
lemma triangle (x : X) {a b c : ℕ} (ha : a < 7) (hb : b < 7) (hc : c < 7)
    (h : 2 ^ a + 2 ^ b + 2 ^ c = 21 ∨ 2 ^ a + 2 ^ b + 2 ^ c = 41 ∨ 2 ^ a + 2 ^ b + 2 ^ c = 14 ∨ 2 ^ a + 2 ^ b + 2 ^ c = 50) :
    rv x c ≤ rv x a + rv x b := by
  have k : ∀ a < 7, ∀ b < 7, ∀ c < 7, 2 ^ a + 2 ^ b + 2 ^ c ∈ [21, 41, 14, 50] →
      ∃ t ∈ [(4, 2, 0), (5, 3, 0), (2, 3, 1), (4, 5, 1), (4, 0, 2), (5, 0, 3), (2, 1, 3), (4, 1, 5)], t = (c, a, b) ∨ t = (a, c, b) ∨ t = (b, c, a) := by decide
  obtain ⟨t, m, e⟩ := k a ha b hb c hc (by simpa using h)
  --> t : ℕ × ℕ × ℕ
  --> m : t ∈ [(4, 2, 0), (5, 3, 0), (2, 3, 1), (4, 5, 1), (4, 0, 2), (5, 0, 3), (2, 1, 3), (4, 1, 5)]
  --> e : t = (c, a, b) ∨ t = (a, c, b) ∨ t = (b, c, a)
  have : (t.1 < 6 ∧ t.2.1 < 6 ∧ t.2.2 < 6) ∧ xa t.1 x = xa t.2.1 x + xa t.2.2 x := by
    fin_cases m <;> refine ⟨by decide, ?_⟩ <;> simp [xa, w] <;> module
  obtain ⟨⟨l1, l2, l3⟩, s⟩ := this
  --> s : xa t.1 x = xa t.2.1 x + xa t.2.2 x;  l1 : t.1 < 6;  l2 : t.2.1 < 6;  l3 : t.2.2 < 6
  have t1 := norm_add_le (xa t.2.1 x) (xa t.2.2 x)
  --> t1 : ‖xa t.2.1 x + xa t.2.2 x‖ ≤ ‖xa t.2.1 x‖ + ‖xa t.2.2 x‖
  have t2 := norm_le_add_norm_add (xa t.2.1 x) (xa t.2.2 x)
  --> t2 : ‖xa t.2.1 x‖ ≤ ‖xa t.2.1 x + xa t.2.2 x‖ + ‖xa t.2.2 x‖
  rw [← s] at t1 t2
  --> t1 : ‖xa t.1 x‖ ≤ ‖xa t.2.1 x‖ + ‖xa t.2.2 x‖;  t2 : ‖xa t.2.1 x‖ ≤ ‖xa t.1 x‖ + ‖xa t.2.2 x‖
  rcases e with rfl | rfl | rfl <;> dsimp only at * <;> simp only [rv, rr, l1, l2, l3, if_true] <;> linarith

def Dv (n k : ℕ) (x : X) : ℝ :=
  ∑ a ∈ range 6, (2 * w a k * ev (sig n (6 + k) a) x / rr a x + ∑ i, nn a i x * dev k i (sig n (6 + k) a) x)
def Fld (n t : ℕ) (i : Fin 3) (x : X) : ℝ := ∑ a ∈ range 6, ev (sig n t a) x * nn a i x

lemma sum_listed {n k r N : ℕ} (F : ℕ → ℝ) (h : ∀ i < Numerics.cnt n k r, Numerics.lst n k r i < N ∧ Numerics.place n k r (Numerics.lst n k r i) = i)
    (z : ∀ j < N, Numerics.listed n k r j ≠ 1 → F j = 0) : ∑ i ∈ range (Numerics.cnt n k r), F (Numerics.lst n k r i) = ∑ j ∈ range N, F j := by
  refine sum_of_injOn (Numerics.lst n k r) (fun i hi j hj e => ?_) (fun i hi => mem_range.2 (h i (mem_range.1 hi)).1) (fun j hj g => z j (mem_range.1 hj) ?_) fun _ _ => rfl
  --> i : ℕ;  hi : i ∈ ↑(range (Numerics.cnt n k r));  j : ℕ;  hj : j ∈ ↑(range (Numerics.cnt n k r))
  --> e : Numerics.lst n k r i = Numerics.lst n k r j  ⊢ i = j
  · rw [← (h i (mem_range.1 hi)).2, e, (h j (mem_range.1 hj)).2]
  --> j : ℕ;  hj : j ∈ range N;  g : j ∉ Numerics.lst n k r '' ↑(range (Numerics.cnt n k r))
  --> ⊢ Numerics.listed n k r j ≠ 1
  · rw [Numerics.listed, if_neg fun q => g ⟨_, mem_range.2 q.1, q.2⟩]; /-> ⊢ 0 ≠ 1 -/ simp

set_option maxHeartbeats 1000000 in
lemma ident (f : Facts) {n : ℕ} (hn : n < nid) {x : X} (o : Om x) : ∑ i, ∑ a ∈ range 6, nn a i x * Fld n a i x ≤
    Dv n 0 x + Dv n 1 x + Dv n 2 x + one n 1 * Dv 0 1 x + scale n * VV x + Numerics.const n + gain n * ev chi x := by
  have ⟨_, _, _, _, R, _, sd, ids, _, _, _, tot, _⟩ := f
  --> left✝⁷ : 0 < nmon ∧ ∀ v < 6, ex 0 v = 0
  --> left✝⁶ : ∀ e < 7, ∀ g < nmon, up e g < nall ∧ dn e (up e g) = g ∧ ∀ v < 6, ex (up e g) v = ex g v + one v e
  --> left✝⁵ : ∀ e < 7, ∀ g < nall, nmon ≤ dn e g ∨ up e (dn e g) = g
  --> left✝⁴ : ∀ a < 7, ∀ b < 7, ∀ c < 7, ∀ d < 7, nrad ≤ ridx a b c d ∨ ∀ v < 6, rex (ridx a b c d) v = one v c + one v d - one v a - one v b
  --> R : ∀ a < 7, ∀ b < 7, ∀ c < 7, ridx a b c c < nrad ∧ ridx a b c 6 < nrad
  --> left✝³ : ∀ b < nblk, nh b < 3 ∧ (Numerics.psd (nbas b) fun i j => gram b i j) ∧ (∀ u < nterm b, own b u < nbas b ∧ kind b u < 11) ∧ ∀ u < nterm b, ∀ v < nterm b, ∀ h < nh b, tgt b u v h < nmon ∧ Numerics.supp b (tgt b u v h) ≠ 0 ∧ ∀ a < 6, ex (tgt b u v h) a = mon b u a + mon b v a + shf b a + ↑h * one a (cutv b)
  --> sd : ∀ b < nblk, (∀ j < 4, side b j < 7) ∧ (side b 1 = side b 2 ∨ code b = 21 ∨ code b = 41 ∨ code b = 14 ∨ code b = 50)
  --> ids : ∀ n < nid, (∀ j < nvb n, vb n j < nblk) ∧ (∀ j < nsb n, sb n j < nblk) ∧ ∀ j < nrel n, (∀ k < 3, rel n j k < 7) ∧ rel n j 3 < 6 ∧ ridx (rel n j 0) (rel n j 1) (rel n j 2) (rel n j 3) < nrad
  --> left✝² : ∀ n < nid, ∀ s < 11, ∀ t < 11, ∀ g < nmon, sig n s t g = sig n t s g
  --> left✝¹ : ∀ n < nid, ∀ s < 5, ∀ t < 5, ∀ g < nmon, sig n (6 + s) (6 + t) g = one s t * kap n s * one g 0 + -(one (s + 3) t + one s (t + 3)) * chisc n * chi g
  --> left✝ : ∀ n < nid, ∀ k < 2, ∀ a < 6, ∀ g < nall, (if dn 6 g < nmon then ald * sig n (9 + k) a (dn 6 g) + ald * one a k * beta n k * chisc n * chi (dn 6 g) else 0) = if dn a g < nmon then wn a k / 4 * chisc n * (ex (dn a g) a * chi (dn a g)) else 0
  obtain ⟨-, hs, hr⟩ := ids n hn
  --> hs : ∀ j < nsb n, sb n j < nblk
  --> hr : ∀ j < nrel n, (∀ k < 3, rel n j k < 7) ∧ rel n j 3 < 6 ∧ ridx (rel n j 0) (rel n j 1) (rel n j 2) (rel n j 3) < nrad
  have T := has_term f o
  --> T : ∀ (a b c d e : ℕ) (p : ℕ → ℝ), ridx a b c d < nrad → a < 7 ∧ b < 7 ∧ c < 7 ∧ d < 7 ∧ e < 7 → Has x (fun r g => if ridx a b c d = r ∧ dn e g < nmon then p (dn e g) else 0) (rv x c * rv x d / rv x a / rv x b * (sv x e * ev p x))
  have s6 : sv x 6 = 1 := rfl
  have r6 : rv x 6 = 1 := rfl
  have ra {a : ℕ} (h : a < 6) : rv x a = rr a x / 4 := if_pos h
  have E (a b : ℕ) (u : ℕ → ℝ) : ev (fun g => u g * along n a b g) x = ald / 4 * (w b 0 * ev (fun g => u g * sig n 6 a g) x
      + w b 1 * ev (fun g => u g * sig n 7 a g) x + w b 2 * ev (fun g => u g * sig n 8 a g) x + one n 1 * w b 1 * ev (fun g => u g * sig 0 7 a g) x) := by
    simp only [← ev_smul, ← ev_add]
    --> ⊢ ev (fun g => u g * along n a b g) x = ev (fun g => ald / 4 * (w b 0 * (u g * sig n 6 a g) + w b 1 * (u g * sig n 7 a g) + w b 2 * (u g * sig n 8 a g) + one n 1 * w b 1 * (u g * sig 0 7 a g))) x
    refine ev_congr (fun g _ => ?_) x
    --> g : ℕ;  x✝ : g < nmon  ⊢ u g * along n a b g = …
    simp [Numerics.along, Numerics.field, sum_range_succ, wn_eq, show one 0 1 = 0 from rfl, show one 1 1 = 1 from rfl, show one 2 1 = 0 from rfl]; /-> ⊢ u g * (ald * w b 0 / 4 * sig n 6 a g + ald * w b 1 / 4 * (sig n 7 a g + one n 1 * sig 0 7 a g) + ald * w b 2 / 4 * sig n 8 a g) = … -/ ring
  have E1 (a : ℕ) := E a a fun _ => 1
  --> E1 : ∀ (a : ℕ), ev (fun g => 1 * along n a a g) x = ald / 4 * (w a 0 * ev (fun g => 1 * sig n 6 a g) x + w a 1 * ev (fun g => 1 * sig n 7 a g) x + w a 2 * ev (fun g => 1 * sig n 8 a g) x + one n 1 * w a 1 * ev (fun g => 1 * sig 0 7 a g) x)
  simp only [one_mul] at E1
  --> E1 : ∀ (a : ℕ), ev (fun g => along n a a g) x = ald / 4 * (w a 0 * ev (fun g => sig n 6 a g) x + w a 1 * ev (fun g => sig n 7 a g) x + w a 2 * ev (fun g => sig n 8 a g) x + one n 1 * w a 1 * ev (fun g => sig 0 7 a g) x)
  have A := Has.sum (n := 6) fun a ha => Has.sum (n := 6) fun b hb => (Has.sum (n := 6) fun c hc =>
    (T a b c c 6 (fun g => -gam a b c * ald * sig n a b g) (R a (by omega) b (by omega) c (by omega)).1 (by omega)).add
    (T a b c c b (fun g => -gam a b c * (ex g b * along n a b g)) (R a (by omega) b (by omega) c (by omega)).1 (by omega))).to
      (-(∑ i, nn a i x * nn b i x) * (ald * ev (sig n a b) x + sv x b * ev (fun g => ex g b * along n a b g) x)) (by
        --> a : ℕ;  ha : a < 6;  b : ℕ;  hb : b < 6
        --> ⊢ ∑ i ∈ range 6, (rv x i * rv x i / rv x a / rv x b * (sv x 6 * ev (fun g => -gam a b i * ald * sig n a b g) x) + rv x i * rv x i / rv x a / rv x b * (sv x b * ev (fun g => -gam a b i * (ex g b * along n a b g)) x)) = (-∑ i, nn a i x * nn b i x) * (ald * ev (sig n a b) x + sv x b * ev (fun g => ex g b * along n a b g) x)
        simp only [nn, div_mul_div_comm]
        --> ⊢ … = (-∑ i, (xa a x).ofLp i * (xa b x).ofLp i / (rr a x * rr b x)) * …
        rw [← sum_div, dot_gam ha hb, sum_div, ← sum_neg_distrib, sum_mul]
        --> ⊢ … = ∑ i ∈ range 6, -(gam a b i * rr i x ^ 2 / (rr a x * rr b x)) * …
        exact sum_congr rfl fun c hc => by rw [ev_smul, ev_smul, s6, ra ha, ra hb, ra (mem_range.1 hc)]; /-> c : ℕ;  hc : c ∈ range 6  ⊢ rr c x / 4 * (rr c x / 4) / (rr a x / 4) / (rr b x / 4) * (1 * (-gam a b c * ald * ev (sig n a b) x)) + rr c x / 4 * (rr c x / 4) / (rr a x / 4) / (rr b x / 4) * (sv x b * (-gam a b c * …)) = -(gam a b c * rr c x ^ 2 / (rr a x * rr b x)) * (ald * ev (sig n a b) x + sv x b * ev (fun g => ex g b * along n a b g) x) -/ ring)
  have B := Has.sum (n := 6) fun a ha => (T a 6 6 6 6 (fun g => 2 * along n a a g + ald * scale n * chg a / 4 * one g 0)
    (R a (by omega) 6 (by omega) 6 (by omega)).1 (by omega)).to ((8 * ev (fun g => along n a a g) x + ald * scale n * chg a) / rr a x)
      (by rw [ev_add, ev_smul, ev_smul, ev_one f, s6, r6, ra ha]; /-> a : ℕ;  ha : a < 6  ⊢ 1 * 1 / (rr a x / 4) / 1 * (1 * (2 * ev (along n a a) x + ald * scale n * chg a / 4 * 1)) = (8 * ev (fun g => along n a a g) x + ald * scale n * chg a) / rr a x -/ ring)
  --> B : Has x (fun r g => ∑ i ∈ range 6, if ridx i 6 6 6 = r ∧ dn 6 g < nmon then 2 * along n i i (dn 6 g) + ald * scale n * chg i / 4 * one (dn 6 g) 0 else 0) (∑ i ∈ range 6, (8 * ev (fun g => along n i i g) x + ald * scale n * chg i) / rr i x)
  have C := (T 6 6 6 6 6 (fun g => ald * Numerics.const n * one g 0 + ald * gain n * chi g) (R 6 (by omega) 6 (by omega) 6 (by omega)).1 (by omega)).to
    (ald * (Numerics.const n + gain n * ev chi x)) (by rw [ev_add, ev_smul, ev_smul, ev_one f, s6, r6]; /-> ⊢ 1 * 1 / 1 / 1 * (1 * (ald * Numerics.const n * 1 + ald * gain n * ev chi x)) = ald * (Numerics.const n + gain n * ev chi x) -/ ring)
  --> C : Has x (fun r g => if ridx 6 6 6 6 = r ∧ dn 6 g < nmon then ald * Numerics.const n * one (dn 6 g) 0 + ald * gain n * chi (dn 6 g) else 0) (ald * (Numerics.const n + gain n * ev chi x))
  have D := Has.sum (n := nsb n) fun j hj => (Has.sum (n := 3) fun k hk =>
    have h := (sd _ (hs j hj)).1
    T (side (sb n j) 3) 6 (side (sb n j) k) 6 6 (fun g => (2 * one k 2 - 1) * ald * agg (sb n j) 0 0 g)
      (R _ (h 3 (by omega)) 6 (by omega) _ (h k (by omega))).2 ⟨h 3 (by omega), by omega, h k (by omega), by omega⟩).to
    (-(ald * (rv x (side (sb n j) 0) + rv x (side (sb n j) 1) - rv x (side (sb n j) 2)) / rv x (side (sb n j) 3) * ev (agg (sb n j) 0 0) x))
      (by simp only [ev_smul, s6, r6, sum_range_succ]; simp [Numerics.one]; ring)
  --> D : Has x (fun r g => ∑ i ∈ range (nsb n), ∑ i_1 ∈ range 3, if ridx (side (sb n i) 3) 6 (side (sb n i) i_1) 6 = r ∧ dn 6 g < nmon then (2 * one i_1 2 - 1) * ald * agg (sb n i) 0 0 (dn 6 g) else 0) (∑ i ∈ range (nsb n), -(ald * (rv x (side (sb n i) 0) + rv x (side (sb n i) 1) - rv x (side (sb n i) 2)) / rv x (side (sb n i) 3) * ev (agg (sb n i) 0 0) x))
  have G := Has.sum (n := nrel n) fun j hj =>
    have ⟨h, h3, h4⟩ := hr j hj
    have h0 := h 0 (by omega); have h1 := h 1 (by omega); have h2 := h 2 (by omega)
    have h5 := (R _ h0 _ h1 _ h2).2
    (((T _ _ _ _ (rel n j 3) (lam n j) h5 (by omega)).add (T _ _ _ _ (rel n j 3) (lam n j) h4 (by omega))).add
      (T _ _ _ _ 6 (fun g => -1 * lam n j g) h5 (by omega))).to 0 (by
        --> j : ℕ;  hj : j < nrel n;  h : ∀ k < 3, rel n j k < 7;  h3 : rel n j 3 < 6
        --> h4 : ridx (rel n j 0) (rel n j 1) (rel n j 2) (rel n j 3) < nrad;  h0 : rel n j 0 < 7
        --> h1 : rel n j 1 < 7;  h2 : rel n j 2 < 7;  h5 : ridx (rel n j 0) (rel n j 1) (rel n j 2) 6 < nrad
        --> ⊢ rv x (rel n j 2) * rv x 6 / rv x (rel n j 0) / rv x (rel n j 1) * (sv x (rel n j 3) * ev (lam n j) x) + rv x (rel n j 2) * rv x (rel n j 3) / rv x (rel n j 0) / rv x (rel n j 1) * (sv x (rel n j 3) * ev (lam n j) x) + rv x (rel n j 2) * rv x 6 / rv x (rel n j 0) / rv x (rel n j 1) * (sv x 6 * ev (fun g => -1 * lam n j g) x) = 0
        have : sv x (rel n j 3) * (1 + rv x (rel n j 3)) = 1 := by
          have := o.pos (rel n j 3); rw [ra h3, sv, if_pos h3]; /-> this : 0 < rr (rel n j 3) x  ⊢ (1 + rr (rel n j 3) x / 4)⁻¹ * (1 + rr (rel n j 3) x / 4) = 1 -/ field_simp
        rw [ev_smul, s6, r6]
        --> ⊢ rv x (rel n j 2) * 1 / rv x (rel n j 0) / rv x (rel n j 1) * (sv x (rel n j 3) * ev (lam n j) x) + … + rv x (rel n j 2) * 1 / rv x (rel n j 0) / rv x (rel n j 1) * (1 * (-1 * ev (lam n j) x)) = 0
        linear_combination (rv x (rel n j 2) / rv x (rel n j 0) / rv x (rel n j 1) * ev (lam n j) x) * this)
  --> G : Has x (fun r g => ∑ i ∈ range (nrel n), (((if ridx (rel n i 0) (rel n i 1) (rel n i 2) 6 = r ∧ dn (rel n i 3) g < nmon then lam n i (dn (rel n i 3) g) else 0) + if ridx (rel n i 0) (rel n i 1) (rel n i 2) (rel n i 3) = r ∧ dn (rel n i 3) g < nmon then lam n i (dn (rel n i 3) g) else 0) + if ridx (rel n i 0) (rel n i 1) (rel n i 2) 6 = r ∧ dn 6 g < nmon then -1 * lam n i (dn 6 g) else 0)) (∑ i ∈ range (nrel n), 0)
  have e := Eq.trans (Eq.symm ((((A.add B).add C).add D).add G)) (sum_eq_zero fun r hr => mul_eq_zero_of_right _ (sum_eq_zero fun g hg => mul_eq_zero_of_left (by
    --> r : ℕ;  hr : r ∈ range nrad;  g : ℕ;  hg : g ∈ range nall  ⊢ (long)
    obtain ⟨l, l0, l1, l2, t⟩ := tot n hn
    --> l : ∀ r < nrad, ∀ k < 3, ∀ i < Numerics.cnt n k r, (Numerics.lst n k r i < if k = 0 then 6 else if k = 1 then nsb n else nrel n) ∧ Numerics.place n k r (Numerics.lst n k r i) = i
    --> l0 : ∀ a < 6, ∀ b < 6, ∀ c < 6, Numerics.listed n 0 (ridx a b c c) a = 1
    --> l1 : ∀ j < nsb n, ∀ k < 3, Numerics.listed n 1 (rsid (sb n j) k) j = 1
    --> l2 : ∀ j < nrel n, Numerics.listed n 2 (rrel n j 6) j = 1 ∧ Numerics.listed n 2 (rrel n j (rel n j 3)) j = 1
    --> t : ∀ r < nrad, ∀ g < nall, total n r g = 0  ⊢ (long)
    have t := t r (mem_range.1 hr) g (mem_range.1 hg)
    --> t : total n r g = 0  ⊢ (long)
    have l := l r (mem_range.1 hr)
    --> l : ∀ k < 3, ∀ i < Numerics.cnt n k r, (Numerics.lst n k r i < if k = 0 then 6 else if k = 1 then nsb n else nrel n) ∧ Numerics.place n k r (Numerics.lst n k r i) = i
    --> ⊢ (long)
    have no {k j q : ℕ} {P : Prop} [Decidable P] (v : ℝ) (a : Numerics.listed n k q j = 1) (b : Numerics.listed n k r j ≠ 1) : (if q = r ∧ P then v else 0) = 0 :=
      if_neg fun (h : q = r ∧ P) => b (h.1 ▸ a)
    rwa [Numerics.total, sum_listed (N := 6) (Numerics.part0 n r g) (l 0 (by omega)) fun a ha z => sum_eq_zero fun b hb => sum_eq_zero fun c hc => by
        --> a : ℕ;  ha : a < 6;  z : Numerics.listed n 0 r a ≠ 1;  b : ℕ;  hb : b ∈ range 6;  c : ℕ
        --> hc : c ∈ range 6
        --> ⊢ ((if ridx a b c c = r ∧ dn 6 g < nmon then -Numerics.gam a b c * ald * sig n a b (dn 6 g) else 0) + if ridx a b c c = r ∧ dn b g < nmon then -Numerics.gam a b c * (ex (dn b g) b * along n a b (dn b g)) else 0) = 0
        simp only [no _ (l0 a ha b (mem_range.1 hb) c (mem_range.1 hc)) z, add_zero],
      sum_listed (N := nsb n) (Numerics.part1 n r g) (l 1 (by omega)) fun j hj z => sum_eq_zero fun k hk => no _ (l1 j hj k (mem_range.1 hk)) z,
      sum_listed (N := nrel n) (Numerics.part2 n r g) (l 2 (by omega)) fun j hj z => by
        --> j : ℕ;  hj : j < nrel n;  z : Numerics.listed n 2 r j ≠ 1  ⊢ Numerics.part2 n r g j = 0
        simp only [Numerics.part2, no _ (l2 j hj).1 z, no _ (l2 j hj).2 z, add_zero]] at t) _))
  have pos : 0 ≤ ∑ j ∈ range (nsb n), ald * (rv x (side (sb n j) 0) + rv x (side (sb n j) 1) - rv x (side (sb n j) 2)) / rv x (side (sb n j) 3) * ev (agg (sb n j) 0 0) x :=
    sum_nonneg fun j hj => by
      --> j : ℕ;  hj : j ∈ range (nsb n)
      --> ⊢ 0 ≤ ald * (rv x (side (sb n j) 0) + rv x (side (sb n j) 1) - rv x (side (sb n j) 2)) / rv x (side (sb n j) 3) * ev (agg (sb n j) 0 0) x
      have hb := hs j (mem_range.1 hj)
      --> hb : sb n j < nblk
      obtain ⟨h, k⟩ := sd _ hb
      --> h : ∀ j_1 < 4, side (sb n j) j_1 < 7
      --> k : side (sb n j) 1 = side (sb n j) 2 ∨ code (sb n j) = 21 ∨ code (sb n j) = 41 ∨ code (sb n j) = 14 ∨ code (sb n j) = 50
      refine mul_nonneg (div_nonneg (mul_nonneg ald_pos.le ?_) (rv_pos o _).le) (by simpa using block_pos f hb x fun s => if s = 0 then 1 else 0)
      --> ⊢ 0 ≤ rv x (side (sb n j) 0) + rv x (side (sb n j) 1) - rv x (side (sb n j) 2)
      rcases k with k | k
      --> k : side (sb n j) 1 = side (sb n j) 2
      · simpa [k] using (rv_pos o _).le
      --> k : code (sb n j) = 21 ∨ code (sb n j) = 41 ∨ code (sb n j) = 14 ∨ code (sb n j) = 50
      · exact sub_nonneg.2 (triangle x (h _ (by omega)) (h _ (by omega)) (h _ (by omega)) k)
  rw [sum_neg_distrib, sum_const_zero] at e
  refine le_of_mul_le_mul_left (sub_nonneg.1 (pos.trans_eq ?_)) ald_pos
  --> ⊢ ∑ j ∈ range (nsb n), ald * (rv x (side (sb n j) 0) + rv x (side (sb n j) 1) - rv x (side (sb n j) 2)) / rv x (side (sb n j) 3) * ev (agg (sb n j) 0 0) x = ald * (… + gain n * ev chi x) - ald * ∑ i, ∑ a ∈ range 6, nn a i x * Fld n a i x
  simp only [E, E1, sum6, Fin.sum_univ_three] at e
  simp only [Dv, Fld, dev, VV, sum6, Fin.sum_univ_three, Nat.reduceAdd]
  linear_combination -e

set_option maxHeartbeats 1000000 in
lemma form_pos (f : Facts) {n : ℕ} (hn : n < nid) (x : X) (i : Fin 3) (u a b c d e : ℝ) :
    0 ≤ u ^ 2 * ∑ a ∈ range 6, nn a i x * Fld n a i x + 2 * u * (a * Fld n 6 i x + b * Fld n 7 i x + c * Fld n 8 i x)
      + kap n 0 * a ^ 2 + kap n 1 * b ^ 2 + kap n 2 * c ^ 2 + kap n 3 * d ^ 2 + kap n 4 * e ^ 2
      - 2 * chisc n * (d * (dev 0 i chi x * u + ev chi x * a + beta n 0 * nn 0 i x * (ev chi x * u))
        + e * (dev 1 i chi x * u + ev chi x * b + beta n 1 * nn 1 i x * (ev chi x * u))) := by
  have ⟨_, _, _, _, _, _, _, ids, sy, kk, jn, _⟩ := f
  --> left✝⁶ : 0 < nmon ∧ ∀ v < 6, ex 0 v = 0
  --> left✝⁵ : ∀ e < 7, ∀ g < nmon, up e g < nall ∧ dn e (up e g) = g ∧ ∀ v < 6, ex (up e g) v = ex g v + one v e
  --> left✝⁴ : ∀ e < 7, ∀ g < nall, nmon ≤ dn e g ∨ up e (dn e g) = g
  --> left✝³ : ∀ a < 7, ∀ b < 7, ∀ c < 7, ∀ d < 7, nrad ≤ ridx a b c d ∨ ∀ v < 6, rex (ridx a b c d) v = one v c + one v d - one v a - one v b
  --> left✝² : ∀ a < 7, ∀ b < 7, ∀ c < 7, ridx a b c c < nrad ∧ ridx a b c 6 < nrad
  --> left✝¹ : ∀ b < nblk, nh b < 3 ∧ (Numerics.psd (nbas b) fun i j => gram b i j) ∧ (∀ u < nterm b, own b u < nbas b ∧ kind b u < 11) ∧ ∀ u < nterm b, ∀ v < nterm b, ∀ h < nh b, tgt b u v h < nmon ∧ Numerics.supp b (tgt b u v h) ≠ 0 ∧ ∀ a < 6, ex (tgt b u v h) a = mon b u a + mon b v a + shf b a + ↑h * one a (cutv b)
  --> left✝ : ∀ b < nblk, (∀ j < 4, side b j < 7) ∧ (side b 1 = side b 2 ∨ code b = 21 ∨ code b = 41 ∨ code b = 14 ∨ code b = 50)
  --> ids : ∀ n < nid, (∀ j < nvb n, vb n j < nblk) ∧ (∀ j < nsb n, sb n j < nblk) ∧ ∀ j < nrel n, (∀ k < 3, rel n j k < 7) ∧ rel n j 3 < 6 ∧ ridx (rel n j 0) (rel n j 1) (rel n j 2) (rel n j 3) < nrad
  --> sy : ∀ n < nid, ∀ s < 11, ∀ t < 11, ∀ g < nmon, sig n s t g = sig n t s g
  --> kk : ∀ n < nid, ∀ s < 5, ∀ t < 5, ∀ g < nmon, sig n (6 + s) (6 + t) g = one s t * kap n s * one g 0 + -(one (s + 3) t + one s (t + 3)) * chisc n * chi g
  --> jn : ∀ n < nid, ∀ k < 2, ∀ a < 6, ∀ g < nall, (if dn 6 g < nmon then ald * sig n (9 + k) a (dn 6 g) + ald * one a k * beta n k * chisc n * chi (dn 6 g) else 0) = if dn a g < nmon then wn a k / 4 * chisc n * (ex (dn a g) a * chi (dn a g)) else 0
  let v (k : ℕ) := [a, b, c, d, e].getD k 0
  let z (s : ℕ) := if s < 6 then u * nn s i x else v (s - 6)
  have P : 0 ≤ ∑ s ∈ range (6 + 5), ∑ t ∈ range (6 + 5), z s * z t * ev (sig n s t) x := by
    unfold Numerics.sig
    --> ⊢ 0 ≤ ∑ s ∈ range (6 + 5), ∑ t ∈ range (6 + 5), z s * z t * ev (fun g => ∑ j ∈ range (nvb n), agg (vb n j) s t g) x
    simp only [ev_sum, mul_sum, sum_comm (t := range (nvb n))]
    --> ⊢ 0 ≤ ∑ y ∈ range (nvb n), ∑ x_1 ∈ range (6 + 5), ∑ x_2 ∈ range (6 + 5), z x_1 * z x_2 * ev (agg (vb n y) x_1 x_2) x
    exact sum_nonneg fun j hj => block_pos f ((ids n hn).1 j (mem_range.1 hj)) x z
  have J {k : ℕ} (hk : k < 2) : Fld n (9 + k) i x = -chisc n * (dev k i chi x + beta n k * nn k i x * ev chi x) := by
    have h (a : ℕ) (ha : a < 6) : ev (sig n (9 + k) a) x = chisc n * (w a k / 4 * sv x a * ev (fun g => ex g a * chi g) x - one a k * beta n k * ev chi x) := by
      have := (ev_shift f (e := 6) (by omega) (fun g => ald * sig n (9 + k) a g + ald * one a k * beta n k * chisc n * chi g) x).symm.trans
        ((sum_congr rfl fun g hg => by rw [jn n hn k hk a ha g (mem_range.1 hg)]).trans
          (ev_shift f (e := a) (by omega) (fun g => wn a k / 4 * chisc n * (ex g a * chi g)) x))
      --> this : sv x 6 * ev (fun g => ald * sig n (9 + k) a g + ald * one a k * beta n k * chisc n * chi g) x = sv x a * ev (fun g => wn a k / 4 * chisc n * (ex g a * chi g)) x
      rw [ev_add, ev_smul, ev_smul, ev_smul, wn_eq, show sv x 6 = 1 from rfl] at this
      --> this : 1 * (ald * ev (sig n (9 + k) a) x + ald * one a k * beta n k * chisc n * ev chi x) = sv x a * (ald * w a k / 4 * chisc n * ev (fun g => ex g a * chi g) x)
      exact mul_left_cancel₀ ald_pos.ne' (by linear_combination this)
    simp (disch := omega) only [Fld, dev, sum6, h]
    interval_cases k <;> simp [Numerics.one] <;> ring
  have z1 (k : ℕ) : z (6 + k) = v k := by simp [z]
  have z2 (s : ℕ) : ∑ t ∈ range 6, z s * z t * ev (sig n s t) x = z s * u * Fld n s i x := by
    rw [Fld, mul_sum]; /-> ⊢ ∑ t ∈ range 6, z s * z t * ev (sig n s t) x = ∑ i_1 ∈ range 6, z s * u * (ev (sig n s i_1) x * nn i_1 i x) -/ exact sum_congr rfl fun t ht => by rw [show z t = _ from if_pos (mem_range.1 ht)]; /-> t : ℕ;  ht : t ∈ range 6  ⊢ z s * (u * nn t i x) * ev (sig n s t) x = z s * u * (ev (sig n s t) x * nn t i x) -/ ring
  have z3 : ∑ s ∈ range 6, ∑ t ∈ range 5, z s * z (6 + t) * ev (sig n s (6 + t)) x = ∑ t ∈ range 5, z (6 + t) * u * Fld n (6 + t) i x := by
    rw [sum_comm]; refine sum_congr rfl fun t ht => ?_
    --> t : ℕ;  ht : t ∈ range 5
    --> ⊢ ∑ x_1 ∈ range 6, z x_1 * z (6 + t) * ev (sig n x_1 (6 + t)) x = z (6 + t) * u * Fld n (6 + t) i x
    rw [← z2]; refine sum_congr rfl fun s hs => ?_
    --> s : ℕ;  hs : s ∈ range 6
    --> ⊢ z s * z (6 + t) * ev (sig n s (6 + t)) x = z (6 + t) * z s * ev (sig n (6 + t) s) x
    rw [mem_range] at hs ht
    --> ht : t < 5;  hs : s < 6
    rw [ev_congr (sy n hn s (by omega) (6 + t) (by omega)), mul_comm (z s)]
  have z4 : ∑ s ∈ range 5, ∑ t ∈ range 5, z (6 + s) * z (6 + t) * ev (sig n (6 + s) (6 + t)) x =
      ∑ s ∈ range 5, ∑ t ∈ range 5, v s * v t * (one s t * kap n s + -(one (s + 3) t + one s (t + 3)) * chisc n * ev chi x) :=
    sum_congr rfl fun s hs => sum_congr rfl fun t ht => by
      --> s : ℕ;  hs : s ∈ range 5;  t : ℕ;  ht : t ∈ range 5
      --> ⊢ z (6 + s) * z (6 + t) * ev (sig n (6 + s) (6 + t)) x = v s * v t * (one s t * kap n s + -(one (s + 3) t + one s (t + 3)) * chisc n * ev chi x)
      rw [ev_congr (kk n hn s (mem_range.1 hs) t (mem_range.1 ht)), ev_add, ev_smul, ev_smul, ev_one f, z1, z1, mul_one]
  simp only [sum_range_add _ 6 5, sum_add_distrib] at P
  rw [z3, z4] at P
  --> P : 0 ≤ … + ∑ t ∈ range 5, z (6 + t) * u * Fld n (6 + t) i x + (… + ∑ s ∈ range 5, ∑ t ∈ range 5, v s * v t * (one s t * kap n s + -(one (s + 3) t + one s (t + 3)) * chisc n * ev chi x))
  simp only [z2] at P
  --> P : 0 ≤ ∑ x_1 ∈ range 6, z x_1 * u * Fld n x_1 i x + … + (∑ t ∈ range 5, z (6 + t) * u * Fld n (6 + t) i x + …)
  refine P.trans_eq ?_
  --> ⊢ ∑ x_1 ∈ range 6, z x_1 * u * Fld n x_1 i x + ∑ t ∈ range 5, z (6 + t) * u * Fld n (6 + t) i x + (∑ t ∈ range 5, z (6 + t) * u * Fld n (6 + t) i x + ∑ s ∈ range 5, ∑ t ∈ range 5, v s * v t * (one s t * kap n s + -(one (s + 3) t + one s (t + 3)) * chisc n * ev chi x)) = …
  have J0 := J (k := 0) two_pos
  --> J0 : Fld n (9 + 0) i x = -chisc n * (dev 0 i chi x + beta n 0 * nn 0 i x * ev chi x)
  have J1 := J (k := 1) one_lt_two
  --> J1 : Fld n (9 + 1) i x = -chisc n * (dev 1 i chi x + beta n 1 * nn 1 i x * ev chi x)
  simp only [Nat.reduceAdd] at J0 J1
  --> J0 : Fld n 9 i x = -chisc n * (dev 0 i chi x + beta n 0 * nn 0 i x * ev chi x)
  --> J1 : Fld n 10 i x = -chisc n * (dev 1 i chi x + beta n 1 * nn 1 i x * ev chi x)
  simp [sum_range_succ, z, v, Numerics.one, J0, J1]; ring

def Cr (n k : ℕ) (F : X → ℝ) : ℝ := ∫ x, ∑ i, Fld n (6 + k) i x * (2 * (F x * pd k i F x))
lemma cr_int (n k : ℕ) {F : X → ℝ} (h : Nice F) : HI volume (fun x => ∑ i, Fld n (6 + k) i x * (2 * (F x * pd k i F x))) (Cr n k F) :=
  .of (integrable_finsetSum _ fun i _ => ((Tame.sum fun a _ => (tame_ev _).mul (tame_nn a i)).dec ((h.dec.mul (h.dd k i)).smul 2)).int)
lemma dv_int (n k : ℕ) {F : X → ℝ} (h : Nice F) : HI volume (fun x => Dv n k x * F x ^ 2) (-Cr n k F) := by
  have g (a : ℕ) := (mult_ev (sig n (6 + k) a)).nice (h.mult.nice h)
  --> g : ∀ (a : ℕ), Nice fun x => ev (sig n (6 + k) a) x * (F x * F x)
  refine ((HI.sum (range 6) fun a _ => div_zero (g a).dec ((g a).hd k) ((g a).dd k) a).sub (cr_int n k h)).congr (ae_om fun x o => ?_) (by simp)
  --> x : X;  o : Om x
  --> ⊢ ∑ i ∈ range 6, (2 * w i k * (ev (sig n (6 + k) i) x * (F x * F x)) / rr i x + ∑ i_1, nn i i_1 x * pd k i_1 (fun x => ev (sig n (6 + k) i) x * (F x * F x)) x) - ∑ i, Fld n (6 + k) i x * (2 * (F x * pd k i F x)) = Dv n k x * F x ^ 2
  simp only [((hd_ev k _ _).mul ((h.hd k _).mul (h.hd k _))).pd o, Dv, Fld, sum6, Fin.sum_univ_three]; ring

set_option maxHeartbeats 1000000 in
set_option maxRecDepth 10000 in
lemma sos_int (f : Facts) {n : ℕ} (hn : n < nid) {F : X → ℝ} (h : Nice F) (t j l : ℝ) (ht : t = 1 ∨ l = 0) :
    0 ≤ kap n 0 * kin 0 F F + kap n 1 * t ^ 2 * kin 1 F F + kap n 2 * kin 2 F F + scale n * pot F F + Numerics.const n * ip F F
      + gain n * ip (fun x => ev chi x * F x) F + (kap n 3 * j ^ 2 - 2 * chisc n * j) * hform 0 (beta n 0) (fun x => ev chi x * F x)
      + (kap n 4 * l ^ 2 - 2 * chisc n * l) * hform 1 (beta n 1) (fun x => ev chi x * F x) + ((t - 1) * Cr n 1 F - one n 1 * Cr 0 1 F) := by
  have g := (mult_ev chi).nice h
  --> g : Nice fun x => ev chi x * F x
  have A := ((((((((h.hkin h 0).smul (kap n 0)).add ((h.hkin h 1).smul (kap n 1 * t ^ 2))).add ((h.hkin h 2).smul (kap n 2))).add
    ((cs_pot h).smul (scale n))).add ((h.l2.hi h.l2).smul (Numerics.const n))).add ((g.l2.hi h.l2).smul (gain n))).add
    ((hyd (k := 0) g g two_pos (beta n 0)).smul (kap n 3 * j ^ 2 - 2 * chisc n * j))).add ((hyd (k := 1) g g one_lt_two (beta n 1)).smul (kap n 4 * l ^ 2 - 2 * chisc n * l))
  have B := ((((dv_int n 0 h).add (cr_int n 0 h)).add ((dv_int n 1 h).add ((cr_int n 1 h).smul t))).add ((dv_int n 2 h).add (cr_int n 2 h))).add
    ((dv_int 0 1 h).smul (one n 1))
  --> B : HI volume (fun x => Dv n 0 x * F x ^ 2 + ∑ i, Fld n (6 + 0) i x * (2 * (F x * pd 0 i F x)) + (Dv n 1 x * F x ^ 2 + t * ∑ i, Fld n (6 + 1) i x * (2 * (F x * pd 1 i F x))) + (Dv n 2 x * F x ^ 2 + ∑ i, Fld n (6 + 2) i x * (2 * (F x * pd 2 i F x))) + one n 1 * (Dv 0 1 x * F x ^ 2)) (-Cr n 0 F + Cr n 0 F + (-Cr n 1 F + t * Cr n 1 F) + (-Cr n 2 F + Cr n 2 F) + one n 1 * -Cr 0 1 F)
  refine ((A.add B).nonneg (ae_om fun x o => ?_)).trans_eq (by simp only [hform]; ring)
  --> x : X;  o : Om x  ⊢ (long)
  refine (add_nonneg (mul_nonneg (sq_nonneg (F x)) (sub_nonneg.2 (ident f hn o))) (sum_nonneg (s := univ) fun i _ =>
    form_pos f hn x i (F x) (pd 0 i F x) (t * pd 1 i F x) (pd 2 i F x)
      (j * (dev 0 i chi x * F x + ev chi x * pd 0 i F x + beta n 0 * nn 0 i x * (ev chi x * F x)))
      (l * (dev 1 i chi x * F x + ev chi x * pd 1 i F x + beta n 1 * nn 1 i x * (ev chi x * F x))))).trans_eq ?_
  have e (k : ℕ) (i : Fin 3) := ((hd_ev k i chi).mul (h.hd k i)).pd o
  --> e : ∀ (k : ℕ) (i : Fin 3), pd k i (fun x => ev chi x * F x) x = dev k i chi x * F x + ev chi x * pd k i F x
  --> ⊢ (long)
  simp only [e, Fin.sum_univ_three, Nat.reduceAdd]
  rcases ht with rfl | rfl <;> ring

lemma kap_cc {a b s : ℝ} (h : (a - b / 4) * ald * ald = s * aln * (ald - aln)) : a = b / 4 + s * (al * (1 - al)) :=
  mul_left_cancel₀ (mul_pos ald_pos ald_pos).ne' (by rw [aln_eq] at h; /-> h : (a - b / 4) * ald * ald = s * (ald * al) * (ald - ald * al)  ⊢ ald * ald * a = ald * ald * (b / 4 + s * (al * (1 - al))) -/ linear_combination h)

/-- Small masses need no more than a vector field. -/
theorem small_mass (f : Facts) {m : ℝ} (m0 : 0 < m) (hm : m ≤ mass 0) {F : X → ℝ} (h : Nice F) : 0 ≤ qq m F F := by
  have ⟨_, _, _, _, _, _, _, _, _, _, _, _, ⟨n2, p0, s0, s1, g⟩, ⟨k1, k2, c0, c1, k3, k4⟩, _⟩ := f
  --> left✝¹¹ : 0 < nmon ∧ ∀ v < 6, ex 0 v = 0
  --> left✝¹⁰ : ∀ e < 7, ∀ g < nmon, up e g < nall ∧ dn e (up e g) = g ∧ ∀ v < 6, ex (up e g) v = ex g v + one v e
  --> left✝⁹ : ∀ e < 7, ∀ g < nall, nmon ≤ dn e g ∨ up e (dn e g) = g
  --> left✝⁸ : ∀ a < 7, ∀ b < 7, ∀ c < 7, ∀ d < 7, nrad ≤ ridx a b c d ∨ ∀ v < 6, rex (ridx a b c d) v = one v c + one v d - one v a - one v b
  --> left✝⁷ : ∀ a < 7, ∀ b < 7, ∀ c < 7, ridx a b c c < nrad ∧ ridx a b c 6 < nrad
  --> left✝⁶ : ∀ b < nblk, nh b < 3 ∧ (Numerics.psd (nbas b) fun i j => gram b i j) ∧ (∀ u < nterm b, own b u < nbas b ∧ kind b u < 11) ∧ ∀ u < nterm b, ∀ v < nterm b, ∀ h < nh b, tgt b u v h < nmon ∧ Numerics.supp b (tgt b u v h) ≠ 0 ∧ ∀ a < 6, ex (tgt b u v h) a = mon b u a + mon b v a + shf b a + ↑h * one a (cutv b)
  --> left✝⁵ : ∀ b < nblk, (∀ j < 4, side b j < 7) ∧ (side b 1 = side b 2 ∨ code b = 21 ∨ code b = 41 ∨ code b = 14 ∨ code b = 50)
  --> left✝⁴ : ∀ n < nid, (∀ j < nvb n, vb n j < nblk) ∧ (∀ j < nsb n, sb n j < nblk) ∧ ∀ j < nrel n, (∀ k < 3, rel n j k < 7) ∧ rel n j 3 < 6 ∧ ridx (rel n j 0) (rel n j 1) (rel n j 2) (rel n j 3) < nrad
  --> left✝³ : ∀ n < nid, ∀ s < 11, ∀ t < 11, ∀ g < nmon, sig n s t g = sig n t s g
  --> left✝² : ∀ n < nid, ∀ s < 5, ∀ t < 5, ∀ g < nmon, sig n (6 + s) (6 + t) g = one s t * kap n s * one g 0 + -(one (s + 3) t + one s (t + 3)) * chisc n * chi g
  --> left✝¹ : ∀ n < nid, ∀ k < 2, ∀ a < 6, ∀ g < nall, (if dn 6 g < nmon then ald * sig n (9 + k) a (dn 6 g) + ald * one a k * beta n k * chisc n * chi (dn 6 g) else 0) = if dn a g < nmon then wn a k / 4 * chisc n * (ex (dn a g) a * chi (dn a g)) else 0
  --> n2 : 2 ≤ nid;  p0 : 0 < mass 0;  s0 : 0 < scale 0;  s1 : scale 1 = scale 0
  --> g : ∀ n < 2, gain n = 0 ∧ kap n 0 = scale 0;  k1 : kap 0 1 * mass 0 = scale 0;  k2 : kap 1 1 = 0
  --> c0 : Numerics.const 0 = scale 0 * (1 + mass 0) / 4;  c1 : Numerics.const 1 = scale 0 / 4
  --> k3 : (kap 0 2 - kap 0 1 / 4) * ald * ald = scale 0 * aln * (ald - aln)
  --> k4 : kap 1 2 = kap 0 2 + kap 0 1 / 4
  have A := sos_int f (n := 0) (by omega) h (mass 0 / m) 0 0 (.inr rfl)
  --> A : 0 ≤ ((kap 0 0 * kin 0 F F + kap 0 1 * (mass 0 / m) ^ 2 * kin 1 F F + kap 0 2 * kin 2 F F + scale 0 * pot F F + Numerics.const 0 * ip F F + gain 0 * ip (fun x => ev chi x * F x) F + (kap 0 3 * 0 ^ 2 - 2 * chisc 0 * 0) * hform 0 (beta 0 0) fun x => ev chi x * F x) + (kap 0 4 * 0 ^ 2 - 2 * chisc 0 * 0) * hform 1 (beta 0 1) fun x => ev chi x * F x) + ((mass 0 / m - 1) * Cr 0 1 F - one 0 1 * Cr 0 1 F)
  have B := sos_int f (n := 1) (by omega) h 1 0 0 (.inl rfl)
  --> B : 0 ≤ ((kap 1 0 * kin 0 F F + kap 1 1 * 1 ^ 2 * kin 1 F F + kap 1 2 * kin 2 F F + scale 1 * pot F F + Numerics.const 1 * ip F F + gain 1 * ip (fun x => ev chi x * F x) F + (kap 1 3 * 0 ^ 2 - 2 * chisc 1 * 0) * hform 0 (beta 1 0) fun x => ev chi x * F x) + (kap 1 4 * 0 ^ 2 - 2 * chisc 1 * 0) * hform 1 (beta 1 1) fun x => ev chi x * F x) + ((1 - 1) * Cr 1 1 F - one 1 1 * Cr 0 1 F)
  have := kin_nonneg 2 F
  --> this : 0 ≤ kin 2 F F
  refine (add_nonneg (div_nonneg (add_nonneg (mul_nonneg m0.le A) (mul_nonneg (sub_nonneg.2 hm) B)) (mul_pos p0 s0).le)
    (show 0 ≤ (mass 0 - m) ^ 2 / (4 * m * mass 0 ^ 2) * kin 2 F F by positivity)).trans_eq ?_
  rw [k4, kap_cc k3, eq_div_of_mul_eq p0.ne' k1, k2, c0, c1, s1, (g 0 two_pos).1, (g 0 two_pos).2, (g 1 one_lt_two).1, (g 1 one_lt_two).2, qq, cc,
    show one 0 1 = 0 from rfl, show one 1 1 = 1 from rfl]
  field_simp; ring

/-- The gap on the complement of the two ground states, between two of the certified masses. -/
theorem q_gap (f : Facts) {n : ℕ} (h2 : 2 ≤ n) (hn : n + 1 < nid) {m t : ℝ} (m0 : 0 < m) (t0 : 0 ≤ t) (t1 : t ≤ 1)
    (e : 1 / m = t / mass n + (1 - t) / mass (n + 1)) {F : X → ℝ} (h : Nice F) (p : Perp m F) :
    (t * (delta n - mass n / 4) + (1 - t) * (delta (n + 1) - mass (n + 1) / 4) + m / 4) * n2 F ≤ qq m F F := by
  have g := (mult_ev chi).nice h
  --> g : Nice fun x => ev chi x * F x
  obtain ⟨G, eG⟩ : ∃ G, G = fun x => ev chi x * F x := ⟨_, rfl⟩
  rw [← eG] at g
  --> g : Nice G
  obtain ⟨Z, eZ⟩ : ∃ Z, Z = hform 0 (1 / 2) G + ip G G / 4 + 3 / 16 * (mix ^ 2 * ip F F - 2 * mix * ip G F) := ⟨_, rfl⟩
  have Z0 : 0 ≤ Z := by
    have := n2_nonneg fun x => -mix * F x + G x
    --> this : 0 ≤ n2 fun x => -mix * F x + G x
    rw [n2_add (h.l2.smul _) g.l2, n2_smul, ip_smul, ip_comm] at this
    --> this : 0 ≤ (-mix) ^ 2 * n2 F + 2 * (-mix * ip G F) + n2 G
    rw [eZ, ip_self, ip_self]; /-> ⊢ 0 ≤ hform 0 (1 / 2) G + n2 G / 4 + 3 / 16 * (mix ^ 2 * n2 F - 2 * mix * ip G F) -/ linarith [hform_nonneg g two_pos (1 / 2), n2_nonneg G]
  have node {n : ℕ} (h2 : 2 ≤ n) (hn : n < nid) : 0 < mass n ∧ 0 ≤ kin 0 F F + 1 / mass n * (kin 1 F F + kin 2 F F / 4 - kin 1 G G) + al * (1 - al) * kin 2 F F
      + pot F F + cou 1 G G + (1 / 4 - (delta n - mass n / 4)) * ip F F - mass n * Z := by
    obtain ⟨p0, s0, c, k0, k1, k2, k3, k4, k5, k6⟩ := (f.2.2.2.2.2.2.2.2.2.2.2.2.2.2.1 n hn).resolve_left (by omega)
    --> p0 : 0 < mass n;  s0 : 0 < scale n;  c : chisc n = scale n;  k0 : kap n 0 = scale n
    --> k1 : kap n 1 * mass n = scale n
    --> k2 : (kap n 2 - kap n 1 / 4) * ald * ald = scale n * aln * (ald - aln);  k3 : kap n 3 = kap n 1
    --> k4 : kap n 4 = scale n * mass n;  k5 : gain n = scale n * 3 * mass n / 8 * mix
    --> k6 : Numerics.const n = scale n * ((1 + mass n) / 4 - 3 * mass n / 16 * mix * mix - delta n)
    refine ⟨p0, (div_nonneg (sos_int f hn h 1 (mass n) (1 / mass n) (.inl rfl)) s0.le).trans_eq ?_⟩
    rw [← eG, eZ, c, k0, k3, kap_cc k2, eq_div_of_mul_eq p0.ne' k1, k4, k5, k6]
    simp only [Numerics.one, Numerics.beta, if_neg (show n ≠ 1 by omega), hform, if_true, one_ne_zero, if_false]
    field_simp; ring
  obtain ⟨a0, A⟩ := node h2 (by omega)
  --> a0 : 0 < mass n
  --> A : 0 ≤ kin 0 F F + 1 / mass n * (kin 1 F F + kin 2 F F / 4 - kin 1 G G) + al * (1 - al) * kin 2 F F + pot F F + cou 1 G G + (1 / 4 - (delta n - mass n / 4)) * ip F F - mass n * Z
  obtain ⟨b0, B⟩ := node (by omega) hn
  --> b0 : 0 < mass (n + 1)
  --> B : 0 ≤ kin 0 F F + 1 / mass (n + 1) * (kin 1 F F + kin 2 F F / 4 - kin 1 G G) + al * (1 - al) * kin 2 F F + pot F F + cou 1 G G + (1 / 4 - (delta (n + 1) - mass (n + 1) / 4)) * ip F F - mass (n + 1) * Z
  have t2 := sub_nonneg.2 t1
  --> t2 : 0 ≤ 1 - t
  have M : 0 ≤ t * mass n + (1 - t) * mass (n + 1) - m := by
    refine (show 0 ≤ t * (mass n - m) ^ 2 / mass n + (1 - t) * (mass (n + 1) - m) ^ 2 / mass (n + 1) by positivity).trans_eq ?_
    --> ⊢ t * (mass n - m) ^ 2 / mass n + (1 - t) * (mass (n + 1) - m) ^ 2 / mass (n + 1) = …
    linear_combination (norm := (field_simp; ring)) -m ^ 2 * e
  have P := gap_two m0 g (h.l2.smul mix) fun v => ((p v).smul mix).congr (.of_forall fun y => by ring) (mul_zero _)
  --> P : 3 * m / 16 * ((2 * ip G fun x => mix * F x) - n2 fun x => mix * F x) ≤ m * hform 0 (1 / 2) G + 1 / m * hform 1 (m / 2) G
  have Q : 1 / m * hform 1 (m / 2) G = 1 / m * kin 1 G G - cou 1 G G + m / 4 * ip G G := by rw [hform]; field_simp; /-> ⊢ (2 ^ 2 * (kin 1 G G - m * cou 1 G G) + m ^ 2 * ip G G) * 4 = 2 ^ 2 * ((kin 1 G G - m * cou 1 G G) * 4 + m ^ 2 * ip G G) -/ ring
  rw [Q, ip_comm, ip_smul, n2_smul, ip_comm F G, ← ip_self, e] at P
  --> P : 3 * m / 16 * (2 * (mix * ip G F) - mix ^ 2 * ip F F) ≤ m * hform 0 (1 / 2) G + ((t / mass n + (1 - t) / mass (n + 1)) * kin 1 G G - cou 1 G G + m / 4 * ip G G)
  rw [qq, cc, ← ip_self, e]
  --> ⊢ … * ip F F ≤ kin 0 F F + (t / mass n + (1 - t) / mass (n + 1)) * kin 1 F F + ((t / mass n + (1 - t) / mass (n + 1)) / 4 + al * (1 - al)) * kin 2 F F + pot F F + (1 + m) / 4 * ip F F
  linear_combination t * A + (1 - t) * B + Z * M + P - m * eZ
end Sos

/-! ## The numerical kernels are the integrals -/
section Kern
open Numerics (one sym mref tw nx xoff xp rc mir ns ft pe spread pex kl ke dz db dt klight kfull kone)
variable {r f o q p j s : ℕ}

lemma w_eq : Numerics.w = w := by ext a k; /-> a k : ℕ  ⊢ Numerics.w a k = w a k -/ rw [Numerics.w, wn_eq, mul_div_cancel_left₀ _ ald_pos.ne']
lemma cc_eq : Numerics.cc = cc := by ext m; /-> m : ℝ  ⊢ Numerics.cc m = cc m -/ rw [Numerics.cc, al_eq, cc]
lemma det_eq (P : ℕ → ℝ) : Numerics.det (P 0) (P 1) (P 2) (P 3) (P 4) (P 5) = det P := by simp only [Numerics.det, Numerics.forest, det]; ring
lemma cof_eq (P : ℕ → ℝ) (a : ℕ) : Numerics.cof (P 0) (P 1) (P 2) (P 3) (P 4) (P 5) a = cof P a := by
  rcases a with _ | _ | _ | _ | _ | a <;> simp [Numerics.cof, Numerics.forest, cof] <;> ring
lemma plain (h : o < 2) : dt r o p s = one o 0 ∧ db r o p s = fun _ => 0 := by
  unfold Numerics.db Numerics.dt; /-> ⊢ ∑ k ∈ range 3, kl r o k * (6 * ∑ a ∈ range 6, xp (xoff r + p) (mir s a) * Numerics.w a k * Numerics.w a k) + ke r o = one o 0 ∧ (fun c => ∑ k ∈ range 3, kl r o k * Numerics.kb (xoff r + p) s k c) = fun x => 0 -/ interval_cases o <;> simp [Numerics.kl, Numerics.ke]
lemma Pos.ss_eq {P : ℕ → ℝ} (h : Pos P) : Numerics.pi9 / (det P * √(det P)) = SS P := by
  rw [SS, pow_succ _ 2, sq_sqrt h.minors.2.2.le]; /-> ⊢ Numerics.pi9 / (det P * √(det P)) = √π ^ 9 / (det P * √(det P)) -/ rfl

lemma klight_eq {P : ℕ → ℝ} (h : Pos P) :
    klight r o p s (P 0) (P 1) (P 2) (P 3) (P 4) (P 5) = ker P (dt r o p s) (db r o p s) (dz o) (dt r 0 j 0) (db r 0 j 0) (dz 0) := by
  have e (t : ℝ) (b z : ℕ → ℝ) : ker P t b z (dt r 0 j 0) (db r 0 j 0) (dz 0) =
      SS P * (mean P t b + Numerics.twos * √(det P) * ∑ a ∈ range 6, z a / √(cof P a)) := by
    simp only [ker, half, mean, bet, (plain (o := 0) two_pos).1, (plain (o := 0) two_pos).2, show dz 0 = fun _ => 0 from rfl, show one 0 0 = 1 from rfl,
      zero_mul, mul_zero, sum_const_zero, dd, sqrt_div' _ h.minors.2.2.le, Numerics.twos, Numerics.rpi, div_div_eq_mul_div]
    --> ⊢ SS P * ((t - 3 / 2 * ∑ c ∈ range 6, b c * (cof P c / det P)) * (1 - 0) + 0 + 0 + ∑ x ∈ range 6, z x * (2 / √π * √(det P) / √(cof P x)) * (1 - 0 + 0 / cof P x / 2) + 0) = SS P * (t - 3 / 2 * ∑ c ∈ range 6, b c * (cof P c / det P) + 2 / √π * √(det P) * ∑ a ∈ range 6, z a / √(cof P a))
    simp only [sum6]; ring
  simp only [Numerics.klight, det_eq, cof_eq, h.ss_eq, e]
  --> ⊢ (SS P * if o = 0 then 1 else if o = 1 then Numerics.twos * √(det P) * ∑ x ∈ range 4, dz 1 (2 + x) / √(cof P (2 + x)) else dt r o p s - (1.5 * ∑ x ∈ range 6, db r o p s x * cof P x) / det P + if o = 2 then Numerics.twos * √(det P) * ∑ x ∈ range 6, dz 2 x / √(cof P x) else 0) = SS P * (mean P (dt r o p s) (db r o p s) + Numerics.twos * √(det P) * ∑ a ∈ range 6, dz o a / √(cof P a))
  refine congrArg _ ?_
  --> ⊢ (if o = 0 then 1 else …) = mean P (dt r o p s) (db r o p s) + …
  split_ifs with h0 h1 h2
  --> h0 : o = 0
  --> ⊢ 1 = mean P (dt r o p s) (db r o p s) + Numerics.twos * √(det P) * ∑ a ∈ range 6, dz o a / √(cof P a)
  · subst h0; /-> ⊢ 1 = mean P (dt r 0 p s) (db r 0 p s) + Numerics.twos * √(det P) * ∑ a ∈ range 6, dz 0 a / √(cof P a) -/ simp [(plain (o := 0) two_pos).1, (plain (o := 0) two_pos).2, mean, Numerics.dz, Numerics.one]
  --> h0 : ¬o = 0;  h1 : o = 1
  --> ⊢ Numerics.twos * √(det P) * ∑ x ∈ range 4, dz 1 (2 + x) / √(cof P (2 + x)) = mean P (dt r o p s) (db r o p s) + Numerics.twos * √(det P) * ∑ a ∈ range 6, dz o a / √(cof P a)
  · subst h1; /-> h0 : ¬1 = 0  ⊢ … = mean P (dt r 1 p s) (db r 1 p s) + Numerics.twos * √(det P) * ∑ a ∈ range 6, dz 1 a / √(cof P a) -/ simp [(plain (o := 1) one_lt_two).1, (plain (o := 1) one_lt_two).2, mean, Numerics.dz, Numerics.one, sum_range_succ]
  --> h0 : ¬o = 0;  h1 : ¬o = 1;  h2 : o = 2
  --> ⊢ dt r o p s - (1.5 * ∑ x ∈ range 6, db r o p s x * cof P x) / det P + Numerics.twos * √(det P) * ∑ x ∈ range 6, dz 2 x / √(cof P x) = mean P (dt r o p s) (db r o p s) + Numerics.twos * √(det P) * ∑ a ∈ range 6, dz o a / √(cof P a)
  · subst h2; simp only [mean, dd, sum6]; /-> h0 : ¬2 = 0;  h1 : ¬2 = 1  ⊢ (long) -/ ring
  --> h0 : ¬o = 0;  h1 : ¬o = 1;  h2 : ¬o = 2
  --> ⊢ dt r o p s - (1.5 * ∑ x ∈ range 6, db r o p s x * cof P x) / det P + 0 = mean P (dt r o p s) (db r o p s) + Numerics.twos * √(det P) * ∑ a ∈ range 6, dz o a / √(cof P a)
  · simp [mean, Numerics.dz, h1, h2, dd, sum6]; /-> ⊢ 1.5 * (db r o p s 0 * cof P 0 + db r o p s 1 * cof P 1 + db r o p s 2 * cof P 2 + db r o p s 3 * cof P 3 + db r o p s 4 * cof P 4 + db r o p s 5 * cof P 5) / det P = 3 / 2 * (db r o p s 0 * (cof P 0 / det P) + db r o p s 1 * (cof P 1 / det P) + db r o p s 2 * (cof P 2 / det P) + db r o p s 3 * (cof P 3 / det P) + db r o p s 4 * (cof P 4 / det P) + db r o p s 5 * (cof P 5 / det P)) -/ ring

def covn (d : ℕ → ℝ) : List (List ℝ) :=
  [[2 * d 0], [d 3 + d 4 - d 2 - d 5, 2 * d 1], [d 4 - d 0 - d 2, d 1 + d 2 - d 3, 2 * d 2], [d 5 - d 0 - d 3, d 2 - d 1 - d 3, d 2 + d 3 - d 1, 2 * d 3],
    [d 0 + d 4 - d 2, d 1 + d 4 - d 5, d 2 + d 4 - d 0, d 2 + d 5 - d 0 - d 1, 2 * d 4],
    [d 0 + d 5 - d 3, d 4 - d 1 - d 5, d 3 + d 4 - d 0 - d 1, d 3 + d 5 - d 0, d 4 + d 5 - d 1, 2 * d 5]]
lemma cov_comm (P : ℕ → ℝ) (a c : ℕ) : cov P a c = cov P c a := by simp only [cov, gam_comm a c]
lemma covn_eq (P : ℕ → ℝ) {a c : ℕ} (ha : a < 6) (hc : c ≤ a) : cov P a c = ((covn (dd P)).getD a []).getD c 0 / 2 := by
  rw [cov, sum6]
  --> ⊢ gam a c 0 * dd P 0 + gam a c 1 * dd P 1 + gam a c 2 * dd P 2 + gam a c 3 * dd P 3 + gam a c 4 * dd P 4 + gam a c 5 * dd P 5 = …
  interval_cases a <;> interval_cases c <;> simp [covn, gam, inc, src, dst] <;> ring
lemma covn_eq' (P : ℕ → ℝ) {a c : ℕ} (ha : a < 6) (hc : c < a) : cov P c a = ((covn (dd P)).getD a []).getD c 0 / 2 :=
  (cov_comm _ _ _).trans (covn_eq P ha hc.le)
macro "covs" : tactic => `(tactic| simp (disch := decide) only [covn_eq, covn_eq', covn, List.getD_cons_succ, List.getD_cons_zero])
lemma sum_tri (n : ℕ) (F : ℕ → ℕ → ℝ) : ∑ a ∈ range n, ∑ c ∈ range n, F a c = ∑ a ∈ range n, (F a a + ∑ c ∈ range a, (F a c + F c a)) := by
  induction n with
  | zero => simp
  | succ n ih => rw [sum_range_succ _ n, sum_range_succ (fun a => F a a + _) n, ← ih]; simp only [sum_range_succ, sum_add_distrib]; ring

def JJ (P : ℕ → ℝ) (a c : ℕ) : ℝ := 1 / √(dd P a) / √(dd P c) * asinc (cov P a c / √(dd P a) / √(dd P c)) / 2
lemma jj_comm (P : ℕ → ℝ) {a c : ℕ} (_ : a < c) : JJ P a c = JJ P c a := by rw [JJ, JJ, cov_comm, div_right_comm 1, div_right_comm (cov _ _ _)]
set_option maxHeartbeats 1000000 in
lemma Pos.area {P : ℕ → ℝ} (h : Pos P) {a c : ℕ} (ha : a < 6) (hc : c < 6) (ne : a ≠ c) : cov P a c ^ 2 < dd P a * dd P c := by
  wlog l : c < a generalizing a c
  --> this : ∀ {a c : ℕ}, a < 6 → c < 6 → a ≠ c → c < a → cov P a c ^ 2 < dd P a * dd P c;  l : ¬c < a
  · rw [cov_comm, mul_comm]; /-> ⊢ cov P c a ^ 2 < dd P c * dd P a -/ exact this hc ha ne.symm (by omega)
  --> l : c < a
  have q (u v z : ℝ) (n : u ≠ 0 ∨ v ≠ 0 ∨ z ≠ 0) : 0 < ∑ e ∈ range 6, P e * (w e 0 * u + w e 1 * v + w e 2 * z) ^ 2 :=
    (h ((u • ee 0, v • ee 0), z • ee 0) (by simp [ee]; tauto)).trans_eq (sum_congr rfl fun e _ => by
      --> u v z : ℝ;  n : u ≠ 0 ∨ v ≠ 0 ∨ z ≠ 0;  e : ℕ;  x✝ : e ∈ range 6
      --> ⊢ P e * rr e ((u • ee 0, v • ee 0), z • ee 0) ^ 2 = P e * (w e 0 * u + w e 1 * v + w e 2 * z) ^ 2
      simp [rr, xa, smul_smul, ← add_smul, norm_smul, ee])
  have D := h.minors.2.2
  --> D : 0 < det P
  refine sub_pos.1 ((div_pos (mul_pos D (q (w a 1 * w c 2 - w a 2 * w c 1) (w a 2 * w c 0 - w a 0 * w c 2) (w a 0 * w c 1 - w a 1 * w c 0) ?_)) (pow_pos D 2)).trans_eq ?_)
  --> ⊢ w a 1 * w c 2 - w a 2 * w c 1 ≠ 0 ∨ w a 2 * w c 0 - w a 0 * w c 2 ≠ 0 ∨ w a 0 * w c 1 - w a 1 * w c 0 ≠ 0
  · clear q; interval_cases a <;> interval_cases c <;> norm_num [w] <;> exact .inl fun e => by linarith
  --> ⊢ (det P * ∑ e ∈ range 6, P e * (w e 0 * (w a 1 * w c 2 - w a 2 * w c 1) + w e 1 * (w a 2 * w c 0 - w a 0 * w c 2) + w e 2 * (w a 0 * w c 1 - w a 1 * w c 0)) ^ 2) / det P ^ 2 = dd P a * dd P c - cov P a c ^ 2
  · clear q
    simp only [cov, dd, ← mul_div_assoc, ← sum_div, div_pow, div_mul_eq_mul_div, div_div, ← sq (det P), ← sub_div]
    --> ⊢ … = (cof P a * cof P c - (∑ i ∈ range 6, gam a c i * cof P i) ^ 2) / det P ^ 2
    refine congrArg (· / _) ?_
    --> ⊢ det P * … = cof P a * cof P c - …
    simp only [sum6]
    interval_cases a <;> interval_cases c <;> simp [det, cof, gam, inc, src, dst, w] <;> ring

lemma over_eq {P : ℕ → ℝ} (h : Pos P) (a c : ℕ) {v z : ℝ} (k : a < 6 ∧ c < 6 ∧ a ≠ c) (hv : v ^ 2 = (2 * cov P a c) ^ 2) (hz : z = 4 * dd P a * dd P c - v ^ 2) :
    0 < z ∧ Numerics.over (arctan (v / √z)) v √z = JJ P a c := by
  have z0 : 0 < z := by linarith [h.area k.1 k.2.1 k.2.2]
  refine ⟨z0, ?_⟩
  --> ⊢ Numerics.over (arctan (v / √z)) v √z = JJ P a c
  have e : JJ P a c = 1 / √(dd P a) / √(dd P c) * asinc (v / 2 / √(dd P a) / √(dd P c)) / 2 := by
    rcases sq_eq_sq_iff_eq_or_eq_neg.1 hv with rfl | rfl <;> simp [JJ, asinc, neg_div, div_neg]
  rw [e]
  --> ⊢ Numerics.over (arctan (v / √z)) v √z = 1 / √(dd P a) / √(dd P c) * asinc (v / 2 / √(dd P a) / √(dd P c)) / 2
  rw [← sq_sqrt z0.le, ← sq_sqrt (h.dpos k.1).le, ← sq_sqrt (h.dpos k.2.1).le] at hz
  --> hz : √z ^ 2 = 4 * √(dd P a) ^ 2 * √(dd P c) ^ 2 - v ^ 2
  have p0 := sqrt_pos.2 z0; have p1 := sqrt_pos.2 (h.dpos k.1); have p2 := sqrt_pos.2 (h.dpos k.2.1)
  --> p0 : 0 < √z;  p1 : 0 < √(dd P a);  p2 : 0 < √(dd P c)
  clear e hv
  generalize √z = s at *; generalize √(dd P a) = x at *; generalize √(dd P c) = y at *
  --> s : ℝ;  p0 : 0 < s;  x : ℝ;  p1 : 0 < x;  y : ℝ;  p2 : 0 < y;  hz : s ^ 2 = 4 * x ^ 2 * y ^ 2 - v ^ 2
  --> ⊢ Numerics.over (arctan (v / s)) v s = 1 / x / y * asinc (v / 2 / x / y) / 2
  by_cases v0 : v = 0
  --> v0 : v = 0
  · obtain rfl : s = 2 * x * y := (sq_eq_sq₀ p0.le (by positivity)).1 (by rw [hz, v0]; /-> ⊢ 4 * x ^ 2 * y ^ 2 - 0 ^ 2 = (2 * x * y) ^ 2 -/ ring)
    --> ⊢ Numerics.over (arctan (v / (2 * x * y))) v (2 * x * y) = 1 / x / y * asinc (v / 2 / x / y) / 2
    simp [Numerics.over, asinc, v0]; /-> ⊢ y⁻¹ * (x⁻¹ * 2⁻¹) = x⁻¹ / y / 2 -/ ring
  --> v0 : ¬v = 0
  · have : v / s / √(1 + (v / s) ^ 2) = v / 2 / x / y := by
      rw [show 1 + (v / s) ^ 2 = (2 * x * y / s) ^ 2 by field_simp; linarith, sqrt_sq (by positivity)]; /-> ⊢ v / s / (2 * x * y / s) = v / 2 / x / y -/ field_simp
    rw [Numerics.over, if_neg v0, asinc, if_neg (by positivity), arctan_eq_arcsin, this]; /-> ⊢ arcsin (v / 2 / x / y) / v = 1 / x / y * (arcsin (v / 2 / x / y) / (v / 2 / x / y)) / 2 -/ field_simp
lemma angle_eq {P : ℕ → ℝ} (h : Pos P) (a c : ℕ) {v : ℝ} (k : a < 6 ∧ c < 6 ∧ a ≠ c) (hv : v ^ 2 = (2 * cov P a c) ^ 2) :
    Numerics.angle v ((dd P a + dd P a) * (dd P c + dd P c) - v * v) = JJ P a c := (over_eq h a c k hv (by ring)).2
lemma face_eq {P : ℕ → ℝ} (h : Pos P) (a b c : ℕ) (k : ℝ) (m : (a, b, c) ∈ [(0, 4, 2), (0, 3, 5), (1, 3, 2), (1, 4, 5)]) :
    let v (e : ℕ) := dd P a + dd P b + dd P c - (dd P e + dd P e)
    Numerics.face k (v c) (v b) (v a) ((dd P a + dd P a) * (dd P b + dd P b) - v c * v c) = k * (JJ P a b - JJ P a c) - JJ P b c := by
  intro v
  --> v : ℕ → ℝ
  --> ⊢ Numerics.face k (v c) (v b) (v a) ((dd P a + dd P a) * (dd P b + dd P b) - v c * v c) = k * (JJ P a b - JJ P a c) - JJ P b c
  obtain ⟨n, e1, e2, e3⟩ : (a < 6 ∧ b < 6 ∧ c < 6 ∧ a ≠ b ∧ a ≠ c ∧ b ≠ c) ∧ v c ^ 2 = (2 * cov P a b) ^ 2 ∧ v b ^ 2 = (2 * cov P a c) ^ 2 ∧ v a ^ 2 = (2 * cov P b c) ^ 2 := by
    simp only [List.mem_cons, Prod.mk.injEq, List.not_mem_nil, or_false] at m
    --> m : a = 0 ∧ b = 4 ∧ c = 2 ∨ a = 0 ∧ b = 3 ∧ c = 5 ∨ a = 1 ∧ b = 3 ∧ c = 2 ∨ a = 1 ∧ b = 4 ∧ c = 5
    simp only [v]; clear v
    --> ⊢ … ∧ (dd P a + dd P b + dd P c - (dd P c + dd P c)) ^ 2 = (2 * cov P a b) ^ 2 ∧ (dd P a + dd P b + dd P c - (dd P b + dd P b)) ^ 2 = (2 * cov P a c) ^ 2 ∧ (dd P a + dd P b + dd P c - (dd P a + dd P a)) ^ 2 = (2 * cov P b c) ^ 2
    rcases m with m | m | m | m <;> obtain ⟨rfl, rfl, rfl⟩ := m <;> refine ⟨by decide, ?_, ?_, ?_⟩ <;> covs <;> ring
  generalize hz : (dd P a + dd P a) * (dd P b + dd P b) - v c * v c = z
  --> z : ℝ;  hz : (dd P a + dd P a) * (dd P b + dd P b) - v c * v c = z
  --> ⊢ Numerics.face k (v c) (v b) (v a) z = k * (JJ P a b - JJ P a c) - JJ P b c
  obtain ⟨z0, j1⟩ := over_eq h a b (z := z) (by omega) e1 (by rw [← hz]; /-> ⊢ (dd P a + dd P a) * (dd P b + dd P b) - v c * v c = 4 * dd P a * dd P b - v c ^ 2 -/ ring)
  --> z0 : 0 < z;  j1 : Numerics.over (arctan (v c / √z)) (v c) √z = JJ P a b
  rw [← j1, ← (over_eq h a c (z := z) (by omega) e2 (by simp only [← hz, v]; ring)).2, ← (over_eq h b c (z := z) (by omega) e3 (by simp only [← hz, v]; ring)).2]
  --> ⊢ Numerics.face k (v c) (v b) (v a) z = k * (Numerics.over (arctan (v c / √z)) (v c) √z - Numerics.over (arctan (v b / √z)) (v b) √z) - Numerics.over (arctan (v a / √z)) (v a) √z
  suffices π / 2 - arctan (v c / √z) - arctan (v b / √z) = arctan (v a / √z) by rw [← this]; /-> this : π / 2 - arctan (v c / √z) - arctan (v b / √z) = arctan (v a / √z)  ⊢ Numerics.face k (v c) (v b) (v a) z = … - Numerics.over (π / 2 - arctan (v c / √z) - arctan (v b / √z)) (v a) √z -/ rfl
  have s0 := sqrt_pos.2 z0
  --> s0 : 0 < √z
  have s2 := sq_sqrt z0.le
  --> s2 : √z ^ 2 = z
  generalize √z = s at *
  --> s : ℝ;  j1 : Numerics.over (arctan (v c / s)) (v c) s = JJ P a b;  s0 : 0 < s;  s2 : s ^ 2 = z
  --> ⊢ π / 2 - arctan (v c / s) - arctan (v b / s) = arctan (v a / s)
  have p : 0 < arctan (v c / s) + arctan (v b / s) := by
    rw [← neg_lt_iff_pos_add, ← arctan_neg, ← neg_div]
    --> ⊢ arctan (-v b / s) < arctan (v c / s)
    exact arctan_strictMono (div_lt_div_of_pos_right (by simp only [v]; linarith [h.dpos n.1]) s0)
  have I : π / 2 - arctan (v c / s) - arctan (v b / s) ∈ Set.Ioo (-(π / 2)) (π / 2) :=
    ⟨by linarith [arctan_lt_pi_div_two (v c / s), arctan_lt_pi_div_two (v b / s)], by linarith⟩
  refine (arctan_eq_of_tan_eq ?_ I).symm
  --> ⊢ tan (π / 2 - arctan (v c / s) - arctan (v b / s)) = v a / s
  rw [tan_eq_sin_div_cos, div_eq_iff (cos_pos_of_mem_Ioo I).ne', sub_sub, sin_pi_div_two_sub, cos_pi_div_two_sub, cos_add, sin_add]
  --> ⊢ cos (arctan (v c / s)) * cos (arctan (v b / s)) - sin (arctan (v c / s)) * sin (arctan (v b / s)) = v a / s * (sin (arctan (v c / s)) * cos (arctan (v b / s)) + cos (arctan (v c / s)) * sin (arctan (v b / s)))
  simp only [sin_arctan, cos_arctan]
  --> ⊢ 1 / √(1 + (v c / s) ^ 2) * (1 / √(1 + (v b / s) ^ 2)) - v c / s / √(1 + (v c / s) ^ 2) * (v b / s / √(1 + (v b / s) ^ 2)) = v a / s * (v c / s / √(1 + (v c / s) ^ 2) * (1 / √(1 + (v b / s) ^ 2)) + 1 / √(1 + (v c / s) ^ 2) * (v b / s / √(1 + (v b / s) ^ 2)))
  have : 1 - v c / s * (v b / s) = v a / s * (v c / s + v b / s) := by field_simp; simp only [s2, ← hz, v]; /-> ⊢ (dd P a + dd P a) * (dd P b + dd P b) - (dd P a + dd P b + dd P c - (dd P c + dd P c)) * (dd P a + dd P b + dd P c - (dd P c + dd P c)) - (dd P a + dd P b + dd P c - (dd P c + dd P c)) * (dd P a + dd P b + dd P c - (dd P b + dd P b)) = (dd P a + dd P b + dd P c - (dd P a + dd P a)) * (dd P a + dd P b + dd P c - (dd P c + dd P c) + (dd P a + dd P b + dd P c - (dd P b + dd P b))) -/ ring
  linear_combination this / √(1 + (v c / s) ^ 2) / √(1 + (v b / s) ^ 2)

lemma ker_eq {P : ℕ → ℝ} (h : Pos P) (t t' : ℝ) (b z b' z' : ℕ → ℝ) : ker P t b z t' b' z' =
    SS P * (mean P t b * mean P t' b' + 3 / 2 * ∑ a ∈ range 6, b a * bet P b' a + half P t b z' + half P t' b' z
      + ∑ a ∈ range 6, (2 * z a * z' a / dd P a + ∑ c ∈ range a, (z a * z' c + z c * z' a) * Numerics.sixteens / 2 * JJ P a c)) := by
  rw [ker, sum_tri]
  refine congrArg _ (congrArg _ (sum_congr rfl fun a ha => congrArg₂ _ ?_ (sum_congr rfl fun c hc => ?_)))
  --> a : ℕ;  ha : a ∈ range 6
  --> ⊢ z a * z' a * (2 / √π / √(dd P a) * (2 / √π / √(dd P a)) * asinc (cov P a a / √(dd P a) / √(dd P a))) = 2 * z a * z' a / dd P a
  · rw [mem_range] at ha
    --> ha : a < 6
    have p0 := h.dpos ha
    --> p0 : 0 < dd P a
    have : cov P a a / √(dd P a) / √(dd P a) = 1 := by
      rw [div_div, mul_self_sqrt p0.le, div_eq_one_iff_eq p0.ne']; /-> ⊢ cov P a a = dd P a -/ interval_cases a <;> covs <;> ring
    rw [this, div_mul_div_comm, div_mul_div_comm, mul_self_sqrt p0.le, mul_self_sqrt pi_pos.le, asinc, if_neg one_ne_zero, arcsin_one]; /-> ⊢ z a * z' a * (2 * 2 / π / dd P a * (π / 2 / 1)) = 2 * z a * z' a / dd P a -/ field_simp
  --> a : ℕ;  ha : a ∈ range 6;  c : ℕ;  hc : c ∈ range a
  --> ⊢ z a * z' c * (2 / √π / √(dd P a) * (2 / √π / √(dd P c)) * asinc (cov P a c / √(dd P a) / √(dd P c))) + z c * z' a * (2 / √π / √(dd P c) * (2 / √π / √(dd P a)) * asinc (cov P c a / √(dd P c) / √(dd P a))) = …
  · rw [cov_comm P c a, div_right_comm (cov P a c) √(dd P c), JJ, Numerics.sixteens, Numerics.twos, Numerics.rpi]; /-> ⊢ … + z c * z' a * (… * asinc (cov P a c / √(dd P a) / √(dd P c))) = (z a * z' c + z c * z' a) * (4 * (2 / √π) * (2 / √π)) / 2 * (1 / √(dd P a) / √(dd P c) * asinc (cov P a c / √(dd P a) / √(dd P c)) / 2) -/ ring
end Kern

section Kern
open Numerics (one sym mref tw nx xoff xp rc mir ns ft pe spread pex kl ke dz db dt klight kfull kone)
variable {r f o q p j s : ℕ}

set_option maxHeartbeats 1000000 in
set_option maxRecDepth 4000 in
lemma kfull_eq {P : ℕ → ℝ} (h : Pos P) (m : (o, q) ∈ [(2, 2), (2, 3), (2, 1), (3, 1), (3, 3), (1, 1)]) :
    kfull r o p s q j (P 0) (P 1) (P 2) (P 3) (P 4) (P 5) = ker P (dt r o p s) (db r o p s) (dz o) (dt r q j 0) (db r q j 0) (dz q) := by
  have n1 : (1.0 : ℝ) = 1 := by norm_num
  have n2 : (2.0 : ℝ) = 2 := by norm_num
  have e (a : ℕ) : cof P a * (1.0 / det P) = dd P a := by rw [dd, n1]; /-> ⊢ cof P a * (1 / det P) = cof P a / det P -/ ring
  have opp : (P 2 * P 5 - P 3 * P 4) * (1.0 / det P + 1.0 / det P) = dd P 3 + dd P 4 - (dd P 2 + dd P 5) ∧
      (P 0 * P 1 - P 2 * P 5) * (1.0 / det P + 1.0 / det P) = dd P 2 + dd P 5 - (dd P 0 + dd P 1) ∧
      (P 0 * P 1 - P 3 * P 4) * (1.0 / det P + 1.0 / det P) = dd P 3 + dd P 4 - (dd P 0 + dd P 1) := by
    simp only [dd, cof, n1]; and_intros <;> ring
  simp only [Numerics.kfull, det_eq, cof_eq, h.ss_eq, ker_eq h, e, opp]
  refine congrArg _ ?_
  have F := face_eq h
  --> F : ∀ (a b c : ℕ) (k : ℝ), (a, b, c) ∈ [(0, 4, 2), (0, 3, 5), (1, 3, 2), (1, 4, 5)] → have v := fun e => dd P a + dd P b + dd P c - (dd P e + dd P e); Numerics.face k (v c) (v b) (v a) ((dd P a + dd P a) * (dd P b + dd P b) - v c * v c) = k * (JJ P a b - JJ P a c) - JJ P b c
  --> ⊢ (long)
  have A1 := angle_eq h 4 3 (v := dd P 2 + dd P 5 - (dd P 0 + dd P 1)) (by decide) (by covs; /-> ⊢ (dd P 2 + dd P 5 - (dd P 0 + dd P 1)) ^ 2 = (2 * ((dd P 2 + dd P 5 - dd P 0 - dd P 1) / 2)) ^ 2 -/ ring)
  --> A1 : Numerics.angle (dd P 2 + dd P 5 - (dd P 0 + dd P 1)) ((dd P 4 + dd P 4) * (dd P 3 + dd P 3) - (dd P 2 + dd P 5 - (dd P 0 + dd P 1)) * (dd P 2 + dd P 5 - (dd P 0 + dd P 1))) = JJ P 4 3
  --> ⊢ (long)
  have A2 := angle_eq h 5 2 (v := dd P 3 + dd P 4 - (dd P 0 + dd P 1)) (by decide) (by covs; /-> ⊢ (dd P 3 + dd P 4 - (dd P 0 + dd P 1)) ^ 2 = (2 * ((dd P 3 + dd P 4 - dd P 0 - dd P 1) / 2)) ^ 2 -/ ring)
  --> A2 : Numerics.angle (dd P 3 + dd P 4 - (dd P 0 + dd P 1)) ((dd P 5 + dd P 5) * (dd P 2 + dd P 2) - (dd P 3 + dd P 4 - (dd P 0 + dd P 1)) * (dd P 3 + dd P 4 - (dd P 0 + dd P 1))) = JJ P 5 2
  --> ⊢ (long)
  have A3 := angle_eq h 1 0 (v := dd P 3 + dd P 4 - (dd P 2 + dd P 5)) (by decide) (by covs; /-> ⊢ (dd P 3 + dd P 4 - (dd P 2 + dd P 5)) ^ 2 = (2 * ((dd P 3 + dd P 4 - dd P 2 - dd P 5) / 2)) ^ 2 -/ ring)
  --> A3 : Numerics.angle (dd P 3 + dd P 4 - (dd P 2 + dd P 5)) ((dd P 1 + dd P 1) * (dd P 0 + dd P 0) - (dd P 3 + dd P 4 - (dd P 2 + dd P 5)) * (dd P 3 + dd P 4 - (dd P 2 + dd P 5))) = JJ P 1 0
  --> ⊢ (long)
  have A4 := angle_eq h 4 2 (v := dd P 4 + dd P 2 - dd P 0) (by decide) (by covs; /-> ⊢ (dd P 4 + dd P 2 - dd P 0) ^ 2 = (2 * ((dd P 2 + dd P 4 - dd P 0) / 2)) ^ 2 -/ ring)
  --> A4 : Numerics.angle (dd P 4 + dd P 2 - dd P 0) ((dd P 4 + dd P 4) * (dd P 2 + dd P 2) - (dd P 4 + dd P 2 - dd P 0) * (dd P 4 + dd P 2 - dd P 0)) = JJ P 4 2
  --> ⊢ (long)
  have A5 := angle_eq h 3 5 (v := dd P 3 + dd P 5 - dd P 0) (by decide) (by covs; /-> ⊢ (dd P 3 + dd P 5 - dd P 0) ^ 2 = (2 * ((dd P 3 + dd P 5 - dd P 0) / 2)) ^ 2 -/ ring)
  --> A5 : Numerics.angle (dd P 3 + dd P 5 - dd P 0) ((dd P 3 + dd P 3) * (dd P 5 + dd P 5) - (dd P 3 + dd P 5 - dd P 0) * (dd P 3 + dd P 5 - dd P 0)) = JJ P 3 5
  --> ⊢ (long)
  have A6 := angle_eq h 3 2 (v := dd P 3 + dd P 2 - dd P 1) (by decide) (by covs; /-> ⊢ (dd P 3 + dd P 2 - dd P 1) ^ 2 = (2 * ((dd P 2 + dd P 3 - dd P 1) / 2)) ^ 2 -/ ring)
  --> A6 : Numerics.angle (dd P 3 + dd P 2 - dd P 1) ((dd P 3 + dd P 3) * (dd P 2 + dd P 2) - (dd P 3 + dd P 2 - dd P 1) * (dd P 3 + dd P 2 - dd P 1)) = JJ P 3 2
  --> ⊢ (long)
  have A7 := angle_eq h 4 5 (v := dd P 4 + dd P 5 - dd P 1) (by decide) (by covs; /-> ⊢ (dd P 4 + dd P 5 - dd P 1) ^ 2 = (2 * ((dd P 4 + dd P 5 - dd P 1) / 2)) ^ 2 -/ ring)
  --> A7 : Numerics.angle (dd P 4 + dd P 5 - dd P 1) ((dd P 4 + dd P 4) * (dd P 5 + dd P 5) - (dd P 4 + dd P 5 - dd P 1) * (dd P 4 + dd P 5 - dd P 1)) = JJ P 4 5
  --> ⊢ (long)
  dsimp only at F
  --> F : ∀ (a b c : ℕ) (k : ℝ), … → Numerics.face k (dd P a + dd P b + dd P c - (dd P c + dd P c)) (dd P a + dd P b + dd P c - (dd P b + dd P b)) (dd P a + dd P b + dd P c - (dd P a + dd P a)) (… - (dd P a + dd P b + dd P c - (dd P c + dd P c)) * (dd P a + dd P b + dd P c - (dd P c + dd P c))) = …
  --> ⊢ (long)
  have jj : JJ P 0 2 = JJ P 2 0 ∧ JJ P 0 3 = JJ P 3 0 ∧ JJ P 0 4 = JJ P 4 0 ∧ JJ P 0 5 = JJ P 5 0 ∧ JJ P 1 2 = JJ P 2 1 ∧ JJ P 1 3 = JJ P 3 1 ∧ JJ P 1 4 = JJ P 4 1 ∧
      JJ P 1 5 = JJ P 5 1 ∧ JJ P 3 5 = JJ P 5 3 ∧ JJ P 4 5 = JJ P 5 4 := by and_intros <;> exact jj_comm P (by decide)
  have cv (a c : Fin 6) : cov P a c = ((covn (dd P)).getD (max a.1 c.1) []).getD (min a.1 c.1) 0 / 2 := by
    rw [← covn_eq P (max_lt a.2 c.2) min_le_max]; /-> ⊢ cov P ↑a ↑c = cov P (max ↑a ↑c) (min ↑a ↑c) -/ rcases le_total a.1 c.1 with g | g <;> simp only [max_eq_left, max_eq_right, min_eq_left, min_eq_right, g, cov_comm P c a]
  simp [Fin.forall_fin_succ, covn] at cv
  have six (F : ℕ → ℝ) : ∑ a ∈ range 0, F a = 0 ∧ ∑ a ∈ range 1, F a = F 0 ∧ ∑ a ∈ range 2, F a = F 0 + F 1 ∧ ∑ a ∈ range 3, F a = F 0 + F 1 + F 2 ∧
      ∑ a ∈ range 4, F a = F 0 + F 1 + F 2 + F 3 ∧ ∑ a ∈ range 5, F a = F 0 + F 1 + F 2 + F 3 + F 4 := by simp [sum_range_succ]
  have z1 : dz 1 0 = 0 ∧ dz 1 1 = 0 ∧ dz 1 2 = 1 ∧ dz 1 3 = -1 ∧ dz 1 4 = -1 ∧ dz 1 5 = 1 := by simp [Numerics.dz, Numerics.chg]
  have z2 : dz 2 0 = -1 ∧ dz 2 1 = -1 ∧ dz 2 2 = 1 ∧ dz 2 3 = -1 ∧ dz 2 4 = -1 ∧ dz 2 5 = 1 := by simp [Numerics.dz, Numerics.chg]
  have z3 : (∀ a, dz 3 a = 0) ∧ 2 / √π = Numerics.twos := ⟨fun _ => rfl, rfl⟩
  have p1 (p s : ℕ) : dt r 1 p s = 0 := (plain one_lt_two).1
  have p2 (p s a : ℕ) : db r 1 p s a = 0 := congrFun (plain one_lt_two).2 a
  simp only [List.mem_cons, Prod.mk.injEq, List.not_mem_nil, or_false] at m
  --> m : o = 2 ∧ q = 2 ∨ o = 2 ∧ q = 3 ∨ o = 2 ∧ q = 1 ∨ o = 3 ∧ q = 1 ∨ o = 3 ∧ q = 3 ∨ o = 1 ∧ q = 1
  --> ⊢ (long)
  rcases m with m | m | m | m | m | m <;> obtain ⟨rfl, rfl⟩ := m
  all_goals
    simp only [Nat.reduceEqDiff, and_true, and_false, if_true, if_false]
    simp (disch := decide) only [Numerics.body22, Numerics.body23, Numerics.body21, Numerics.body31, Numerics.body33, Numerics.body11, F, A1, A2, A3, A4, A5, A6, A7, jj, n1, n2]
    simp only [half, mean, bet, sum6, six, z1, z2, z3, p1, p2, List.getD_cons_succ, List.getD_cons_zero, zero_mul, mul_zero, add_zero, zero_add]
    try simp only [cv]
    generalize dd P = d
    ring1
end Kern

/-! ## Single Gaussians -/
section Kern
open Numerics (one sym mref tw nx xoff xp rc mir ns ft pe spread pex kl ke dz db dt klight kfull kone)
variable {r f o q p j s : ℕ}

def One (r f o g p s : ℕ) : X → ℝ := DG (pex r f g p s) (dt r o p s) (db r o p s) (dz o)
lemma qf_add (p q : ℕ → ℝ) (x : X) : QF (fun a => p a + q a) x = QF p x + QF q x := by simp only [QF, add_mul, sum_add_distrib]
lemma kone_eq {e g h : ℕ} (a : Pos (pex r f g p s)) (b : Pos (pex r e h j 0))
    (m : q = 0 ∨ (o, q) ∈ [(2, 2), (2, 3), (2, 1), (3, 1), (3, 3), (1, 1)]) : kone r f o g p s e q h j = ip (One r f o g p s) (One r e q h j 0) := by
  have c : Pos fun a => pex r f g p s a + pex r e h j 0 a := fun x hx => by rw [qf_add]; /-> x : X;  hx : x ≠ 0  ⊢ 0 < QF (pex r f g p s) x + QF (pex r e h j 0) x -/ exact add_pos (a x hx) (b x hx)
  rw [One, One, ip_dg a b, Numerics.kone]
  split_ifs with k
  --> k : q = 0  ⊢ (long)
  · rw [k]; exact klight_eq c
  --> k : ¬q = 0  ⊢ (long)
  · exact kfull_eq c (m.resolve_left k)

lemma qf_rc (t : ℝ) (x : X) : QF (fun a => t * rc a) x = t * ‖x.2‖ ^ 2 := by
  rw [qf_mat, sp_sq, mul_sum]; refine sum_congr rfl fun i _ => ?_
  --> i : Fin 3;  x✝ : i ∈ univ
  --> ⊢ AA (fun a => t * rc a) 0 0 * x.1.1.ofLp i ^ 2 + AA (fun a => t * rc a) 1 1 * x.1.2.ofLp i ^ 2 + AA (fun a => t * rc a) 2 2 * x.2.ofLp i ^ 2 + 2 * (AA (fun a => t * rc a) 0 1 * x.1.1.ofLp i * x.1.2.ofLp i + AA (fun a => t * rc a) 0 2 * x.1.1.ofLp i * x.2.ofLp i + AA (fun a => t * rc a) 1 2 * x.1.2.ofLp i * x.2.ofLp i) = t * x.2.ofLp i ^ 2
  simp [AA, sum6, w, Numerics.rc, al_eq]; ring
lemma diag_gauss {u : ℕ → ℝ} {t : ℝ} (h : ∀ a, 0 < u a) (t0 : 0 < t) : Pos (fun a => (if a < 2 then u a else 0) + t * rc a) ∧
    GG (fun a => (if a < 2 then u a else 0) + t * rc a) = ten (gy (u 0) (u 1)) (gw t) := by
  have e (x : X) : QF (fun a => (if a < 2 then u a else 0) + t * rc a) x = u 0 * ‖x.1.1‖ ^ 2 + u 1 * ‖x.1.2‖ ^ 2 + t * ‖x.2‖ ^ 2 := by
    rw [qf_add, qf_rc]; /-> ⊢ QF (fun a => if a < 2 then u a else 0) x + t * ‖x.2‖ ^ 2 = … -/ simp [QF, sum6, rr]
  refine ⟨fun x hx => ?_, funext fun x => by simp only [GG, e, ten, gy, gw, ← exp_add]; /-> x : X  ⊢ rexp (-(u 0 * ‖x.1.1‖ ^ 2 + u 1 * ‖x.1.2‖ ^ 2 + t * ‖x.2‖ ^ 2)) = rexp (-u 0 * ‖x.1.1‖ ^ 2 + -u 1 * ‖x.1.2‖ ^ 2 + -t * ‖x.2‖ ^ 2) -/ ring_nf⟩
  --> x : X;  hx : x ≠ 0  ⊢ 0 < QF (fun a => (if a < 2 then u a else 0) + t * rc a) x
  have := h 0; have := h 1
  --> this✝ : 0 < u 0;  this : 0 < u 1
  obtain k | k | k : x.1.1 ≠ 0 ∨ x.1.2 ≠ 0 ∨ x.2 ≠ 0 := by by_contra! k; /-> k : x.1.1 = 0 ∧ x.1.2 = 0 ∧ x.2 = 0  ⊢ False -/ exact hx (Prod.ext (Prod.ext k.1 k.2.1) k.2.2)
  all_goals rw [e]; positivity
lemma dg_plain (h : o < 2) (P : ℕ → ℝ) (x : X) : DG P (dt r o p s) (db r o p s) (dz o) x = (if o = 0 then 1 else WW x) * GG P x := by
  rw [(plain h).1, (plain h).2, DG]; congr 1
  --> ⊢ one o 0 - QF (fun x => 0) x + ∑ a ∈ range 6, dz o a / rr a x = if o = 0 then 1 else WW x
  interval_cases o <;> simp [QF, Numerics.one, Numerics.dz, Numerics.chg, sum6, WW]; /-> h : 1 < 2  ⊢ (rr 2 x)⁻¹ + -1 / rr 3 x + -1 / rr 4 x = (rr 2 x)⁻¹ - (rr 3 x)⁻¹ - (rr 4 x)⁻¹ -/ ring

/-- Charge conjugation. -/
def cj (x : X) : X := ((-x.1.1, -x.1.2), x.2)
lemma rr_cj (h : al = 1 / 2) (x : X) {a : ℕ} (ha : a < 6) : rr a (cj x) = rr (mir 1 a) x := by
  interval_cases a <;> norm_num [rr, xa, w, cj, Numerics.mir, h]
set_option maxHeartbeats 1000000 in
lemma one_cj (h : al = 1 / 2) (hf : f < 2) (g : ℕ) (x : X) : One r f o g p 1 x = One r f o g p 0 (cj x) := by
  have e (k : ℕ) (hk : k < 3) (c : ℕ) (hc : c < 6) (i : ℕ) : Numerics.kb i 1 k c = Numerics.kb i 0 k (mir 1 c) := by
    have s (u : ℕ → ℝ) (c : ℕ) : ∑ a ∈ range 6, ∑ b ∈ range 6, 4 * u a * w a k * u b * w b k * gam a b c =
        -4 * (∑ a ∈ range 6, u a * w a k * inc a (src c)) * ∑ a ∈ range 6, u a * w a k * inc a (dst c) := by simp only [sum6, gam]; ring
    simp only [Numerics.kb, w_eq, gam_eq]
    --> ⊢ ∑ x ∈ range 6, ∑ b ∈ range 6, 4 * xp i (mir 1 x) * w x k * xp i (mir 1 b) * w b k * gam x b c = ∑ x ∈ range 6, ∑ b ∈ range 6, 4 * xp i (mir 0 x) * w x k * xp i (mir 0 b) * w b k * gam x b (mir 1 c)
    rw [s, s, sum6, sum6, sum6, sum6]; clear s
    interval_cases k <;> interval_cases c <;> simp [inc, src, dst, w, Numerics.mir, h, -mul_eq_mul_left_iff, -mul_eq_mul_right_iff] <;> ring
  have e1 (c : ℕ) (hc : c < 6) : db r o p 1 c = db r o p 0 (mir 1 c) := sum_congr rfl fun k hk => by rw [e k (mem_range.1 hk) c hc]
  have e2 : dt r o p 1 = dt r o p 0 := by simp [Numerics.dt, sum_range_succ, w_eq, w, Numerics.mir, h]; ring
  simp (disch := omega) only [One, DG, GG, QF, sum6, e1, e2, rr_cj h, Numerics.pex, if_pos hf]
  congr 1
  · simp [Numerics.mir, Numerics.dz, Numerics.chg]; ring
  · simp [Numerics.mir, Numerics.spread, Numerics.rc, al_eq, h]; ring

/-- `B` is operator number `o` applied to `A`. -/
def Op (r o : ℕ) (A G : X → ℝ) : ℝ := ∑ k ∈ range 3, kl r o k * kin k A G + ∑ a ∈ range 6, dz o a * cou a A G + ke r o * ip A G
structure Acts (r o : ℕ) (A B : X → ℝ) : Prop where
  nice : Nice A
  smooth : ContDiff ℝ (⊤ : ℕ∞) A
  invar : Invar A
  l2 : L2 B
  eq : ∀ G, Nice G → ip B G = Op r o A G
lemma op_comm (A G : X → ℝ) : Op r o A G = Op r o G A := by simp only [Op, kin_comm _ A, cou_comm _ A, ip_comm A]
lemma acts_one {g : ℕ} (h : Pos (pex r 0 g p s)) : Acts r o (One r 0 0 g p s) (One r 0 o g p s) := by
  have e : One r 0 0 g p s = GG (pex r 0 g p s) := funext fun x => by rw [One, dg_plain two_pos]; /-> x : X  ⊢ (if 0 = 0 then 1 else WW x) * GG (pex r 0 g p s) x = GG (pex r 0 g p s) x -/ simp
  have eP (a : ℕ) : xp (xoff r + p) (mir s a) = pex r 0 g p s a := by simp [Numerics.pex, Numerics.spread, Numerics.ft]
  rw [e]
  --> ⊢ Acts r o (GG (pex r 0 g p s)) (One r 0 o g p s)
  refine ⟨h.nice, gg_smooth, fun g x => by simp only [GG, QF, rr_act], h.l2 _ _ _, fun G n => ?_⟩
  --> G : X → ℝ;  n : Nice G  ⊢ ip (One r 0 o g p s) G = Op r o (GG (pex r 0 g p s)) G
  refine ((((HI.sum _ fun k _ => (h.kin n k).smul _).add (HI.sum _ fun a _ => (h.nice.hcou n a).smul _)).add ((h.dec.l2.hi n.l2).smul _)).congr
    (.of_forall fun x => ?_) rfl).2
  --> x : X
  --> ⊢ ∑ i ∈ range 3, kl r o i * ((kt (pex r 0 g p s) i - QF (kb (pex r 0 g p s) i) x) * GG (pex r 0 g p s) x * G x) + ∑ i ∈ range 6, dz o i * (GG (pex r 0 g p s) x / rr i x * G x) + ke r o * (GG (pex r 0 g p s) x * G x) = One r 0 o g p s x * G x
  have e1 (c : ℕ) : db r o p s c = ∑ k ∈ range 3, kl r o k * kb (pex r 0 g p s) k c := by simp only [Numerics.db, Numerics.kb, eP, w_eq, gam_eq, kb]
  have e2 : dt r o p s = ∑ k ∈ range 3, kl r o k * kt (pex r 0 g p s) k + ke r o := by simp only [Numerics.dt, eP, w_eq, kt, AA]
  simp only [One, DG, QF, e1, e2, sum_range_succ, sum_range_zero]; ring
lemma Acts.lc {n : ℕ} {A B : ℕ → X → ℝ} (h : ∀ i, Acts r o (A i) (B i)) (y : ℕ → ℝ) : Acts r o (lc n y A) (lc n y B) := by
  refine ⟨.sum fun i _ => (h i).nice.smul _, .sum fun i _ => contDiff_const.mul (h i).smooth, fun g x => by simp only [S.lc, (h _).invar g x],
    .sum fun i _ => (h i).l2.smul _, fun G g => ?_⟩
  --> G : X → ℝ;  g : Nice G  ⊢ ip (S.lc n y B) G = Op r o (S.lc n y A) G
  have e1 (a : ℕ) : cou a (S.lc n y A) G = ∑ i ∈ range n, y i * cou a (A i) G := by
    simp only [cou, S.lc, sum_div, mul_div_assoc]; /-> ⊢ ip (fun x => ∑ x_1 ∈ range n, y x_1 * (A x_1 x / rr a x)) G = ∑ i ∈ range n, y i * ip (fun x => A i x / rr a x) G -/ exact ip_sum y (fun i _ => (h i).nice.dec.over a) g.l2
  have e2 : ip (S.lc n y A) G = _ := ip_sum y (fun i _ => (h i).nice.l2) g.l2
  --> e2 : ip (S.lc n y A) G = ∑ i ∈ range n, y i * ip (A i) G
  refine (ip_sum y (fun i _ => (h i).l2) g.l2).trans ?_
  --> ⊢ ∑ i ∈ range n, y i * ip (B i) G = Op r o (S.lc n y A) G
  simp only [Op, e1, e2, kin_lc (fun i => (h i).nice) y g, (h _).eq G g, mul_add, sum_add_distrib, mul_sum, sum_comm (s := range n), mul_left_comm (y _)]
end Kern

/-! ## The tables are inner products of the trial functions -/
section Tables
open Numerics (one sym nrun mref tw nmode nx nt nnear rt fc fn gc bc npair ndeg pc tiny rc ns ng np nl item ci co ft pe pex kraw fl ol fr orr ktimes h1 h2 h3 h4 Q RG ru rk hc miss)
variable {r e o b : ℕ} {u : ℝ} {y : ℕ → ℝ}

def It (r e o i : ℕ) : X → ℝ := lc (ns e) (fun _ => 1) fun s => One r e o (i / np r e) (i % np r e) s
def Vg (r e o l g : ℕ) : X → ℝ := lc (Numerics.used r e g l) (ci r e g l) fun p => It r e o (item r e g p)
def Ua (r e o a l : ℕ) : X → ℝ := lc (ng r e) (co r e a) (Vg r e o l)
def Md (r e o : ℕ) (u : ℝ) (a : ℕ) : X → ℝ := lc (nl r e) (u ^ ·) (Ua r e o a)
def Fn (r e o : ℕ) (u : ℝ) (y : ℕ → ℝ) : X → ℝ := lc (nmode r) y (Md r e o u)
def Ap (r e : ℕ) (u : ℝ) : Y → ℝ := lc (npair r e) (fun p => ∑ l ∈ range (ndeg r e), u ^ l * pc r e l p) fun p => gy (pe r e p 0) (pe r e p 1)
def rf (r e a : ℕ) : Space → ℝ := gs (ng r e) (ft r e) (co r e a)
def Rf (r e : ℕ) (y : ℕ → ℝ) : Space → ℝ := lc (nmode r) y (rf r e)
def fq (k : ℕ) (y : ℕ → ℝ) (M : ℕ → ℕ → ℝ) : ℝ := ∑ a ∈ range k, ∑ c ∈ range k, y a * M a c * y c

lemma tiny_pos : 0 < tiny := by unfold Numerics.tiny; positivity
lemma pe_pos (r e p k : ℕ) : 0 < pe r e p k := lt_max_of_lt_right tiny_pos
lemma ft_pos (r : ℕ) (h : 2 ≤ e) (g : ℕ) : 0 < ft r e g := by
  unfold Numerics.ft; /-> ⊢ 0 < if e = 0 then 0 else if e = 1 then -tw r else if e = 3 ∨ e = 4 then max (rt r g - tw r) tiny else max (rt r g) tiny -/ split_ifs <;> first | omega | exact lt_max_of_lt_right tiny_pos
lemma pex_src (h : 2 ≤ e) (g p s : ℕ) : Pos (pex r e g p s) ∧ GG (pex r e g p s) = ten (gy (pe r e p 0) (pe r e p 1)) (gw (ft r e g)) := by
  have : pex r e g p s = fun a => (if a < 2 then pe r e p a else 0) + ft r e g * rc a := by
    ext a; rw [Numerics.pex, if_neg (by omega), Numerics.spread]; /-> a : ℕ  ⊢ (if a < 2 then pe r e p a + ft r e g * rc a else ft r e g * rc a) = … -/ split_ifs <;> simp
  rw [this]; /-> ⊢ (Pos fun a => (if a < 2 then pe r e p a else 0) + ft r e g * rc a) ∧ (GG fun a => (if a < 2 then pe r e p a else 0) + ft r e g * rc a) = … -/ exact diag_gauss (pe_pos r e p) (ft_pos r h g)
lemma pos_item (f : Facts) (hr : r < nrun) (g i : ℕ) {s : ℕ} (hs : s < ns e) : Pos (pex r e g (i % np r e) s) := by
  rcases le_or_gt 2 e with h | h
  --> h : 2 ≤ e
  · exact (pex_src h _ _ _).1
  --> h : e < 2
  obtain ⟨n0, -, -, -, -, -, -, -, -, P⟩ := f.2.2.2.2.2.2.2.2.2.2.2.2.2.2.2.2.1 r hr
  --> n0 : 0 < nx r
  --> P : ∀ f < 2, ∀ p < nx r, ∀ s < ns f, 0 < Numerics.AA r f p s 0 0 ∧ 0 < Numerics.AA r f p s 0 0 * Numerics.AA r f p s 1 1 - Numerics.AA r f p s 0 1 ^ 2 ∧ 0 < Numerics.det (pex r f 0 p s 0) (pex r f 0 p s 1) (pex r f 0 p s 2) (pex r f 0 p s 3) (pex r f 0 p s 4) (pex r f 0 p s 5)
  have P := P e h _ (Nat.mod_lt i n0) s hs
  --> P : 0 < Numerics.AA r e (i % nx r) s 0 0 ∧ 0 < Numerics.AA r e (i % nx r) s 0 0 * Numerics.AA r e (i % nx r) s 1 1 - Numerics.AA r e (i % nx r) s 0 1 ^ 2 ∧ 0 < Numerics.det (pex r e 0 (i % nx r) s 0) (pex r e 0 (i % nx r) s 1) (pex r e 0 (i % nx r) s 2) (pex r e 0 (i % nx r) s 3) (pex r e 0 (i % nx r) s 4) (pex r e 0 (i % nx r) s 5)
  simp only [Numerics.AA, w_eq, det_eq] at P
  --> P : 0 < ∑ x ∈ range 6, pex r e 0 (i % nx r) s x * w x 0 * w x 0 ∧ 0 < (∑ x ∈ range 6, pex r e 0 (i % nx r) s x * w x 0 * w x 0) * ∑ x ∈ range 6, pex r e 0 (i % nx r) s x * w x 1 * w x 1 - (∑ x ∈ range 6, pex r e 0 (i % nx r) s x * w x 0 * w x 1) ^ 2 ∧ 0 < det (pex r e 0 (i % nx r) s)
  have : pex r e g = pex r e 0 := by interval_cases e <;> rfl
  rw [this, Numerics.np, if_pos h]; /-> ⊢ Pos (pex r e 0 (i % nx r) s) -/ exact pos_of P.1 P.2.1 P.2.2
lemma L2.lc {n : ℕ} {F : ℕ → X → ℝ} (h : ∀ i, L2 (F i)) (y : ℕ → ℝ) : L2 (lc n y F) := .sum fun i _ => (h i).smul _
lemma it_l2 (f : Facts) (hr : r < nrun) (e o i : ℕ) : L2 (It r e o i) := .sum fun s hs => ((pos_item f hr _ _ hs).l2 _ _ _).smul _
lemma it_acts (f : Facts) (hr : r < nrun) (o i : ℕ) : Acts r o (It r 0 0 i) (It r 0 o i) := by
  have n0 : 0 < ns 0 := Nat.add_pos_left one_pos _
  have e (o : ℕ) : It r 0 o i = lc (ns 0) (fun _ => 1) fun s => One r 0 o (i / np r 0) (i % np r 0) (s % ns 0) :=
    funext fun x => by unfold It lc; /-> x : X  ⊢ ∑ a ∈ range (ns 0), (fun x => 1) a * (fun s => One r 0 o (i / np r 0) (i % np r 0) s) a x = ∑ a ∈ range (ns 0), (fun x => 1) a * (fun s => One r 0 o (i / np r 0) (i % np r 0) (s % ns 0)) a x -/ exact sum_congr rfl fun s hs => by simp only [Nat.mod_eq_of_lt (mem_range.1 hs)]
  --> e : ∀ (o : ℕ), It r 0 o i = lc (ns 0) (fun x => 1) fun s => One r 0 o (i / np r 0) (i % np r 0) (s % ns 0)
  rw [e, e]; /-> ⊢ Acts r o (lc (ns 0) (fun x => 1) fun s => One r 0 0 (i / np r 0) (i % np r 0) (s % ns 0)) (lc (ns 0) (fun x => 1) fun s => One r 0 o (i / np r 0) (i % np r 0) (s % ns 0)) -/ exact .lc (fun s => acts_one (pos_item f hr _ _ (Nat.mod_lt s n0))) _
lemma it_src (h : 2 ≤ e) (ho : o < 2) (i : ℕ) (x : X) : It r e o i x =
    (if o = 0 then 1 else WW x) * ten (gy (pe r e (i % np r e) 0) (pe r e (i % np r e) 1)) (gw (ft r e (i / np r e))) x := by
  rw [It, lc, Numerics.ns, if_neg (by omega), sum_range_one, one_mul, One, dg_plain ho, (pex_src h _ _ _).2]

lemma it_half (f : Facts) (hr : r < nrun) (ho : 2 ≤ e → o < 2) (i e' o' j : ℕ) :
    ip (It r e' o' j) (It r e o i) = ns e' * ip (One r e' o' (j / np r e') (j % np r e') 0) (It r e o i) := by
  have n0 : 0 < ns e' := by unfold Numerics.ns; /-> ⊢ 0 < if e' < 2 then 1 + sym else 1 -/ split_ifs <;> omega
  have l {s : ℕ} (hs : s < ns e') : L2 (One r e' o' (j / np r e') (j % np r e') s) := (pos_item f hr _ _ hs).l2 _ _ _
  refine (ip_sum (n := ns e') (fun _ => 1) (fun s hs => l hs) (it_l2 f hr e o i)).trans ((sum_eq_card_nsmul fun s hs => ?_).trans (by rw [card_range, nsmul_eq_mul]))
  --> s : ℕ;  hs : s ∈ range (ns e')  ⊢ 1 * ip (One r e' o' (j / np r e') (j % np r e') s) (It r e o i) = …
  rw [one_mul]
  --> ⊢ ip (One r e' o' (j / np r e') (j % np r e') s) (It r e o i) = ip (One r e' o' (j / np r e') (j % np r e') 0) (It r e o i)
  rcases eq_or_ne s 0 with rfl | s0
  --> hs : 0 ∈ range (ns e')  ⊢ … = ip (One r e' o' (j / np r e') (j % np r e') 0) (It r e o i)
  · rfl
  --> s0 : s ≠ 0
  have sy := f.2.2.2.2.2.2.2.2.2.2.2.2.2.2.2.1
  --> sy : sym = 0 ∨ sym = 1 ∧ 2 * Numerics.aln = Numerics.ald
  obtain ⟨rfl, he, s1⟩ : s = 1 ∧ e' < 2 ∧ sym = 1 := by
    have := sy.imp_right And.left
    --> this : sym = 0 ∨ sym = 1
    rw [mem_range, Numerics.ns] at hs; /-> hs : s < if e' < 2 then 1 + sym else 1 -/ split_ifs at hs <;> omega
  --> ⊢ ip (One r e' o' (j / np r e') (j % np r e') 1) (It r e o i) = …
  have a2 : al = 1 / 2 := by
    have := (sy.resolve_left (by omega)).2
    --> this : 2 * Numerics.aln = Numerics.ald
    rw [aln_eq] at this; /-> this : 2 * (Numerics.ald * al) = Numerics.ald -/ exact mul_left_cancel₀ ald_pos.ne' (by linarith)
  refine ((((l n0).hi (it_l2 f hr e o i)).iso2 (.neg ℝ) (.neg ℝ) (.refl ℝ _)).congr (.of_forall fun x => ?_) rfl).2
  --> x : X
  --> ⊢ One r e' o' (j / np r e') (j % np r e') 0 (((LinearIsometryEquiv.neg ℝ) x.1.1, (LinearIsometryEquiv.neg ℝ) x.1.2), (LinearIsometryEquiv.refl ℝ Space) x.2) * It r e o i (((LinearIsometryEquiv.neg ℝ) x.1.1, (LinearIsometryEquiv.neg ℝ) x.1.2), (LinearIsometryEquiv.refl ℝ Space) x.2) = One r e' o' (j / np r e') (j % np r e') 1 x * It r e o i x
  refine congrArg₂ _ (one_cj a2 he _ x).symm (show It r e o i (cj x) = _ from ?_)
  --> ⊢ It r e o i (cj x) = It r e o i x
  rcases le_or_gt 2 e with h | h
  --> h : 2 ≤ e
  · rw [it_src h (ho h), it_src h (ho h)]; congr 1
    --> ⊢ (if o = 0 then 1 else WW (cj x)) = if o = 0 then 1 else WW x
    · simp (disch := omega) only [WW, rr_cj a2]; simp [Numerics.mir]; /-> ⊢ (if o = 0 then 1 else (rr 5 x)⁻¹ - (rr 4 x)⁻¹ - (rr 3 x)⁻¹ + (rr 2 x)⁻¹) = if o = 0 then 1 else (rr 2 x)⁻¹ - (rr 3 x)⁻¹ - (rr 4 x)⁻¹ + (rr 5 x)⁻¹ -/ ring_nf
    --> ⊢ ten (gy (pe r e (i % np r e) 0) (pe r e (i % np r e) 1)) (gw (ft r e (i / np r e))) (cj x) = ten (gy (pe r e (i % np r e) 0) (pe r e (i % np r e) 1)) (gw (ft r e (i / np r e))) x
    · simp [ten, gy, gw, cj]
  --> h : e < 2
  · simp [It, lc, Numerics.ns, h, s1, sum_range_succ, one_cj a2 h, show cj (cj x) = x by simp [cj], add_comm]

lemma kraw_eq (f : Facts) (hr : r < nrun) (hb : b < 17) (i j : ℕ) : kraw r b i j = ip (It r (fl b) (ol b) i) (It r (fr b) (orr b) j) := by
  obtain ⟨h1, h2, h3⟩ : (2 ≤ fl b → ol b < 2) ∧ (2 ≤ fr b → orr b < 2) ∧ (fr b < 2 → fl b < 2) := by interval_cases b <;> decide
  have m : orr b = 0 ∨ (ol b, orr b) ∈ [(2, 2), (2, 3), (2, 1), (3, 1), (3, 3), (1, 1)] := by interval_cases b <;> decide
  rw [Numerics.kraw]
  --> ⊢ ↑(ns (fl b)) * ∑ s ∈ range (ns (fr b)), Numerics.kone r (fl b) (ol b) (i / np r (fl b)) (i % np r (fl b)) s (fr b) (orr b) (j / np r (fr b)) (j % np r (fr b)) = …
  generalize fl b = e at *; generalize ol b = o at *; generalize fr b = e' at *; generalize orr b = o' at *
  --> e o : ℕ;  h1 : 2 ≤ e → o < 2;  e' : ℕ;  h3 : e' < 2 → e < 2;  o' : ℕ
  --> m : o' = 0 ∨ (o, o') ∈ [(2, 2), (2, 3), (2, 1), (3, 1), (3, 3), (1, 1)];  h2 : 2 ≤ e' → o' < 2
  --> ⊢ ↑(ns e) * ∑ s ∈ range (ns e'), Numerics.kone r e o (i / np r e) (i % np r e) s e' o' (j / np r e') (j % np r e') = ip (It r e o i) (It r e' o' j)
  have n0 (e : ℕ) : 0 < ns e := by unfold Numerics.ns; /-> ⊢ 0 < if e < 2 then 1 + sym else 1 -/ split_ifs <;> omega
  by_cases h : e' < 2
  --> h : e' < 2
  · rw [ip_comm, it_half f hr h1, ip_comm, show ns e' = ns e from (if_pos h).trans (if_pos (h3 h)).symm]
    --> ⊢ ↑(ns e) * ∑ s ∈ range (ns e), … = ↑(ns e) * ip (It r e o i) (One r e' o' (j / np r e') (j % np r e') 0)
    refine congrArg _ (Eq.trans (sum_congr rfl fun s hs => ?_)
      (ip_sum (n := ns e) (fun _ => 1) (fun s hs => (pos_item f hr _ _ hs).l2 _ _ _) ((pos_item f hr _ _ (n0 _)).l2 _ _ _)).symm)
    --> s : ℕ;  hs : s ∈ range (ns e)
    --> ⊢ … = 1 * ip (DG (pex r e (i / np r e) (i % np r e) s) (Numerics.dt r o (i % np r e) s) (Numerics.db r o (i % np r e) s) (Numerics.dz o)) (DG (pex r e' (j / np r e') (j % np r e') 0) (Numerics.dt r o' (j % np r e') 0) (Numerics.db r o' (j % np r e') 0) (Numerics.dz o'))
    exact (kone_eq (pos_item f hr _ _ (mem_range.1 hs)) (pos_item f hr _ _ (n0 _)) m).trans (one_mul _).symm
  --> h : ¬e' < 2
  · have n1 : ns e' = 1 := if_neg h
    rw [it_half f hr h2, It, n1, sum_range_one, kone_eq (pos_item f hr _ _ (n0 _)) (pos_item f hr _ _ (n0 _)) m]
    --> ⊢ ↑(ns e) * ip (One r e o (i / np r e) (i % np r e) 0) (One r e' o' (j / np r e') (j % np r e') 0) = ↑(ns e) * ip (One r e o (i / np r e) (i % np r e) 0) (lc 1 (fun x => 1) fun s => One r e' o' (j / np r e') (j % np r e') s)
    congr 2; ext x; /-> x : X  ⊢ One r e' o' (j / np r e') (j % np r e') 0 x = lc 1 (fun x => 1) (fun s => …) x -/ simp [lc]

lemma ip_lc {n : ℕ} {F : ℕ → X → ℝ} {G : X → ℝ} (f : ∀ i, L2 (F i)) (g : L2 G) {c v : ℕ → ℝ} (h : ∀ i < n, v i = ip (F i) G) :
    ∑ i ∈ range n, c i * v i = ip (lc n c F) G :=
  (sum_congr rfl fun i hi => by rw [h i (mem_range.1 hi)]).trans (ip_sum c (fun i _ => f i) g).symm
lemma ip_lc' {n : ℕ} {F : ℕ → X → ℝ} {G : X → ℝ} (f : ∀ i, L2 (F i)) (g : L2 G) {c v : ℕ → ℝ} (h : ∀ i < n, v i = ip G (F i)) :
    ∑ i ∈ range n, c i * v i = ip G (lc n c F) := (ip_lc f g fun i hi => (h i hi).trans (ip_comm _ _)).trans (ip_comm _ _)
lemma fn_l2 (f : Facts) (hr : r < nrun) (u : ℝ) (y : ℕ → ℝ) (e o : ℕ) : L2 (Fn r e o u y) :=
  .lc (fun _ => .lc (fun _ => .lc (fun _ => .lc (fun _ => it_l2 f hr _ _ _) _) _) _) _
lemma q_eq (f : Facts) (hr : r < nrun) (u : ℝ) (y : ℕ → ℝ) (b : ℕ) (hb : b < 17) (live : b < 14 + Numerics.nblock r ∧ b ≠ 9) :
    fq (nmode r) y (fun a c => Q r b u a c) = ip (Fn r (fl b) (ol b) u y) (Fn r (fr b) (orr b) u y) := by
  have l1 := it_l2 f hr
  --> l1 : ∀ (e o i : ℕ), L2 (It r e o i)
  have l2 (e o l g : ℕ) : L2 (Vg r e o l g) := .lc (fun _ => l1 _ _ _) _
  have l3 (e o a l : ℕ) : L2 (Ua r e o a l) := .lc (l2 _ _ _) _
  have l4 (e o a : ℕ) : L2 (Md r e o u a) := .lc (l3 _ _ _) _
  have k (c : ℝ) (i j : ℕ) : ktimes c r b i j = c * kraw r b i j := ite_eq_right_iff.2 fun ⟨a1, a2, a3, a4, a5⟩ => by
    --> c : ℝ;  i j : ℕ
    --> a1 : Numerics.zr 0 (Numerics.coff 0 r b + if fl b = fr b ∧ b ≠ 14 ∧ Numerics.cwid 0 r b < 2 * i + 2 then (Numerics.cwid 0 r b - 2 - i) * Numerics.cwid 0 r b + (Numerics.cwid 0 r b - 1 - j) else i * Numerics.cwid 0 r b + j) = r
    --> a2 : Numerics.zb 0 (Numerics.coff 0 r b + if fl b = fr b ∧ b ≠ 14 ∧ Numerics.cwid 0 r b < 2 * i + 2 then (Numerics.cwid 0 r b - 2 - i) * Numerics.cwid 0 r b + (Numerics.cwid 0 r b - 1 - j) else i * Numerics.cwid 0 r b + j) = b
    --> a3 : Numerics.zi 0 (Numerics.coff 0 r b + if fl b = fr b ∧ b ≠ 14 ∧ Numerics.cwid 0 r b < 2 * i + 2 then (Numerics.cwid 0 r b - 2 - i) * Numerics.cwid 0 r b + (Numerics.cwid 0 r b - 1 - j) else i * Numerics.cwid 0 r b + j) = i
    --> a4 : Numerics.zj 0 (Numerics.coff 0 r b + if fl b = fr b ∧ b ≠ 14 ∧ Numerics.cwid 0 r b < 2 * i + 2 then (Numerics.cwid 0 r b - 2 - i) * Numerics.cwid 0 r b + (Numerics.cwid 0 r b - 1 - j) else i * Numerics.cwid 0 r b + j) = j
    --> a5 : i < Numerics.crows r b ∧ (j ≤ i ∨ fl b ≠ fr b ∨ b = 14)
    --> ⊢ c * Numerics.kflat (Numerics.coff 0 r b + if fl b = fr b ∧ b ≠ 14 ∧ Numerics.cwid 0 r b < 2 * i + 2 then (Numerics.cwid 0 r b - 2 - i) * Numerics.cwid 0 r b + (Numerics.cwid 0 r b - 1 - j) else i * Numerics.cwid 0 r b + j) = c * kraw r b i j
    rw [Numerics.kflat, a1, a2, a3, a4, Numerics.kmaybe, if_pos a5]
  have sy (i j : ℕ) (h : fl b = fr b ∧ b ≠ 14) : kraw r b j i = kraw r b i j := by
    rw [kraw_eq f hr hb, kraw_eq f hr hb, h.1]
    --> ⊢ ip (It r (fr b) (ol b) j) (It r (fr b) (orr b) i) = ip (It r (fr b) (ol b) i) (It r (fr b) (orr b) j)
    obtain g | ⟨g, g'⟩ : ol b = orr b ∨ fr b = 0 ∧ orr b = 0 := by revert h; /-> ⊢ fl b = fr b ∧ b ≠ 14 → ol b = orr b ∨ fr b = 0 ∧ orr b = 0 -/ interval_cases b <;> decide
    · rw [g, ip_comm]
    · have A := it_acts f hr (ol b)
      --> A : ∀ (i : ℕ), Acts r (ol b) (It r 0 0 i) (It r 0 (ol b) i)
      rw [g, g', (A j).eq _ (A i).nice, (A i).eq _ (A j).nice, op_comm]
  have e1 (i g l : ℕ) : h1 r b i g l = ip (It r (fl b) (ol b) i) (Vg r (fr b) (orr b) l g) := by
    refine Eq.trans (b := Numerics.h1raw r b i g l) (ite_eq_right_iff.2 fun ⟨a1, a2, a3, a4, a5, a6⟩ => by
      --> a1 : Numerics.zr 1 (Numerics.coff 1 r b + i * Numerics.cwid 1 r b + g * nl r (fr b) + l) = r
      --> a2 : Numerics.zb 1 (Numerics.coff 1 r b + i * Numerics.cwid 1 r b + g * nl r (fr b) + l) = b
      --> a3 : Numerics.zi 1 (Numerics.coff 1 r b + i * Numerics.cwid 1 r b + g * nl r (fr b) + l) = i
      --> a4 : Numerics.zj 1 (Numerics.coff 1 r b + i * Numerics.cwid 1 r b + g * nl r (fr b) + l) / nl r (fr b) = g
      --> a5 : Numerics.zj 1 (Numerics.coff 1 r b + i * Numerics.cwid 1 r b + g * nl r (fr b) + l) % nl r (fr b) = l
      --> a6 : i < Numerics.crows r b
      --> ⊢ Numerics.h1flat (Numerics.coff 1 r b + i * Numerics.cwid 1 r b + g * nl r (fr b) + l) = Numerics.h1raw r b i g l
      rw [Numerics.h1flat, a1, a2, a3, Numerics.h1maybe, if_pos a6, a4, a5]) (Eq.trans (sum_congr rfl fun p _ => ?_)
      (ip_lc' (fun _ => l1 _ _ _) (l1 _ _ _) fun p _ => kraw_eq f hr hb i (item r (fr b) g p)))
    --> p : ℕ;  x✝ : p ∈ range (Numerics.used r (fr b) g l)
    --> ⊢ (if i < item r (fr b) g p ∧ fl b = fr b ∧ b ≠ 14 then ktimes (ci r (fr b) g l p) r b (item r (fr b) g p) i else ktimes (ci r (fr b) g l p) r b i (item r (fr b) g p)) = ci r (fr b) g l p * kraw r b i (item r (fr b) g p)
    rw [k, k]; /-> ⊢ (if … then ci r (fr b) g l p * kraw r b (item r (fr b) g p) i else …) = ci r (fr b) g l p * kraw r b i (item r (fr b) g p) -/ exact ite_eq_right_iff.2 fun h => by rw [sy _ _ h.2]
  refine Eq.trans (sum_congr rfl fun a _ => sum_congr rfl fun c _ => ?_) (ip_sums y y (fun a _ => l4 _ _ a) fun a _ => l4 _ _ a).symm
  --> a : ℕ;  x✝¹ : a ∈ range (nmode r);  c : ℕ;  x✝ : c ∈ range (nmode r)
  --> ⊢ y a * (fun a c => Q r b u a c) a c * y c = y a * ip (Md r (fl b) (ol b) u a) (Md r (fr b) (orr b) u c) * y c
  dsimp only
  --> ⊢ y a * Q r b u a c * y c = y a * ip (Md r (fl b) (ol b) u a) (Md r (fr b) (orr b) u c) * y c
  rw [Numerics.Q, ite_eq_right_iff.2 fun h => by simp only [h.1, h.2, sum_range_succ, sum_range_zero, Numerics.row]; /-> h : nl r (fl b) = 3 ∧ nl r (fr b) = 3  ⊢ (long) -/ ring]
  --> ⊢ (y a * ∑ l ∈ range (nl r (fl b)), u ^ l * ∑ k ∈ range (nl r (fr b)), u ^ k * h4 r b l k a c) * y c = …
  refine congrArg (y a * · * y c) (ip_lc (l3 _ _ _) (l4 _ _ _) fun l hl => ip_lc' (l3 _ _ _) (l3 _ _ _ _) fun k hk => ?_)
  --> l : ℕ;  hl : l < nl r (fl b);  k : ℕ;  hk : k < nl r (fr b)
  --> ⊢ h4 r b l k a c = ip (Ua r (fl b) (ol b) a l) (Ua r (fr b) (orr b) c k)
  rw [Numerics.h4, if_pos ⟨live, hl, hk⟩]
  --> ⊢ ∑ g ∈ range (ng r (fl b)), co r (fl b) a g * h3 r b l k g c = …
  refine ip_lc (l2 _ _ _) (l3 _ _ _ _) fun g hg => ?_
  --> g : ℕ;  hg : g < ng r (fl b)
  --> ⊢ h3 r b l k g c = ip (Vg r (fl b) (ol b) l g) (Ua r (fr b) (orr b) c k)
  rw [Numerics.h3, if_pos ⟨live, hl, hk⟩]
  --> ⊢ ∑ h ∈ range (ng r (fr b)), co r (fr b) c h * h2 r b l k g h = …
  refine ip_lc' (l2 _ _ _) (l2 _ _ _ _) fun h hh => ?_
  --> h : ℕ;  hh : h < ng r (fr b)
  --> ⊢ h2 r b l k g h = ip (Vg r (fl b) (ol b) l g) (Vg r (fr b) (orr b) k h)
  rw [Numerics.h2, if_pos ⟨live, hl, hk, hg, hh⟩]
  --> ⊢ ∑ p ∈ range (Numerics.used r (fl b) g l), ci r (fl b) g l p * h1 r b (item r (fl b) g p) h k = …
  exact ip_lc (fun _ => l1 _ _ _) (l2 _ _ _ _) fun p _ => e1 _ _ _

lemma md_acts (f : Facts) (hr : r < nrun) (u : ℝ) (o a : ℕ) : Acts r o (Md r 0 0 u a) (Md r 0 o u a) :=
  .lc (fun _ => .lc (fun _ => .lc (fun _ => it_acts f hr _ _) _) _) _
lemma fn_acts (f : Facts) (hr : r < nrun) (u : ℝ) (y : ℕ → ℝ) (o : ℕ) : Acts r o (Fn r 0 0 u y) (Fn r 0 o u y) := .lc (md_acts f hr u o) _
lemma fn_weight (o : ℕ) (x : X) : Fn r 0 o u y x = Fn r 1 o u y x * gw (tw r) x.2 := by
  have k {n : ℕ} {c : ℕ → ℝ} {A B : ℕ → X → ℝ} (h : ∀ i, A i x = B i x * gw (tw r) x.2) : lc n c A x = lc n c B x * gw (tw r) x.2 := by
    simp only [lc, h, sum_mul, mul_assoc]
  have e (g p s : ℕ) : One r 0 o g p s x = One r 1 o g p s x * gw (tw r) x.2 := by
    have : pex r 0 g p s = fun a => pex r 1 g p s a + tw r * rc a := by ext a; /-> a : ℕ  ⊢ pex r 0 g p s a = pex r 1 g p s a + tw r * rc a -/ simp [Numerics.pex, Numerics.spread, Numerics.ft]
    simp only [One, DG, GG, this, qf_add, qf_rc, neg_add, exp_add, gw, neg_mul, mul_assoc]
  exact k fun _ => k fun _ => k fun _ => k fun _ => k fun _ => e _ _ _
lemma fn_src (h : 2 ≤ e) (ho : o < 2) (x : X) : Fn r e o u y x = (if o = 0 then 1 else WW x) * ten (Ap r e u) (Rf r e y) x := by
  have n : ¬e < 2 := by omega
  have v (l g : ℕ) : Vg r e o l g x = (if o = 0 then 1 else WW x) * (∑ p ∈ range (npair r e), pc r e l p * gy (pe r e p 0) (pe r e p 1) x.1) * gw (ft r e g) x.2 := by
    simp only [Vg, lc, it_src h ho, Numerics.np, Numerics.used, Numerics.item, Numerics.ci, if_neg n, mul_sum, sum_mul, ten]
    --> ⊢ ∑ x_1 ∈ range (npair r e), pc r e l x_1 * ((if o = 0 then 1 else WW x) * (gy (pe r e ((x_1 + g * npair r e) % npair r e) 0) (pe r e ((x_1 + g * npair r e) % npair r e) 1) x.1 * gw (ft r e ((x_1 + g * npair r e) / npair r e)) x.2)) = ∑ i ∈ range (npair r e), (if o = 0 then 1 else WW x) * (pc r e l i * gy (pe r e i 0) (pe r e i 1) x.1) * gw (ft r e g) x.2
    refine sum_congr rfl fun p hp => ?_
    --> p : ℕ;  hp : p ∈ range (npair r e)
    --> ⊢ pc r e l p * ((if o = 0 then 1 else WW x) * (gy (pe r e ((p + g * npair r e) % npair r e) 0) (pe r e ((p + g * npair r e) % npair r e) 1) x.1 * gw (ft r e ((p + g * npair r e) / npair r e)) x.2)) = (if o = 0 then 1 else WW x) * (pc r e l p * gy (pe r e p 0) (pe r e p 1) x.1) * gw (ft r e g) x.2
    rw [mem_range] at hp
    --> hp : p < npair r e
    rw [Nat.add_mul_mod_self_right, Nat.mod_eq_of_lt hp, Nat.add_mul_div_right _ _ (by omega), Nat.div_eq_of_lt hp, zero_add]; /-> ⊢ pc r e l p * ((if o = 0 then 1 else WW x) * (gy (pe r e p 0) (pe r e p 1) x.1 * gw (ft r e g) x.2)) = … -/ ring
  have a : Ap r e u x.1 = ∑ l ∈ range (nl r e), u ^ l * ∑ p ∈ range (npair r e), pc r e l p * gy (pe r e p 0) (pe r e p 1) x.1 := by
    simp only [Ap, lc, Numerics.nl, if_neg n, sum_mul, mul_sum, mul_assoc]; /-> ⊢ ∑ x_1 ∈ range (npair r e), ∑ x_2 ∈ range (ndeg r e), u ^ x_2 * (pc r e x_2 x_1 * gy (pe r e x_1 0) (pe r e x_1 1) x.1) = ∑ x_1 ∈ range (ndeg r e), ∑ i ∈ range (npair r e), u ^ x_1 * (pc r e x_1 i * gy (pe r e i 0) (pe r e i 1) x.1) -/ exact sum_comm
  rw [ten, a, Fn, Rf, lc, lc, mul_sum, mul_sum]; refine sum_congr rfl fun a _ => ?_
  --> a : ℕ;  x✝ : a ∈ range (nmode r)
  --> ⊢ y a * Md r e o u a x = (if o = 0 then 1 else WW x) * ((∑ l ∈ range (nl r e), u ^ l * ∑ p ∈ range (npair r e), pc r e l p * gy (pe r e p 0) (pe r e p 1) x.1) * (y a * rf r e a x.2))
  rw [Md, lc, sum_mul, mul_sum, mul_sum]; refine sum_congr rfl fun l _ => ?_
  --> l : ℕ;  x✝ : l ∈ range (nl r e)
  --> ⊢ y a * (u ^ l * Ua r e o a l x) = (if o = 0 then 1 else WW x) * ((u ^ l * …) * (y a * rf r e a x.2))
  simp only [Ua, rf, gs, lc, v, mul_sum (range (ng r e))]
  --> ⊢ ∑ i ∈ range (ng r e), y a * (u ^ l * (co r e a i * (((if o = 0 then 1 else WW x) * …) * gw (ft r e i) x.2))) = ∑ i ∈ range (ng r e), (if o = 0 then 1 else WW x) * ((u ^ l * ∑ p ∈ range (npair r e), pc r e l p * gy (pe r e p 0) (pe r e p 1) x.1) * (y a * (co r e a i * gw (ft r e i) x.2)))
  exact sum_congr rfl fun _ _ => by ring
lemma fn_parity (f : Facts) (hr : r < nrun) : ip (Fn r 3 1 u y) (Fn r 4 0 u y) = 0 := by
  have I := (fn_l2 f hr u y 3 1).hi (fn_l2 f hr u y 4 0)
  --> I : HI volume (fun x => Fn r 3 1 u y x * Fn r 4 0 u y x) (ip (Fn r 3 1 u y) (Fn r 4 0 u y))
  have e (e : ℕ) (z : Y) : Ap r e u (z.1, -z.2) = Ap r e u z := by simp [Ap, lc, gy, gw]
  have := (I.iso2 (.refl ℝ _) (.neg ℝ) (.refl ℝ _)).eq (I.smul (-1)) (.of_forall fun x => by
    --> x : X
    --> ⊢ Fn r 3 1 u y (((LinearIsometryEquiv.refl ℝ Space) x.1.1, (LinearIsometryEquiv.neg ℝ) x.1.2), (LinearIsometryEquiv.refl ℝ Space) x.2) * Fn r 4 0 u y (((LinearIsometryEquiv.refl ℝ Space) x.1.1, (LinearIsometryEquiv.neg ℝ) x.1.2), (LinearIsometryEquiv.refl ℝ Space) x.2) = -1 * (Fn r 3 1 u y x * Fn r 4 0 u y x)
    simp [fn_src (e := 3) (o := 1), fn_src (e := 4) (o := 0), ten, e, WW, rr, xa, w]; ring)
  --> this : ip (Fn r 3 1 u y) (Fn r 4 0 u y) = -1 * ip (Fn r 3 1 u y) (Fn r 4 0 u y)
  linarith

lemma dec_ap (r e : ℕ) (u : ℝ) : Dec (Ap r e u) := .sum fun _ _ => (dec_gy (pe_pos _ _ _ _) (pe_pos _ _ _ _)).smul _
lemma miss_eq (r e : ℕ) {m : ℝ} (m0 : 0 < m) (u : ℝ) : miss r e m u = n2 fun y => Ph m y - Ap r e u y := by
  rw [Ap, fit_error m0 (fun p => pe_pos r e p 0) fun p => pe_pos r e p 1, Numerics.miss]
  refine congrArg₂ (· + ·) rfl (sum_congr rfl fun p hp => sum_congr rfl fun q hq => ?_)
  --> p : ℕ;  hp : p ∈ range (npair r e);  q : ℕ;  hq : q ∈ range (npair r e)
  --> ⊢ (fun p => ∑ l ∈ range (ndeg r e), u ^ l * pc r e l p) p * Numerics.laps r e p q * (fun p => ∑ l ∈ range (ndeg r e), u ^ l * pc r e l p) q = (∑ l ∈ range (ndeg r e), u ^ l * pc r e l p) * (mom 1 (pe r e p 0 + pe r e q 0) * mom 1 (pe r e p 1 + pe r e q 1)) * ∑ l ∈ range (ndeg r e), u ^ l * pc r e l q
  rw [Numerics.laps, if_pos ⟨mem_range.1 hp, mem_range.1 hq⟩]; /-> ⊢ … * Numerics.lapraw r e p q * … = … -/ rfl
lemma sm_rf (r : ℕ) (h : 2 ≤ e) (a : ℕ) : Sm (rf r e a) := sm_gs (ft_pos r h) _
lemma gs_lc (k n : ℕ) (y t : ℕ → ℝ) (c : ℕ → ℕ → ℝ) : (lc k y fun a => gs n t (c a)) = gs n t (lc k y c) := by
  ext v; simp only [gs, lc, mul_sum, sum_mul, mul_assoc]; /-> v : Space  ⊢ ∑ x ∈ range k, ∑ i ∈ range n, y x * (c x i * gw (t i) v) = ∑ a ∈ range n, ∑ x ∈ range k, y x * (c x a * gw (t a) v) -/ exact sum_comm
lemma rg_eq (h : 2 ≤ e) (a c : ℕ) : RG r e a c =
    ip (pgs (rk e) (ng r e) (ft r e) (ru r e a) (Numerics.rw r e a)) (pgs (rk e) (ng r e) (ft r e) (ru r e c) (Numerics.rw r e c)) := by
  rw [ip, (ip_pgs (ft_pos r h) _ _ _ _ _).2]
  --> ⊢ RG r e a c = ∑ i ∈ range (ng r e), ∑ j ∈ range (ng r e), (ru r e a i * ru r e c j * mom (rk e) (ft r e i + ft r e j) + (ru r e a i * Numerics.rw r e c j + Numerics.rw r e a i * ru r e c j) * mom (rk e + 1) (ft r e i + ft r e j) + Numerics.rw r e a i * Numerics.rw r e c j * mom (rk e + 2) (ft r e i + ft r e j))
  refine sum_congr rfl fun i _ => ?_
  --> i : ℕ;  x✝ : i ∈ range (ng r e)
  --> ⊢ ru r e a i * Numerics.rhalf r e 0 i c + Numerics.rw r e a i * Numerics.rhalf r e 1 i c = …
  simp only [Numerics.rhalf, Numerics.moms, show Numerics.mom = mom from rfl, mul_sum, ← sum_add_distrib]
  --> ⊢ ∑ x ∈ range (ng r e), (ru r e a i * (ru r e c x * mom (rk e + 0) (ft r e i + ft r e x) + Numerics.rw r e c x * mom (rk e + 0 + 1) (ft r e i + ft r e x)) + Numerics.rw r e a i * (ru r e c x * mom (rk e + 1) (ft r e i + ft r e x) + Numerics.rw r e c x * mom (rk e + 1 + 1) (ft r e i + ft r e x))) = …
  exact sum_congr rfl fun j _ => by ring
lemma rg_form (h : 2 ≤ e) : fq (nmode r) y (fun a c => RG r e a c) =
    n2 (pgs (rk e) (ng r e) (ft r e) (lc (nmode r) y (ru r e)) (lc (nmode r) y (Numerics.rw r e))) := by
  have l (a : ℕ) (_ : a < nmode r) := l2_pgs (n := ng r e) (ft_pos r h) (rk e) (ru r e a) (Numerics.rw r e a)
  --> l : ∀ a < nmode r, L2 (pgs (rk e) (ng r e) (ft r e) (ru r e a) (Numerics.rw r e a))
  simp only [fq, rg_eq h]
  --> ⊢ ∑ x ∈ range (nmode r), ∑ x_1 ∈ range (nmode r), y x * ip (pgs (rk e) (ng r e) (ft r e) (ru r e x) (Numerics.rw r e x)) (pgs (rk e) (ng r e) (ft r e) (ru r e x_1) (Numerics.rw r e x_1)) * y x_1 = …
  rw [← ip_sums y y l l, ip_self]; congr 1; ext v
  --> v : Space
  --> ⊢ ∑ i ∈ range (nmode r), y i * pgs (rk e) (ng r e) (ft r e) (ru r e i) (Numerics.rw r e i) v = pgs (rk e) (ng r e) (ft r e) (lc (nmode r) y (ru r e)) (lc (nmode r) y (Numerics.rw r e)) v
  simp only [pgs, pg, lc, mul_sum, sum_mul, ← sum_add_distrib]
  --> ⊢ ∑ x ∈ range (nmode r), ∑ i ∈ range (ng r e), y x * (‖v‖ ^ rk e / ‖v‖ * ((ru r e x i + Numerics.rw r e x i * ‖v‖ ^ 2) * rexp (-ft r e i * ‖v‖ ^ 2))) = ∑ x ∈ range (ng r e), ∑ i ∈ range (nmode r), ‖v‖ ^ rk e / ‖v‖ * ((y i * ru r e i x + y i * Numerics.rw r e i x * ‖v‖ ^ 2) * rexp (-ft r e x * ‖v‖ ^ 2))
  rw [sum_comm]; /-> ⊢ ∑ y_1 ∈ range (ng r e), ∑ x ∈ range (nmode r), y x * (‖v‖ ^ rk e / ‖v‖ * ((ru r e x y_1 + Numerics.rw r e x y_1 * ‖v‖ ^ 2) * rexp (-ft r e y_1 * ‖v‖ ^ 2))) = … -/ exact sum_congr rfl fun _ _ => sum_congr rfl fun _ _ => by ring
lemma rg_dd (h : e = 2 ∨ e = 3 ∨ e = 5) : fq (nmode r) y (fun a c => RG r e a c) = DD (Rf r e y) (Rf r e y) := by
  have h4 : e ≠ 4 := by omega
  have h6 : e ≠ 6 := by omega
  rw [rg_form (by omega), show Rf r e y = _ from gs_lc _ _ _ _ _, dd_gs (ft_pos r (by omega)), ip_self, Numerics.rk, if_neg h4, if_neg h6]
  --> ⊢ n2 (pgs 2 (ng r e) (ft r e) (lc (nmode r) y (ru r e)) (lc (nmode r) y (Numerics.rw r e))) = n2 (pgs 2 (ng r e) (ft r e) (fun j => -2 * ft r e j * lc (nmode r) y (co r e) j) fun x => 0)
  refine congrArg n2 (congrArg₂ _ ?_ ?_) <;> ext j <;> simp only [lc, Numerics.ru, Numerics.rw, if_neg h4, if_neg h6, mul_sum, mul_left_comm (y _), mul_zero, sum_const_zero]
lemma rg_four : fq (nmode r) y (fun a c => RG r 4 a c) = n2 (Rf r 4 y) := by
  rw [rg_form (by omega), show Rf r 4 y = _ from gs_lc _ _ _ _ _]
  --> ⊢ n2 (pgs (rk 4) (ng r 4) (ft r 4) (lc (nmode r) y (ru r 4)) (lc (nmode r) y (Numerics.rw r 4))) = n2 (gs (ng r 4) (ft r 4) (lc (nmode r) y (co r 4)))
  refine integral_congr_ae (ae_space fun v h => ?_)
  --> v : Space;  h : 0 < ‖v‖
  --> ⊢ (fun x => pgs (rk 4) (ng r 4) (ft r 4) (lc (nmode r) y (ru r 4)) (lc (nmode r) y (Numerics.rw r 4)) x ^ 2) v = (fun x => gs (ng r 4) (ft r 4) (lc (nmode r) y (co r 4)) x ^ 2) v
  simp [h.ne', gs_pg, pgs, pg, lc, Numerics.rk, Numerics.ru, Numerics.rw, Numerics.co]

lemma near_eq (f : Facts) (hr : r < nrun) (h : e = 3 ∨ e = 4) (v : Space) :
    gw (tw r) v * Rf r e y v = gs (nt r) (ft r 2) (lc (nmode r) y fun a j => if j < nnear r then co r e a j else 0) v := by
  obtain ⟨-, t0, -, -, -, -, -, hn, ht, -⟩ := f.2.2.2.2.2.2.2.2.2.2.2.2.2.2.2.2.1 r hr
  --> t0 : 0 < tw r;  hn : nnear r ≤ nt r;  ht : ∀ j < nnear r, tiny ≤ rt r j - tw r
  rw [show Rf r e y = _ from gs_lc _ _ _ _ _, show ng r e = nnear r by rcases h with rfl | rfl <;> rfl, gs, gs, lc, lc, mul_sum]
  --> ⊢ ∑ i ∈ range (nnear r), gw (tw r) v * (lc (nmode r) y (co r e) i * gw (ft r e i) v) = ∑ a ∈ range (nt r), lc (nmode r) y (fun a j => …) a * gw (ft r 2 a) v
  refine sum_subset_zero_on_sdiff (range_mono hn) (fun j hj => by simp [lc, mt mem_range.2 (mem_sdiff.1 hj).2]) fun j hj => ?_
  --> j : ℕ;  hj : j ∈ range (nnear r)
  --> ⊢ gw (tw r) v * (lc (nmode r) y (co r e) j * gw (ft r e j) v) = lc (nmode r) y … j * gw (ft r 2 j) v
  rw [mem_range] at hj
  --> hj : j < nnear r
  have e1 : ft r e j = rt r j - tw r := by rcases h with rfl | rfl <;> exact max_eq_left (ht j hj)
  have e2 : ft r 2 j = rt r j := max_eq_left (by linarith [ht j hj])
  simp only [lc, if_pos hj, e1, e2, gw]
  --> ⊢ rexp (-tw r * ‖v‖ ^ 2) * ((∑ a ∈ range (nmode r), y a * co r e a j) * rexp (-(rt r j - tw r) * ‖v‖ ^ 2)) = (∑ a ∈ range (nmode r), y a * co r e a j) * rexp (-rt r j * ‖v‖ ^ 2)
  rw [mul_left_comm, ← exp_add]; /-> ⊢ … * rexp (-tw r * ‖v‖ ^ 2 + -(rt r j - tw r) * ‖v‖ ^ 2) = … -/ ring_nf
lemma rest_eq (f : Facts) (hr : r < nrun) (v : Space) : Rf r 2 y v = gw (tw r) v * Rf r 3 y v + Rf r 5 y v := by
  rw [near_eq f hr (.inl rfl), show Rf r 2 y = gs (nt r) (ft r 2) _ from gs_lc _ _ _ _ _, show Rf r 5 y = gs (nt r) (ft r 2) _ from gs_lc _ _ _ _ (co r 5)]
  --> ⊢ gs (nt r) (ft r 2) (lc (nmode r) y (co r 2)) v = gs (nt r) (ft r 2) (lc (nmode r) y fun a j => if j < nnear r then co r 3 a j else 0) v + gs (nt r) (ft r 2) (lc (nmode r) y (co r 5)) v
  simp only [gs, lc, ← sum_add_distrib, ← add_mul, ← mul_add]
  --> ⊢ ∑ a ∈ range (nt r), (∑ a_1 ∈ range (nmode r), y a_1 * co r 2 a_1 a) * gw (ft r 2 a) v = ∑ x ∈ range (nt r), (∑ x_1 ∈ range (nmode r), y x_1 * ((if x < nnear r then co r 3 x_1 x else 0) + co r 5 x_1 x)) * gw (ft r 2 x) v
  simp [Numerics.co]
lemma source_le (f : Facts) (hr : r < nrun) {g : Space → ℝ} (h : High (nmode r) (rf r 2) g) :
    ip (fun v => gw (tw r) v * Rf r 4 y v) g ≤ √(fq (nmode r) y fun a c => RG r 6 a c) * √(DD g g) := by
  obtain ⟨s, ra, orth⟩ := h
  --> s : Sm g;  ra : Radial g;  orth : ∀ a < nmode r, DD (rf r 2 a) g = 0
  have C := coulomb (n := nt r) (ft_pos r le_rfl) (lc (nmode r) y fun a j => if j < nnear r then co r 4 a j else 0) (lc (nmode r) y (hc r)) s ra
  --> C : ip (gs (nt r) (ft r 2) (lc (nmode r) y fun a j => if j < nnear r then co r 4 a j else 0)) g - DD (gs (nt r) (ft r 2) (lc (nmode r) y (hc r))) g ≤ nm (pgs 0 (nt r) (ft r 2) (fun j => lc (nmode r) y (fun a j => if j < nnear r then co r 4 a j else 0) j / (2 * ft r 2 j) - lc (nmode r) y (hc r) j) fun j => 2 * ft r 2 j * lc (nmode r) y (hc r) j) * √(DD g g)
  have Z {F : ℕ → Space → ℝ} (sF : ∀ a, Sm (F a)) (z : ∀ a < nmode r, DD (F a) g = 0) (y : ℕ → ℝ) : DD (lc (nmode r) y F) g = 0 := by
    refine mul_left_cancel₀ (nn_pos one_pos).ne' ?_
    --> ⊢ NN 1 * DD (lc (nmode r) y F) g = NN 1 * 0
    rw [← kin_ten_ten one_pos (.lc sF y) s, ten_lc, kin_lc (fun a => (sF a).nice one_pos) y (s.nice one_pos), mul_zero]
    --> ⊢ ∑ a ∈ range (nmode r), y a * kin 2 (ten (Ph 1) (F a)) (ten (Ph 1) g) = 0
    exact sum_eq_zero fun a ha => by rw [kin_ten_ten one_pos (sF a) s, z a (mem_range.1 ha)]; /-> a : ℕ;  ha : a ∈ range (nmode r)  ⊢ y a * (NN 1 * 0) = 0 -/ ring
  have e : gs (nt r) (ft r 2) (lc (nmode r) y (hc r)) = lc (nmode r) y fun a => lc (nmode r) (bc r a) (rf r 2) :=
    (gs_lc _ _ _ _ _).symm.trans (congrArg _ (funext fun a => (gs_lc (nmode r) _ (bc r a) _ (fc r)).symm))
  rw [e, Z (fun a => .lc (sm_rf r le_rfl) _) fun a _ => Z (sm_rf r le_rfl) orth _, sub_zero] at C
  --> C : ip (gs (nt r) (ft r 2) (lc (nmode r) y fun a j => if j < nnear r then co r 4 a j else 0)) g ≤ nm (pgs 0 (nt r) (ft r 2) (fun j => lc (nmode r) y (fun a j => if j < nnear r then co r 4 a j else 0) j / (2 * ft r 2 j) - lc (nmode r) y (hc r) j) fun j => 2 * ft r 2 j * lc (nmode r) y (hc r) j) * √(DD g g)
  rw [funext (near_eq f hr (.inr rfl)), rg_form (by omega)]
  --> ⊢ ip (gs (nt r) (ft r 2) (lc (nmode r) y fun a j => if j < nnear r then co r 4 a j else 0)) g ≤ √(n2 (pgs (rk 6) (ng r 6) (ft r 6) (lc (nmode r) y (ru r 6)) (lc (nmode r) y (Numerics.rw r 6)))) * √(DD g g)
  refine C.trans_eq (congrArg (nm · * _) (congrArg₂ (pgs 0 (nt r) (ft r 2)) ?_ ?_)) <;> ext j <;> simp only [lc, mul_sum, sum_div, ← sum_sub_distrib]
  --> j : ℕ
  --> ⊢ ∑ x ∈ range (nmode r), ((y x * if j < nnear r then co r 4 x j else 0) / (2 * ft r 2 j) - y x * hc r x j) = ∑ a ∈ range (nmode r), y a * ru r 6 a j
  · exact sum_congr rfl fun a _ => by rw [mul_div_assoc, ← mul_sub]; /-> a : ℕ;  x✝ : a ∈ range (nmode r)  ⊢ y a * ((if j < nnear r then co r 4 a j else 0) / (2 * ft r 2 j) - hc r a j) = y a * ru r 6 a j -/ rfl
  --> j : ℕ
  --> ⊢ ∑ i ∈ range (nmode r), 2 * ft r 2 j * (y i * hc r i j) = ∑ a ∈ range (nmode r), y a * Numerics.rw r 6 a j
  · exact sum_congr rfl fun a _ => mul_left_comm _ _ _
end Tables

/-! ## The runs, and the result -/
section Final
open Numerics (one nrun mref tw nmode npair ndeg pc tiny rc pe Q RG miss nstep ms d1 d2 eps sc ncell cell nbump bt bn cb cp wpair wbump bsum mu fval eta energy loss
  node mass gapline reach mup wt)
variable {r : ℕ}

lemma fq_add (k : ℕ) (y : ℕ → ℝ) (A B : ℕ → ℕ → ℝ) : fq k y (fun a c => A a c + B a c) = fq k y (fun a c => A a c) + fq k y fun a c => B a c := by
  simp only [fq, mul_add, add_mul, sum_add_distrib]
lemma fq_sub (k : ℕ) (y : ℕ → ℝ) (A B : ℕ → ℕ → ℝ) : fq k y (fun a c => A a c - B a c) = fq k y (fun a c => A a c) - fq k y fun a c => B a c := by
  simp only [fq, mul_sub, sub_mul, sum_sub_distrib]
lemma fq_mul (k : ℕ) (y : ℕ → ℝ) (t : ℝ) (A : ℕ → ℕ → ℝ) : fq k y (fun a c => t * A a c) = t * fq k y fun a c => A a c := by
  simp only [fq, mul_sum, mul_left_comm _ t, mul_assoc]
lemma fq_div (k : ℕ) (y : ℕ → ℝ) (t : ℝ) (A : ℕ → ℕ → ℝ) : fq k y (fun a c => A a c / t) = (fq k y fun a c => A a c) / t := by
  simp only [div_eq_inv_mul, fq_mul]
lemma fq_one (k : ℕ) (y : ℕ → ℝ) : fq k y (fun a c => one a c) = ∑ a ∈ range k, y a ^ 2 :=
  sum_congr rfl fun a ha => by simp [Numerics.one, mem_range.1 ha, sq]
lemma nn_anti {a b : ℝ} (a0 : 0 < a) (h : a ≤ b) : NN b ≤ NN a := by unfold NN; /-> ⊢ 64 * π ^ 2 / b ^ 3 ≤ 64 * π ^ 2 / a ^ 3 -/ gcongr
lemma cc_anti {a b : ℝ} (a0 : 0 < a) (h : a ≤ b) : cc b ≤ cc a := by unfold cc; /-> ⊢ 1 / b / 4 + al * (1 - al) ≤ 1 / a / 4 + al * (1 - al) -/ gcongr

lemma w_moment (hd : ndeg r 6 = 1) {t : ℝ} (t0 : 0 < t) : HI volume (fun x : X => (WW x * Ap r 6 0 x.1) ^ 2 * gw t x.2)
    (∑ p ∈ range (npair r 6), (wpair r t p p + 2 * ∑ q ∈ range p, wpair r t p q)) := by
  have D (p : ℕ) := diag_gauss (pe_pos r 6 p) (half_pos t0)
  --> D : ∀ (p : ℕ), (Pos fun a => (if a < 2 then pe r 6 p a else 0) + t / 2 * rc a) ∧ (GG fun a => (if a < 2 then pe r 6 p a else 0) + t / 2 * rc a) = ten (gy (pe r 6 p 0) (pe r 6 p 1)) (gw (t / 2))
  let G (p : ℕ) := Wt (gy (pe r 6 p 0) (pe r 6 p 1)) (gw (t / 2))
  have l (p : ℕ) (_ : p < npair r 6) : L2 (G p) := (dec_gy (pe_pos _ _ _ _) (pe_pos _ _ _ _)).wt (sm_gw (half_pos t0)).dec
  have e (p q : ℕ) : wpair r t p q = pc r 6 0 p * ip (G p) (G q) * pc r 6 0 q := by
    have g (p : ℕ) : G p = DG (fun a => (if a < 2 then pe r 6 p a else 0) + t / 2 * rc a) (Numerics.dt r 1 0 0) (Numerics.db r 1 0 0) (Numerics.dz 1) := by
      ext x; rw [dg_plain one_lt_two, (D p).2]; /-> x : X  ⊢ G p x = (if 1 = 0 then 1 else WW x) * ten (gy (pe r 6 p 0) (pe r 6 p 1)) (gw (t / 2)) x -/ rfl
    rw [g, g, ip_dg (D p).1 (D q).1]
    --> ⊢ wpair r t p q = pc r 6 0 p * ker (fun a => (if a < 2 then pe r 6 p a else 0) + t / 2 * rc a + ((if a < 2 then pe r 6 q a else 0) + t / 2 * rc a)) (Numerics.dt r 1 0 0) (Numerics.db r 1 0 0) (Numerics.dz 1) (Numerics.dt r 1 0 0) (Numerics.db r 1 0 0) (Numerics.dz 1) * pc r 6 0 q
    refine congrArg (_ * · * _) ((kfull_eq (diag_gauss (fun a => add_pos (pe_pos r 6 p a) (pe_pos r 6 q a)) t0).1 (by decide)).trans ?_)
    --> ⊢ ker (fun a => (if a < 2 then pe r 6 p a + pe r 6 q a else 0) + t * rc a) (Numerics.dt r 1 0 0) (Numerics.db r 1 0 0) (Numerics.dz 1) (Numerics.dt r 1 0 0) (Numerics.db r 1 0 0) (Numerics.dz 1) = …
    congr 1; ext a; /-> a : ℕ  ⊢ (if a < 2 then pe r 6 p a + pe r 6 q a else 0) + t * rc a = (if a < 2 then pe r 6 p a else 0) + t / 2 * rc a + ((if a < 2 then pe r 6 q a else 0) + t / 2 * rc a) -/ split_ifs <;> ring
  have L := L2.sum fun p h => (l p h).smul (pc r 6 0 p)
  --> L : L2 fun x => ∑ i ∈ range (npair r 6), pc r 6 0 i * G i x
  refine (L.hi L).congr (.of_forall fun x => ?_) ?_
  --> x : X
  --> ⊢ (∑ i ∈ range (npair r 6), pc r 6 0 i * G i x) * ∑ i ∈ range (npair r 6), pc r 6 0 i * G i x = …
  · have : ∑ p ∈ range (npair r 6), pc r 6 0 p * G p x = WW x * Ap r 6 0 x.1 * gw (t / 2) x.2 := by
      simp only [Ap, lc, hd, sum_range_one, mul_sum, sum_mul, G, Wt, ten]; /-> ⊢ ∑ x_1 ∈ range (npair r 6), pc r 6 0 x_1 * (WW x * (gy (pe r 6 x_1 0) (pe r 6 x_1 1) x.1 * gw (t / 2) x.2)) = ∑ i ∈ range (npair r 6), WW x * (0 ^ 0 * pc r 6 0 i * gy (pe r 6 i 0) (pe r 6 i 1) x.1) * gw (t / 2) x.2 -/ exact sum_congr rfl fun _ _ => by ring
    rw [this, mul_mul_mul_comm, gw, gw, ← exp_add]; /-> ⊢ WW x * Ap r 6 0 x.1 * (WW x * Ap r 6 0 x.1) * rexp (-(t / 2) * ‖x.2‖ ^ 2 + -(t / 2) * ‖x.2‖ ^ 2) = (WW x * Ap r 6 0 x.1) ^ 2 * rexp (-t * ‖x.2‖ ^ 2) -/ ring_nf
  --> ⊢ (ip (fun x => ∑ i ∈ range (npair r 6), pc r 6 0 i * G i x) fun x => ∑ i ∈ range (npair r 6), pc r 6 0 i * G i x) = ∑ p ∈ range (npair r 6), …
  · rw [ip_sums _ _ l l, sum_tri]
    --> ⊢ ∑ a ∈ range (npair r 6), (pc r 6 0 a * ip (G a) (G a) * pc r 6 0 a + ∑ c ∈ range a, (pc r 6 0 a * ip (G a) (G c) * pc r 6 0 c + pc r 6 0 c * ip (G c) (G a) * pc r 6 0 a)) = …
    simp only [e, mul_sum]
    --> ⊢ … = ∑ x ∈ range (npair r 6), (pc r 6 0 x * ip (G x) (G x) * pc r 6 0 x + ∑ i ∈ range x, 2 * (pc r 6 0 x * ip (G x) (G i) * pc r 6 0 i))
    exact sum_congr rfl fun p _ => congrArg _ (sum_congr rfl fun q _ => by rw [ip_comm (G q)]; /-> p : ℕ;  x✝¹ : p ∈ range (npair r 6);  q : ℕ;  x✝ : q ∈ range p  ⊢ pc r 6 0 p * ip (G p) (G q) * pc r 6 0 q + pc r 6 0 q * ip (G p) (G q) * pc r 6 0 p = 2 * (pc r 6 0 p * ip (G p) (G q) * pc r 6 0 q) -/ ring)

lemma run_high (f : Facts) (hr : r < nrun) {m : ℝ} (m1 : ms r 0 ≤ m) (m2 : m ≤ ms r (nstep r)) (g : Space → ℝ) (h : High (nmode r) (rf r 2) g) :
    n2 (Wt (Ph m) g) / d1 r + d2 r * NN m * n2 (fun v => gw (tw r) v * g v) + eps r * DD g g ≤ cc m * NN m * DD g g := by
  obtain ⟨-, t0, m0, h1, h2, -⟩ := f.2.2.2.2.2.2.2.2.2.2.2.2.2.2.2.2.1 r hr
  --> t0 : 0 < tw r;  m0 : 0 < ms r 0;  h1 : 0 < d1 r;  h2 : 0 < d2 r
  obtain ⟨c0, l1, hd, p0, hb, hc, P1, P2, tot⟩ := f.2.2.2.2.2.2.2.2.2.2.2.2.2.2.2.2.2.1 r hr
  --> c0 : ∀ k < 6, 0 < cell r k;  l1 : 1 < cell r 1;  hd : ndeg r 6 = 1
  --> p0 : ∀ p < npair r 6, 0 ≤ pc r 6 0 p;  hb : ∀ b < nbump r, 0 < bt r b ∧ 0 < bn r b
  --> hc : ∀ i < ncell r, cb r i < nbump r ∧ 0 < bsum r i ∧ 0 < mu r i ∧ mu r i * (1 / cp r i - 1 / cp r (i + 1)) ≤ cell r 4 ^ 2
  --> P1 : Numerics.psd (nmode r) fun a c => one a c - cell r 5 * (RG r 2 a c / (4 * π))
  --> P2 : Numerics.psd (ncell r) fun i j => (if i = j then cell r 3 ^ 2 / mu r i else 0) - 1 / cp r (max i j) + cell r 5 * ∑ a ∈ range (nmode r), fval r i a * fval r j a
  --> tot : (cell r 3 + cell r 4) ^ 2 / (4 * π) + ((1 + cell r 2) / cell r 2 * 64 * miss r 6 (ms r 0) 0 + 256 * ms r 0 ^ 2 * Numerics.NN (ms r 0) * cp r 0 ^ 2 + 4096 * (4 + 4 / ms r 0) ^ 2 * Numerics.NN (ms r 0) / cp r (ncell r) ^ 2) / d1 r + d2 r * Numerics.NN (ms r 0) * 4 * (cp r 0 ^ 2 + 1 / (tw r * cp r (ncell r)) ^ 2) + eps r ≤ Numerics.cc (ms r (nstep r)) * Numerics.NN (ms r (nstep r))
  have q0 (i : ℕ) : 0 < cp r i := mul_pos (c0 0 (by omega)) (pow_pos (c0 1 (by omega)) i)
  have ql (i : ℕ) : cp r (i + 1) = cell r 1 * cp r i := by unfold Numerics.cp; /-> ⊢ cell r 0 * cell r 1 ^ (i + 1) = cell r 1 * (cell r 0 * cell r 1 ^ i) -/ ring
  have qm : Monotone (cp r) := monotone_nat_of_le_succ fun i => by rw [ql]; /-> i : ℕ  ⊢ cp r i ≤ cell r 1 * cp r i -/ exact le_mul_of_one_le_left (q0 i).le l1.le
  have th := c0 2 (by omega)
  --> th : 0 < cell r 2
  obtain ⟨y, y0, y1, y2⟩ := cells (n := ncell r) (μ := mu r) (sm_rf r le_rfl) (fun _ => radial_gs _) q0 qm (fun i hi => (hc i hi).2.2.1)
    (c0 5 (by omega)).le (c0 3 (by omega)) (c0 4 (by omega)) (fun y => by
      --> y : ℕ → ℝ
      --> ⊢ cell r 5 * ∑ a ∈ range (nmode r), ∑ b ∈ range (nmode r), y a * y b * (DD (rf r 2 a) (rf r 2 b) / (4 * π)) ≤ ∑ a ∈ range (nmode r), y a ^ 2
      have : 0 ≤ fq _ y _ := P1 y
      --> this : 0 ≤ fq (nmode r) y fun a c => one a c - cell r 5 * (RG r 2 a c / (4 * π))
      rw [fq_sub, fq_one, fq_mul, sub_nonneg] at this
      --> this : (cell r 5 * fq (nmode r) y fun a c => RG r 2 a c / (4 * π)) ≤ ∑ a ∈ range (nmode r), y a ^ 2
      refine le_trans (le_of_eq (congrArg _ (sum_congr rfl fun a _ => sum_congr rfl fun c _ => ?_))) this
      --> a : ℕ;  x✝¹ : a ∈ range (nmode r);  c : ℕ;  x✝ : c ∈ range (nmode r)
      --> ⊢ y a * y c * (DD (rf r 2 a) (rf r 2 c) / (4 * π)) = y a * (fun a c => RG r 2 a c / (4 * π)) a c * y c
      have : DD (rf r 2 a) (rf r 2 c) = RG r 2 a c := (dd_gs (ft_pos r le_rfl) _ _).trans (rg_eq le_rfl a c).symm
      rw [this]; ring) (fun i hi => (hc i hi).2.2.2) (fun y => by
      --> y : ℕ → ℝ
      have (a i : ℕ) : rf r 2 a (cp r i • ee 0) = fval r i a := by
        unfold rf gs lc Numerics.fval; /-> ⊢ ∑ a_1 ∈ range (Numerics.ng r 2), Numerics.co r 2 a a_1 * (fun j => gw (Numerics.ft r 2 j)) a_1 (cp r i • ee 0) = ∑ j ∈ range (Numerics.nt r), Numerics.fc r a j * Numerics.gval r i j -/ exact sum_congr rfl fun j _ => by simp [gw, Numerics.gval, Numerics.co, norm_smul, ee]
      simp only [this]; exact P2 y) h
  --> y : ℕ → ℝ;  y0 : ∀ i < ncell r, 0 ≤ y i
  --> y1 : ∀ (v : Space), ind (cp r 0) (cp r (ncell r)) ‖v‖ * g v ^ 2 ≤ ∑ i ∈ range (ncell r), y i * ind (cp r i) (cp r (i + 1)) ‖v‖
  --> y2 : ∑ i ∈ range (ncell r), y i * mu r i ≤ (cell r 3 + cell r 4) ^ 2 * (DD g g / (4 * π))
  have H := high_modes (μ := mu r) m0 m1 t0 th h1 h2 (dec_ap r 6 0) q0 qm h.1 h.2.1 (fun i hi => by
    --> i : ℕ;  hi : i < ncell r
    --> ⊢ (1 + cell r 2) * n2 (Wt (Ap r 6 0) (shell (cp r) i)) / d1 r + d2 r * NN (ms r 0) * rexp (-tw r * cp r i ^ 2) ^ 2 * (4 * π * ((cp r (i + 1) ^ 3 - cp r i ^ 3) / 3)) ≤ mu r i
    obtain ⟨b1, b2, -⟩ := hc i hi
    --> b1 : cb r i < nbump r;  b2 : 0 < bsum r i
    obtain ⟨b3, b4⟩ := hb _ b1
    --> b3 : 0 < bt r (cb r i);  b4 : 0 < bn r (cb r i)
    have := shell_mass (n := bn r (cb r i)) (M := wbump r (cb r i)) (dec_ap r 6 0) q0 l1 ql b3 (fun y => by
      --> y0 : ∀ i < ncell r, 0 ≤ y✝ i
      --> y1 : ∀ (v : Space), … ≤ ∑ i ∈ range (ncell r), y✝ i * ind (cp r i) (cp r (i + 1)) ‖v‖
      --> y2 : ∑ i ∈ range (ncell r), y✝ i * mu r i ≤ (cell r 3 + cell r 4) ^ 2 * (DD g g / (4 * π));  y : Y
      --> ⊢ Ap r 6 0 (cell r 1 • y) ^ 2 ≤ Ap r 6 0 y ^ 2
      have k (p k : ℕ) (v : Space) : gw (pe r 6 p k) (cell r 1 • v) ≤ gw (pe r 6 p k) v := by
        have := pe_pos r 6 p k
        --> this : 0 < pe r 6 p k
        simp only [gw, neg_mul, norm_smul]; gcongr; /-> ⊢ ‖v‖ ≤ ‖cell r 1‖ * ‖v‖ -/ exact le_mul_of_one_le_left (norm_nonneg _) (l1.le.trans (le_abs_self _))
      simp only [Ap, lc, hd, sum_range_one, pow_zero, one_mul]
      --> ⊢ (∑ x ∈ range (npair r 6), pc r 6 0 x * gy (pe r 6 x 0) (pe r 6 x 1) (cell r 1 • y)) ^ 2 ≤ (∑ x ∈ range (npair r 6), pc r 6 0 x * gy (pe r 6 x 0) (pe r 6 x 1) y) ^ 2
      exact pow_le_pow_left₀ (sum_nonneg fun p hp => mul_nonneg (p0 p (mem_range.1 hp)) (mul_pos (exp_pos _) (exp_pos _)).le) (sum_le_sum fun p hp =>
        mul_le_mul_of_nonneg_left (mul_le_mul (k _ _ _) (k _ _ _) (exp_pos _).le (exp_pos _).le) (p0 p (mem_range.1 hp))) 2) (by
      --> ⊢ HI volume (fun x => (WW x * Ap r 6 0 x.1) ^ 2 * bmp (bt r (cb r i)) (bn r (cb r i)) ‖x.2‖) (wbump r (cb r i))
      generalize cb r i = b at *
      --> b : ℕ;  b1 : b < nbump r;  b3 : 0 < bt r b;  b4 : 0 < bn r b
      --> ⊢ HI volume (fun x => (WW x * Ap r 6 0 x.1) ^ 2 * bmp (bt r b) (bn r b) ‖x.2‖) (wbump r b)
      rw [Numerics.wbump, if_pos b1]
      --> ⊢ HI volume … (∑ l ∈ range (bn r b + 1), (-1) ^ l * ↑((bn r b).choose l) * ∑ p ∈ range (npair r 6), (wpair r (↑(bn r b + l) * bt r b) p p + 2 * ∑ q ∈ range p, wpair r (↑(bn r b + l) * bt r b) p q))
      refine (HI.sum _ fun l _ => (w_moment hd (by positivity)).smul _).congr (.of_forall fun x => ?_) rfl
      --> x : X
      --> ⊢ ∑ i ∈ range (bn r b + 1), (-1) ^ i * ↑((bn r b).choose i) * ((WW x * Ap r 6 0 x.1) ^ 2 * gw (↑(bn r b + i) * bt r b) x.2) = …
      rw [bmp, mul_pow (exp _), sub_eq_neg_add, add_pow, mul_sum, mul_sum]
      --> ⊢ … = ∑ i ∈ range (bn r b + 1), (WW x * Ap r 6 0 x.1) ^ 2 * (rexp (-bt r b * ‖x.2‖ ^ 2) ^ bn r b * ((-rexp (-bt r b * ‖x.2‖ ^ 2)) ^ i * 1 ^ (bn r b - i) * ↑((bn r b).choose i)))
      refine sum_congr rfl fun l _ => ?_
      --> l : ℕ;  x✝ : l ∈ range (bn r b + 1)
      --> ⊢ (-1) ^ l * ↑((bn r b).choose l) * ((WW x * Ap r 6 0 x.1) ^ 2 * gw (↑(bn r b + l) * bt r b) x.2) = (WW x * Ap r 6 0 x.1) ^ 2 * (rexp (-bt r b * ‖x.2‖ ^ 2) ^ bn r b * ((-rexp (-bt r b * ‖x.2‖ ^ 2)) ^ l * 1 ^ (bn r b - l) * ↑((bn r b).choose l)))
      rw [gw, ← mul_neg, mul_assoc _ (-_), exp_nat_mul, neg_pow (exp _)]; ring) i
    --> this : n2 (Wt (Ap r 6 0) (shell (cp r) i)) / cp r i ^ 7 * ∑ j ∈ range (i + 1), min (bmp (bt r (cb r i)) (bn r (cb r i)) (cp r j)) (bmp (bt r (cb r i)) (bn r (cb r i)) (cp r (j + 1))) * cp r j ^ 7 ≤ wbump r (cb r i)
    have : n2 (Wt (Ap r 6 0) (shell (cp r) i)) ≤ wbump r (cb r i) / bsum r i * cp r i ^ 7 := (div_le_iff₀ (pow_pos (q0 i) 7)).1 ((le_div_iff₀ b2).2 this)
    grw [this]; rfl) y0 y1 y2
  --> H : (n2 (Wt (Ph m) g) / d1 r + d2 r * NN (ms r 0) * n2 fun v => gw (tw r) v * g v) ≤ ((cell r 3 + cell r 4) ^ 2 / (4 * π) + (((1 + cell r 2) / cell r 2 * 64 * n2 fun y => Ph (ms r 0) y - Ap r 6 0 y) + 256 * ms r 0 ^ 2 * NN (ms r 0) * cp r 0 ^ 2 + 4096 * (4 + 4 / ms r 0) ^ 2 * NN (ms r 0) / cp r (ncell r) ^ 2) / d1 r + d2 r * NN (ms r 0) * 4 * (cp r 0 ^ 2 + 1 / (tw r * cp r (ncell r)) ^ 2)) * DD g g
  have D := dd_nonneg g
  --> D : 0 ≤ DD g g
  have := n2_nonneg fun v => gw (tw r) v * g v
  --> this : 0 ≤ n2 fun v => gw (tw r) v * g v
  have m0' := m0.trans_le m1
  --> m0' : 0 < m
  refine le_trans ?_ (mul_le_mul_of_nonneg_right (tot.trans (by
    --> ⊢ Numerics.cc (ms r (nstep r)) * Numerics.NN (ms r (nstep r)) ≤ cc m * NN m
    rw [cc_eq]; exact mul_le_mul (cc_anti m0' m2) (nn_anti m0' m2) (nn_pos (m0'.trans_le m2)).le (cc_pos m0').le)) D)
  --> ⊢ … ≤ ((cell r 3 + cell r 4) ^ 2 / (4 * π) + ((1 + cell r 2) / cell r 2 * 64 * miss r 6 (ms r 0) 0 + 256 * ms r 0 ^ 2 * Numerics.NN (ms r 0) * cp r 0 ^ 2 + 4096 * (4 + 4 / ms r 0) ^ 2 * Numerics.NN (ms r 0) / cp r (ncell r) ^ 2) / d1 r + d2 r * Numerics.NN (ms r 0) * 4 * (cp r 0 ^ 2 + 1 / (tw r * cp r (ncell r)) ^ 2) + eps r) * DD g g
  grw [nn_anti m0 m1, H]
  rw [miss_eq r 6 m0, ← add_mul]; rfl

lemma fn_ops (f : Facts) (hr : r < nrun) (u : ℝ) (y : ℕ → ℝ) {G : X → ℝ} (g : Nice G) :
    ip (Fn r 0 3 u y) G = kin 1 (Fn r 0 0 u y) G + kin 2 (Fn r 0 0 u y) G / 4 ∧ ip (Fn r 0 4 u y) G = kin 2 (Fn r 0 0 u y) G ∧ ∀ m, qq m (Fn r 0 0 u y) G =
      ip (Fn r 0 2 u y) G + (1 / m - 1 / mref r) * ip (Fn r 0 3 u y) G + (m - mref r) / 4 * ip (Fn r 0 0 u y) G := by
  have A (o : ℕ) := (fn_acts f hr u y o).eq G g
  --> A : ∀ (o : ℕ), ip (Fn r 0 o u y) G = Op r o (Fn r 0 0 u y) G
  rw [A 2, A 3, A 4]
  --> ⊢ Op r 3 (Fn r 0 0 u y) G = … ∧ Op r 4 (Fn r 0 0 u y) G = kin 2 (Fn r 0 0 u y) G ∧ ∀ (m : ℝ), qq m (Fn r 0 0 u y) G = Op r 2 (Fn r 0 0 u y) G + (1 / m - 1 / mref r) * Op r 3 (Fn r 0 0 u y) G + …
  refine ⟨?_, ?_, fun m => ?_⟩ <;> simp [Op, Numerics.kl, Numerics.ke, Numerics.dz, Numerics.one, sum_range_succ, qq, pot, chg_eq, cc_eq, cc] <;> ring
lemma nm_wt {A : Y → ℝ} {g : Space → ℝ} (a : Dec A) (s : Sm g) : nm (Wt A g) ≤ 8 * nm A * √(DD g g) :=
  sqrt_le_iff.2 ⟨by have := nm_nonneg A; positivity, by rw [mul_pow, mul_pow, nm_sq, sq_sqrt (dd_nonneg g)]; /-> ⊢ n2 (Wt A g) ≤ 8 ^ 2 * n2 A * DD g g -/ linarith [hardy_wt a s]⟩

def trial (r : ℕ) (m u : ℝ) (y : ℕ → ℝ) (x : X) : ℝ := ten (Ph m) (Rf r 2 y) x + Fn r 0 0 u y x
lemma run_energy (f : Facts) (hr : r < nrun) {lo m hi e : ℝ} (l0 : 0 < lo) (m1 : lo ≤ m) (m2 : m ≤ hi) (y : ℕ → ℝ)
    (he : nm (fun y => Ph m y - Ap r 2 (hi - mref r) y) ≤ e) :
    fq (nmode r) y (fun a c => energy r lo hi (-e) a c) ≤ qq m (trial r m (hi - mref r) y) (trial r m (hi - mref r) y) ∧
    (lo = hi → qq m (trial r m (hi - mref r) y) (trial r m (hi - mref r) y) ≤ fq (nmode r) y fun a c => energy r lo hi e a c) := by
  obtain ⟨-, -, -, -, -, -, s0, -⟩ := f.2.2.2.2.2.2.2.2.2.2.2.2.2.2.2.2.1 r hr
  --> s0 : 0 < sc r
  have m0 := l0.trans_le m1
  --> m0 : 0 < m
  have e0 := (nm_nonneg _).trans he
  --> e0 : 0 ≤ e
  simp (disch := omega) only [Numerics.energy, fq_add, fq_mul, rg_dd (.inl rfl), q_eq f hr, cc_eq, show Numerics.NN = NN from rfl]
  generalize hi - mref r = u at *
  --> u : ℝ;  he : (nm fun y => Ph m y - Ap r 2 u y) ≤ e  ⊢ (long)
  simp only [Numerics.fl, Numerics.fr, Numerics.ol, Numerics.orr, Nat.reduceLT, Nat.reduceLeDiff, Nat.reduceEqDiff, or_false, or_true, if_true, if_false]
  have sF : Sm (Rf r 2 y) := .lc (sm_rf r le_rfl) y
  have nF := sF.nice m0
  --> nF : Nice (ten (Ph m) (Rf r 2 y))  ⊢ (long)
  have nx := (fn_acts f hr u y 0).nice
  --> nx : Nice (Fn r 0 0 u y)  ⊢ (long)
  have e2 : Fn r 2 0 u y = ten (Ap r 2 u) (Rf r 2 y) := funext fun x => by rw [fn_src le_rfl two_pos]; /-> x : X  ⊢ (if 0 = 0 then 1 else WW x) * ten (Ap r 2 u) (Rf r 2 y) x = ten (Ap r 2 u) (Rf r 2 y) x -/ simp
  have nA : Nice (Fn r 2 0 u y) := .sum fun _ _ => .smul (.sum fun _ _ => .smul (.sum fun _ _ => .smul (.sum fun _ _ => .smul (.sum fun s _ => .smul (by
    --> x✝⁷ : x✝⁸ < nmode r;  x✝⁵ : x✝⁶ < Numerics.nl r 2;  x✝³ : x✝⁴ < Numerics.ng r 2
    --> x✝¹ : x✝² < Numerics.used r 2 x✝⁴ x✝⁶;  s : ℕ;  x✝ : s < Numerics.ns 2
    --> ⊢ Nice (One r 2 0 (Numerics.item r 2 x✝⁴ x✝² / Numerics.np r 2) (Numerics.item r 2 x✝⁴ x✝² % Numerics.np r 2) s)
    have (g p : ℕ) : One r 2 0 g p s = GG (Numerics.pex r 2 g p s) := funext fun x => by rw [One, dg_plain two_pos]; /-> g p : ℕ;  x : X  ⊢ (if 0 = 0 then 1 else WW x) * GG (Numerics.pex r 2 g p s) x = GG (Numerics.pex r 2 g p s) x -/ simp
    simp only [this]; exact (pex_src le_rfl _ _ _).1.nice) _) _) _) _) _
  obtain ⟨o3, -, o2⟩ := fn_ops f hr u y nx
  --> o3 : ip (Fn r 0 3 u y) (Fn r 0 0 u y) = kin 1 (Fn r 0 0 u y) (Fn r 0 0 u y) + kin 2 (Fn r 0 0 u y) (Fn r 0 0 u y) / 4
  --> o2 : ∀ (m : ℝ), qq m (Fn r 0 0 u y) (Fn r 0 0 u y) = ip (Fn r 0 2 u y) (Fn r 0 0 u y) + (1 / m - 1 / mref r) * ip (Fn r 0 3 u y) (Fn r 0 0 u y) + (m - mref r) / 4 * ip (Fn r 0 0 u y) (Fn r 0 0 u y)
  --> ⊢ (long)
  have o1 : ip (Fn r 0 1 u y) (Fn r 2 0 u y) = ip (fun x => WW x * Fn r 2 0 u y x) (Fn r 0 0 u y) := by
    have := pot_eq nA nx
    --> this : pot (Fn r 2 0 u y) (Fn r 0 0 u y) = ip (fun x => WW x * Fn r 2 0 u y x) (Fn r 0 0 u y) - cou 0 (Fn r 2 0 u y) (Fn r 0 0 u y) - cou 1 (Fn r 2 0 u y) (Fn r 0 0 u y)
    rw [(fn_acts f hr u y 1).eq _ nA, op_comm]
    --> ⊢ Op r 1 (Fn r 2 0 u y) (Fn r 0 0 u y) = ip (fun x => WW x * Fn r 2 0 u y x) (Fn r 0 0 u y)
    simp [Op, Numerics.kl, Numerics.ke, Numerics.dz, Numerics.one, sum_range_succ, pot, chg_eq, chg] at this ⊢; /-> this : -cou 0 (Fn r 2 0 u y) (Fn r 0 0 u y) + -cou 1 (Fn r 2 0 u y) (Fn r 0 0 u y) + cou 2 (Fn r 2 0 u y) (Fn r 0 0 u y) + -cou 3 (Fn r 2 0 u y) (Fn r 0 0 u y) + -cou 4 (Fn r 2 0 u y) (Fn r 0 0 u y) + cou 5 (Fn r 2 0 u y) (Fn r 0 0 u y) = …  ⊢ cou 2 (Fn r 2 0 u y) (Fn r 0 0 u y) + -cou 3 (Fn r 2 0 u y) (Fn r 0 0 u y) + -cou 4 (Fn r 2 0 u y) (Fn r 0 0 u y) + cou 5 (Fn r 2 0 u y) (Fn r 0 0 u y) = … -/ linarith
  rw [o1, (fn_ops f hr u y nA).2.1, kin_comm, qq_sq m nF nx (H := trial r m u y) fun _ => rfl, qq_ten m0 sF nF, qq_ten m0 sF nx, wt_ten m0 sF.dec sF.dec,
    kin_ten_ten m0 sF sF, o2, o3, e2]
  clear o1 o2 o3 e2 nA
  have dA := dec_ap r 2 u
  --> dA : Dec (Ap r 2 u)  ⊢ (long)
  generalize Fn r 0 0 u y = ξ at *; generalize Rf r 2 y = F at *; generalize Ap r 2 u = A at *
  --> ξ : X → ℝ;  nx : Nice ξ;  F : Space → ℝ;  sF : Sm F;  nF : Nice (ten (Ph m) F);  A : Y → ℝ
  --> he : (nm fun y => Ph m y - A y) ≤ e;  dA : Dec A  ⊢ (long)
  have dD := (dec_ph m0).sub dA
  --> dD : Dec fun x => Ph m x - A x  ⊢ (long)
  have am (a b : ℝ) (a0 : 0 ≤ a) (b0 : 0 ≤ b) : nm (fun y => Ph m y - A y) * √a * √b ≤ e * ((b / sc r + sc r * a) / 2) := by
    have := young s0 √b √a
    --> this : 2 * (√b * √a) ≤ √b ^ 2 / sc r + sc r * √a ^ 2
    rw [sq_sqrt a0, sq_sqrt b0] at this
    --> this : 2 * (√b * √a) ≤ b / sc r + sc r * a
    rw [mul_assoc]; /-> ⊢ (nm fun y => Ph m y - A y) * (√a * √b) ≤ e * ((b / sc r + sc r * a) / 2) -/ exact mul_le_mul he (by linarith) (by positivity) e0
  have x1 : |kin 2 (ten (Ph m) F) ξ - kin 2 (ten A F) ξ| ≤ e * ((kin 2 ξ ξ / 4 / sc r + sc r * DD F F)) := by
    rw [kin_ten _ sF, kin_ten _ sF, ← sum_sub_distrib, kin, DD, sum_div, sum_div, mul_sum, ← sum_add_distrib, mul_sum]
    --> ⊢ |∑ x, (ip (ten (Ph m) (d3 x F)) (pd 2 x ξ) - ip (ten A (d3 x F)) (pd 2 x ξ))| ≤ ∑ i, e * (ip (pd 2 i ξ) (pd 2 i ξ) / 4 / sc r + sc r * ip (d3 i F) (d3 i F))
    refine (abs_sum_le_sum_abs _ _).trans (sum_le_sum fun i _ => ?_)
    --> i : Fin 3;  x✝ : i ∈ univ
    --> ⊢ |ip (ten (Ph m) (d3 i F)) (pd 2 i ξ) - ip (ten A (d3 i F)) (pd 2 i ξ)| ≤ …
    rw [← ip_sub ((dec_ph m0).ten (sF.dd i)).l2 (dA.ten (sF.dd i)).l2 (nx.dd 2 i).l2, ip_self, ip_self]
    --> ⊢ |ip (fun x => ten (Ph m) (d3 i F) x - ten A (d3 i F) x) (pd 2 i ξ)| ≤ e * (n2 (pd 2 i ξ) / 4 / sc r + sc r * n2 (d3 i F))
    have h := abs_ip_le (dD.ten (sF.dd i)).l2 (nx.dd 2 i).l2
    --> h : |ip (ten (fun x => Ph m x - A x) (d3 i F)) (pd 2 i ξ)| ≤ nm (ten (fun x => Ph m x - A x) (d3 i F)) * nm (pd 2 i ξ)
    rw [nm, n2_ten, sqrt_mul (n2_nonneg _), show ten (fun y => Ph m y - A y) (d3 i F) = fun x => ten (Ph m) (d3 i F) x - ten A (d3 i F) x from funext fun _ => sub_mul _ _ _] at h
    --> h : |ip (fun x => ten (Ph m) (d3 i F) x - ten A (d3 i F) x) (pd 2 i ξ)| ≤ √(n2 fun x => Ph m x - A x) * √(n2 (d3 i F)) * nm (pd 2 i ξ)
    have := am _ _ (n2_nonneg (d3 i F)) (div_nonneg (n2_nonneg (pd 2 i ξ)) (sq_nonneg 2))
    --> this : (nm fun y => Ph m y - A y) * √(n2 (d3 i F)) * √(n2 (pd 2 i ξ) / 2 ^ 2) ≤ e * ((n2 (pd 2 i ξ) / 2 ^ 2 / sc r + sc r * n2 (d3 i F)) / 2)
    rw [sqrt_div (n2_nonneg _), sqrt_sq zero_le_two] at this
    --> this : … * (√(n2 (pd 2 i ξ)) / 2) ≤ …
    unfold nm at *; /-> he : √(n2 fun y => Ph m y - A y) ≤ e;  am : ∀ (a b : ℝ), 0 ≤ a → 0 ≤ b → √(n2 fun y => Ph m y - A y) * √a * √b ≤ e * ((b / sc r + sc r * a) / 2);  h : … ≤ … * √(n2 (pd 2 i ξ));  this : √(n2 fun y => Ph m y - A y) * √(n2 (d3 i F)) * (√(n2 (pd 2 i ξ)) / 2) ≤ … -/ linear_combination h + 2 * this
  have x2 : |ip (Wt (Ph m) F) ξ - ip (Wt A F) ξ| ≤ 4 * e * (ip ξ ξ / sc r + sc r * DD F F) := by
    rw [← ip_sub ((dec_ph m0).wt sF.dec) (dA.wt sF.dec) nx.l2, ip_self]
    --> ⊢ |ip (fun x => Wt (Ph m) F x - Wt A F x) ξ| ≤ 4 * e * (n2 ξ / sc r + sc r * DD F F)
    have h := (abs_ip_le (dD.wt sF.dec) nx.l2).trans (mul_le_mul_of_nonneg_right (nm_wt dD sF) (nm_nonneg _))
    --> h : |ip (Wt (fun x => Ph m x - A x) F) ξ| ≤ (8 * nm fun x => Ph m x - A x) * √(DD F F) * nm ξ
    rw [show Wt (fun y => Ph m y - A y) F = fun x => Wt (Ph m) F x - Wt A F x by ext x; simp only [Wt, ten]; ring] at h
    --> h : |ip (fun x => Wt (Ph m) F x - Wt A F x) ξ| ≤ (8 * nm fun x => Ph m x - A x) * √(DD F F) * nm ξ
    have := am _ _ (dd_nonneg F) (n2_nonneg ξ)
    --> this : (nm fun y => Ph m y - A y) * √(DD F F) * √(n2 ξ) ≤ e * ((n2 ξ / sc r + sc r * DD F F) / 2)
    unfold nm at *; /-> he : √(n2 fun y => Ph m y - A y) ≤ e;  am : ∀ (a b : ℝ), 0 ≤ a → 0 ≤ b → √(n2 fun y => Ph m y - A y) * √a * √b ≤ e * ((b / sc r + sc r * a) / 2);  h : |ip (fun x => Wt (Ph m) F x - Wt A F x) ξ| ≤ 8 * √(n2 fun x => Ph m x - A x) * √(DD F F) * √(n2 ξ);  this : √(n2 fun y => Ph m y - A y) * √(DD F F) * √(n2 ξ) ≤ e * ((n2 ξ / sc r + sc r * DD F F) / 2) -/ linear_combination h + 8 * this
  have k := kin_nonneg 2 fun x => ten (Ph m) F x + ξ x
  --> k : 0 ≤ kin 2 (fun x => ten (Ph m) F x + ξ x) fun x => ten (Ph m) F x + ξ x  ⊢ (long)
  rw [kin_add nF nx (nF.add nx), kin_comm, kin_comm 2 ξ, kin_add nF nx nF, kin_add nF nx nx, kin_ten_ten m0 sF sF, kin_comm 2 ξ] at k
  --> k : 0 ≤ NN m * DD F F + kin 2 (ten (Ph m) F) ξ + (kin 2 (ten (Ph m) F) ξ + kin 2 ξ ξ)  ⊢ (long)
  have c0 := (cc_pos (m0.trans_le m2)).le
  --> c0 : 0 ≤ cc hi  ⊢ (long)
  have k1 := kin_nonneg 1 ξ
  --> k1 : 0 ≤ kin 1 ξ ξ  ⊢ (long)
  have z : 0 ≤ e * cc hi / sc r * kin 1 ξ ξ := by positivity
  have hx := sub_nonneg.2 (one_div_le_one_div_of_le m0 m2)
  --> hx : 0 ≤ 1 / m - 1 / hi  ⊢ (long)
  have hn : 0 ≤ ip ξ ξ := ip_self ξ ▸ n2_nonneg ξ
  have hd := dd_nonneg F
  --> hd : 0 ≤ DD F F  ⊢ (long)
  rw [show (fun x => WW x * ten A F x) = Wt A F from rfl]
  rw [abs_le] at x1 x2
  --> x1 : -(e * …) ≤ kin 2 (ten (Ph m) F) ξ - kin 2 (ten A F) ξ ∧ kin 2 (ten (Ph m) F) ξ - kin 2 (ten A F) ξ ≤ e * (kin 2 ξ ξ / 4 / sc r + sc r * DD F F)
  --> x2 : -(4 * e * (ip ξ ξ / sc r + sc r * DD F F)) ≤ ip (Wt (Ph m) F) ξ - ip (Wt A F) ξ ∧ ip (Wt (Ph m) F) ξ - ip (Wt A F) ξ ≤ …
  --> ⊢ (long)
  refine ⟨?_, fun h => ?_⟩
  · rw [show cc m = cc hi + (1 / m - 1 / hi) / 4 by unfold cc; /-> ⊢ 1 / m / 4 + al * (1 - al) = 1 / hi / 4 + al * (1 - al) + (1 / m - 1 / hi) / 4 -/ ring]
    linear_combination 2 * cc hi * x1.1 + 2 * x2.1 + 2 * z + (1 / m - 1 / hi) * (k1 + k / 4) + cc hi * DD F F * nn_anti m0 m2 + ip ξ ξ / 4 * m1
  --> h : lo = hi  ⊢ (long)
  · obtain rfl : m = hi := by linarith
    rw [h]; linear_combination 2 * cc m * x1.2 + 2 * x2.2 + 2 * z

lemma eta_le (r e : ℕ) (u : ℝ) {lo m hi : ℝ} (l0 : 0 < lo) (m1 : lo ≤ m) (m2 : m ≤ hi) :
    nm (fun y => Ph m y - Ap r e u y) ≤ √(NN lo - 2 * NN ((lo + hi) / 2) + NN hi) + √(miss r e hi u) := by
  have m0 := l0.trans_le m1; have h0 := m0.trans_le m2
  --> m0 : 0 < m;  h0 : 0 < hi
  have a := (dec_ph l0).l2; have b := (dec_ph m0).l2; have c := (dec_ph h0).l2
  --> a : L2 (Ph lo);  b : L2 (Ph m);  c : L2 (Ph hi)
  rw [miss_eq r e h0]
  --> ⊢ (nm fun y => Ph m y - Ap r e u y) ≤ … + √(n2 fun y => Ph hi y - Ap r e u y)
  refine (nm_le_add (b.sub c) (c.sub (dec_ap r e u).l2) fun y => by ring).trans (add_le_add (sqrt_le_sqrt ?_) le_rfl)
  --> ⊢ (n2 fun x => Ph m x - Ph hi x) ≤ NN lo - 2 * NN ((lo + hi) / 2) + NN hi
  exact (HI.of (b.sub c).sq).le ((HI.sub ⟨a.sq, n2_ph l0⟩ (HI.smul ⟨a.mul c, ip_ph l0 h0⟩ 2)).add ⟨c.sq, n2_ph h0⟩)
    (.of_forall fun y => by nlinarith [ph_anti m1 y, ph_anti m2 y])

def resid (r : ℕ) (m u : ℝ) (y : ℕ → ℝ) (x : X) : ℝ := Fn r 1 2 u y x + (1 / m - 1 / mref r) * Fn r 1 3 u y x + (m - mref r) / 4 * Fn r 1 0 u y x
  + Wt (Ph m) (Rf r 3 y) x + ten (Ph m) (Rf r 4 y) x
/-- A bound on a square, in the form in which such bounds add. -/
def Part (a w v : ℝ) : Prop := 0 < w ∧ ∃ t, a ≤ t ∧ t ^ 2 / w ≤ v
lemma Part.add {a b k l u v : ℝ} (p : Part a k u) (q : Part b l v) : Part (a + b) (k + l) (u + v) :=
  let ⟨k0, s, s1, s2⟩ := p; let ⟨l0, t, t1, t2⟩ := q
  ⟨add_pos k0 l0, s + t, add_le_add s1 t1, ((div_le_iff₀' (add_pos k0 l0)).2 (add_sq_le k0 l0)).trans (add_le_add s2 t2)⟩
lemma part_nm {F : X → ℝ} {k v : ℝ} (k0 : 0 < k) (h : n2 F ≤ v) : Part (nm F) k (v / k) := ⟨k0, _, le_rfl, by rw [nm_sq]; /-> ⊢ n2 F / k ≤ v / k -/ gcongr⟩

lemma run_loss (f : Facts) (hr : r < nrun) {n : ℕ} (hn : n < nstep r) {m : ℝ} (m01 : ms r 0 ≤ ms r n) (m1 : ms r n ≤ m) (m2 : m ≤ ms r (n + 1))
    (w0 : ∀ k < 7, 0 < wt r n k) (w1 : ∑ k ∈ range 7, wt r n k ≤ 1) (y : ℕ → ℝ) :
    (nm (resid r m (ms r (n + 1) - mref r) y) + nm (Wt (Ph m) (Rf r 5 y))) ^ 2 / d2 r + (NN m * √(fq (nmode r) y fun a c => RG r 6 a c)) ^ 2 / eps r ≤
      fq (nmode r) y fun a c => loss r n a c := by
  obtain ⟨-, -, b0, -, h2, h3, -⟩ := f.2.2.2.2.2.2.2.2.2.2.2.2.2.2.2.2.1 r hr
  --> b0 : 0 < ms r 0;  h2 : 0 < d2 r;  h3 : 0 < eps r
  have l0 := b0.trans_le m01
  --> l0 : 0 < ms r n
  have m0 := l0.trans_le m1
  --> m0 : 0 < m
  have et (e : ℕ) (h : e = 3 ∨ e = 4) : n2 (fun y => Ph m y - Ap r e (ms r (n + 1) - mref r) y) ≤ eta r n e ^ 2 := by
    rw [← nm_sq, Numerics.eta, if_neg (by omega), if_neg (by omega)]; /-> ⊢ (nm …) ^ 2 ≤ (√(Numerics.NN (ms r n) - 2 * Numerics.NN ((ms r n + ms r (n + 1)) / 2) + Numerics.NN (ms r (n + 1))) + √(miss r e (ms r (n + 1)) (ms r (n + 1) - mref r))) ^ 2 -/ exact pow_le_pow_left₀ (nm_nonneg _) (eta_le r e _ l0 m1 m2) 2
  have e5 : eta r n 5 ^ 2 = n2 fun y => Ph (ms r 0) y - Ap r 5 (ms r (n + 1) - mref r) y := by
    rw [Numerics.eta, if_neg (by omega), if_pos rfl, miss_eq r 5 b0]; /-> ⊢ √(n2 …) ^ 2 = n2 fun y => Ph (ms r 0) y - Ap r 5 (ms r (n + 1) - mref r) y -/ exact nm_sq _
  simp (disch := omega) only [Numerics.loss, fq_add, fq_mul, fq_div, rg_dd (e := 3) (by simp), rg_dd (e := 5) (by simp), rg_four, q_eq f hr, e5, show Numerics.NN = NN from rfl]
  generalize hu : ms r (n + 1) - mref r = u at *
  --> u : ℝ;  hu : ms r (n + 1) - mref r = u
  --> et : ∀ (e : ℕ), e = 3 ∨ e = 4 → (n2 fun y => Ph m y - Ap r e u y) ≤ eta r n e ^ 2
  --> e5 : eta r n 5 ^ 2 = n2 fun y => Ph (ms r 0) y - Ap r 5 u y  ⊢ (long)
  generalize hx : (if Numerics.nblock r = 3 then 1 / ms r (n + 1) - 1 / mref r else 0) = x
  --> x : ℝ;  hx : (if Numerics.nblock r = 3 then 1 / ms r (n + 1) - 1 / mref r else 0) = x  ⊢ (long)
  have cross : 2 * x * ((fq (nmode r) y fun a c => Q r 14 u a c) + (fq (nmode r) y fun a c => Q r 15 u a c) + fq (nmode r) y fun a c => Q r 16 u a c) =
      2 * x * (ip (Fn r 1 2 u y) (Fn r 1 3 u y) + ip (Fn r 1 3 u y) (Fn r 3 1 u y) + ip (Fn r 1 3 u y) (Fn r 4 0 u y)) := by
    split_ifs at hx with h
    --> h : Numerics.nblock r = 3;  hx : 1 / ms r (n + 1) - 1 / mref r = x
    · simp (disch := omega) only [q_eq f hr]; /-> ⊢ 2 * x * (ip (Fn r (Numerics.fl 14) (Numerics.ol 14) u y) (Fn r (Numerics.fr 14) (Numerics.orr 14) u y) + ip (Fn r (Numerics.fl 15) (Numerics.ol 15) u y) (Fn r (Numerics.fr 15) (Numerics.orr 15) u y) + ip (Fn r (Numerics.fl 16) (Numerics.ol 16) u y) (Fn r (Numerics.fr 16) (Numerics.orr 16) u y)) = … -/ rfl
    --> h : ¬Numerics.nblock r = 3;  hx : 0 = x
    · simp [← hx]
  rw [cross]; clear cross hx
  simp only [Numerics.fl, Numerics.fr, Numerics.ol, Numerics.orr, Nat.reduceLT, Nat.reduceLeDiff, Nat.reduceEqDiff, or_false, or_true, if_true, if_false, ip_self]
  refine add_le_add (div_le_div_of_nonneg_right ?_ h2.le) (div_le_div_of_nonneg_right ?_ h3.le)
  swap
  --> ⊢ (NN m * √(fq (nmode r) y fun a c => RG r 6 a c)) ^ 2 ≤ NN (ms r n) ^ 2 * fq (nmode r) y fun a c => RG r 6 a c
  · have : 0 ≤ fq (nmode r) y fun a c => RG r 6 a c := by rw [rg_form (by omega)]; /-> ⊢ 0 ≤ n2 (pgs (Numerics.rk 6) (Numerics.ng r 6) (Numerics.ft r 6) (lc (nmode r) y (Numerics.ru r 6)) (lc (nmode r) y (Numerics.rw r 6))) -/ exact n2_nonneg _
    have N0 := nn_pos m0
    --> N0 : 0 < NN m
    rw [mul_pow, sq_sqrt this]; /-> ⊢ (NN m ^ 2 * fq (nmode r) y fun a c => RG r 6 a c) ≤ NN (ms r n) ^ 2 * fq (nmode r) y fun a c => RG r 6 a c -/ grw [nn_anti l0 m1]
  have L := fn_l2 f hr u y
  --> L : ∀ (e o : ℕ), L2 (Fn r e o u y)  ⊢ (long)
  have s (e : ℕ) (h : 2 ≤ e := by omega) : Sm (Rf r e y) := .lc (sm_rf r h) y
  have D (e : ℕ) := (dec_ph m0).sub (dec_ap r e u)
  --> D : ∀ (e : ℕ), Dec fun x => Ph m x - Ap r e u x  ⊢ (long)
  have D5 := (dec_ph b0).sub (dec_ap r 5 u)
  --> D5 : Dec fun x => Ph (ms r 0) x - Ap r 5 u x  ⊢ (long)
  have sm {a b c : ℝ} (h1 : a ≤ b) (h2 : b ≤ c) (F : X → ℝ) : n2 (fun x => b * F x) ≤ max |a| |c| ^ 2 * n2 F := by
    have := n2_nonneg F
    --> this : 0 ≤ n2 F
    rw [n2_smul, ← sq_abs]; gcongr; /-> ⊢ |b| ≤ max |a| |c| -/ exact abs_le_max_abs_abs h1 h2
  have p0 := part_nm (w0 0 (by omega)) (n2_add ((L 1 3).smul x) (((L 1 2).add (L 3 1)).add (L 4 0))).le
  --> p0 : Part (nm fun x_1 => x * Fn r 1 3 u y x_1 + (Fn r 1 2 u y x_1 + Fn r 3 1 u y x_1 + Fn r 4 0 u y x_1)) (wt r n 0) ((((n2 fun x_1 => x * Fn r 1 3 u y x_1) + 2 * ip (fun x_1 => x * Fn r 1 3 u y x_1) fun x => Fn r 1 2 u y x + Fn r 3 1 u y x + Fn r 4 0 u y x) + n2 fun x => Fn r 1 2 u y x + Fn r 3 1 u y x + Fn r 4 0 u y x) / wt r n 0)
  --> ⊢ (long)
  rw [n2_smul, ip_smul, ip_comm, ip_add ((L 1 2).add (L 3 1)) (L 4 0) (L 1 3), ip_add (L 1 2) (L 3 1) (L 1 3), ip_comm (Fn r 3 1 u y), ip_comm (Fn r 4 0 u y),
    n2_add ((L 1 2).add (L 3 1)) (L 4 0), n2_add (L 1 2) (L 3 1), ip_add (L 1 2) (L 3 1) (L 4 0), fn_parity f hr] at p0
  --> p0 : Part … (wt r n 0) ((x ^ 2 * n2 (Fn r 1 3 u y) + 2 * (x * (ip (Fn r 1 2 u y) (Fn r 1 3 u y) + ip (Fn r 1 3 u y) (Fn r 3 1 u y) + ip (Fn r 1 3 u y) (Fn r 4 0 u y))) + (n2 (Fn r 1 2 u y) + 2 * ip (Fn r 1 2 u y) (Fn r 3 1 u y) + n2 (Fn r 3 1 u y) + 2 * (ip (Fn r 1 2 u y) (Fn r 4 0 u y) + 0) + n2 (Fn r 4 0 u y))) / wt r n 0)
  --> ⊢ (long)
  have p1 := part_nm (w0 1 (by omega)) (sm (sub_le_sub_right (one_div_le_one_div_of_le m0 m2) (1 / mref r + x)) (sub_le_sub_right (one_div_le_one_div_of_le l0 m1) _) (Fn r 1 3 u y))
  --> p1 : Part (nm fun x_1 => (1 / m - (1 / mref r + x)) * Fn r 1 3 u y x_1) (wt r n 1) (max |1 / ms r (n + 1) - (1 / mref r + x)| |1 / ms r n - (1 / mref r + x)| ^ 2 * n2 (Fn r 1 3 u y) / wt r n 1)
  --> ⊢ (long)
  have p2 := part_nm (w0 2 (by omega)) (sm (a := (ms r n - mref r) / 4) (b := (m - mref r) / 4) (c := u / 4) (by linarith) (by linarith) (Fn r 1 0 u y))
  --> p2 : Part (nm fun x => (m - mref r) / 4 * Fn r 1 0 u y x) (wt r n 2) (max |(ms r n - mref r) / 4| |u / 4| ^ 2 * n2 (Fn r 1 0 u y) / wt r n 2)
  --> ⊢ (long)
  have p3 := part_nm (w0 3 (by omega)) ((hardy_wt (D 3) (s 3 (by omega))).trans (mul_le_mul_of_nonneg_right (mul_le_mul_of_nonneg_left (et 3 (by simp)) (by norm_num)) (dd_nonneg _)))
  --> p3 : Part (nm (Wt (fun x => Ph m x - Ap r 3 u x) (Rf r 3 y))) (wt r n 3) (64 * eta r n 3 ^ 2 * DD (Rf r 3 y) (Rf r 3 y) / wt r n 3)
  --> ⊢ (long)
  have p4 := part_nm (w0 4 (by omega)) ((n2_ten _ (Rf r 4 y)).trans_le (mul_le_mul_of_nonneg_right (et 4 (by simp)) (n2_nonneg _)))
  --> p4 : Part (nm (ten (fun y => Ph m y - Ap r 4 u y) (Rf r 4 y))) (wt r n 4) (eta r n 4 ^ 2 * n2 (Rf r 4 y) / wt r n 4)
  --> ⊢ (long)
  have p5 := part_nm (F := Fn r 5 1 u y) (w0 5 (by omega)) le_rfl
  --> p5 : Part (nm (Fn r 5 1 u y)) (wt r n 5) (n2 (Fn r 5 1 u y) / wt r n 5)  ⊢ (long)
  have p6 := part_nm (w0 6 (by omega)) (hardy_wt D5 (s 5 (by omega)))
  --> p6 : Part (nm (Wt (fun x => Ph (ms r 0) x - Ap r 5 u x) (Rf r 5 y))) (wt r n 6) ((64 * n2 fun x => Ph (ms r 0) x - Ap r 5 u x) * DD (Rf r 5 y) (Rf r 5 y) / wt r n 6)
  --> ⊢ (long)
  obtain ⟨W0, t, t1, t2⟩ := (((((p0.add p1).add p2).add p3).add p4).add p5).add p6
  --> W0 : 0 < wt r n 0 + wt r n 1 + wt r n 2 + wt r n 3 + wt r n 4 + wt r n 5 + wt r n 6;  t : ℝ
  --> t1 : (((nm fun x_1 => x * Fn r 1 3 u y x_1 + (Fn r 1 2 u y x_1 + Fn r 3 1 u y x_1 + Fn r 4 0 u y x_1)) + nm fun x_1 => (1 / m - (1 / mref r + x)) * Fn r 1 3 u y x_1) + nm fun x => (m - mref r) / 4 * Fn r 1 0 u y x) + nm (Wt (fun x => Ph m x - Ap r 3 u x) (Rf r 3 y)) + nm (ten (fun y => Ph m y - Ap r 4 u y) (Rf r 4 y)) + nm (Fn r 5 1 u y) + nm (Wt (fun x => Ph (ms r 0) x - Ap r 5 u x) (Rf r 5 y)) ≤ t
  --> ⊢ (long)
  have a0 := ((L 1 3).smul x).add (((L 1 2).add (L 3 1)).add (L 4 0))
  --> a0 : L2 fun x_1 => x * Fn r 1 3 u y x_1 + (Fn r 1 2 u y x_1 + Fn r 3 1 u y x_1 + Fn r 4 0 u y x_1)
  --> ⊢ (long)
  have a1 := (L 1 3).smul (1 / m - (1 / mref r + x))
  --> a1 : L2 fun x_1 => (1 / m - (1 / mref r + x)) * Fn r 1 3 u y x_1  ⊢ (long)
  have a2 := (L 1 0).smul ((m - mref r) / 4)
  --> a2 : L2 fun x => (m - mref r) / 4 * Fn r 1 0 u y x  ⊢ (long)
  have a3 := (D 3).wt (s 3 (by omega)).dec
  --> a3 : L2 (Wt (fun x => Ph m x - Ap r 3 u x) (Rf r 3 y))  ⊢ (long)
  have r1 := nm_le_add (H := resid r m u y) (((a0.add a1).add a2).add a3) ((D 4).ten (s 4 (by omega)).dec).l2 fun x => by
    --> p0 : Part (nm fun x => x✝ * Fn r 1 3 u y x + (Fn r 1 2 u y x + Fn r 3 1 u y x + Fn r 4 0 u y x)) (wt r n 0) ((x✝ ^ 2 * n2 (Fn r 1 3 u y) + 2 * (x✝ * …) + …) / wt r n 0)
    --> p1 : Part (nm fun x => (1 / m - (1 / mref r + x✝)) * Fn r 1 3 u y x) (wt r n 1) (max |1 / ms r (n + 1) - (1 / mref r + x✝)| |1 / ms r n - (1 / mref r + x✝)| ^ 2 * n2 (Fn r 1 3 u y) / wt r n 1)
    --> t1 : (((nm fun x => x✝ * Fn r 1 3 u y x + (Fn r 1 2 u y x + Fn r 3 1 u y x + Fn r 4 0 u y x)) + nm fun x => (1 / m - (1 / mref r + x✝)) * Fn r 1 3 u y x) + …) + … + … + nm (Fn r 5 1 u y) + … ≤ t
    --> a0 : L2 fun x => x✝ * Fn r 1 3 u y x + (Fn r 1 2 u y x + Fn r 3 1 u y x + Fn r 4 0 u y x)
    --> a1 : L2 fun x => (1 / m - (1 / mref r + x✝)) * Fn r 1 3 u y x;  x : X
    --> ⊢ resid r m u y x = x✝ * Fn r 1 3 u y x + (Fn r 1 2 u y x + Fn r 3 1 u y x + Fn r 4 0 u y x) + (1 / m - (1 / mref r + x✝)) * Fn r 1 3 u y x + (m - mref r) / 4 * Fn r 1 0 u y x + Wt (fun x => Ph m x - Ap r 3 u x) (Rf r 3 y) x + ten (fun x => Ph m x - Ap r 4 u x) (Rf r 4 y) x
    simp only [resid, fn_src (e := 3) (o := 1) (by omega) (by omega), fn_src (e := 4) (o := 0) (by omega) (by omega), Wt, ten, one_ne_zero, if_true, if_false]; /-> ⊢ Fn r 1 2 u y x + (1 / m - 1 / mref r) * Fn r 1 3 u y x + (m - mref r) / 4 * Fn r 1 0 u y x + WW x * (Ph m x.1 * Rf r 3 y x.2) + Ph m x.1 * Rf r 4 y x.2 = x✝ * Fn r 1 3 u y x + (Fn r 1 2 u y x + WW x * (Ap r 3 u x.1 * Rf r 3 y x.2) + 1 * (Ap r 4 u x.1 * Rf r 4 y x.2)) + … + (m - mref r) / 4 * Fn r 1 0 u y x + WW x * ((Ph m x.1 - Ap r 3 u x.1) * Rf r 3 y x.2) + (Ph m x.1 - Ap r 4 u x.1) * Rf r 4 y x.2 -/ ring
  --> r1 : nm (resid r m u y) ≤ (nm fun x_1 => x * Fn r 1 3 u y x_1 + (Fn r 1 2 u y x_1 + Fn r 3 1 u y x_1 + Fn r 4 0 u y x_1) + (1 / m - (1 / mref r + x)) * Fn r 1 3 u y x_1 + (m - mref r) / 4 * Fn r 1 0 u y x_1 + Wt (fun x => Ph m x - Ap r 3 u x) (Rf r 3 y) x_1) + nm (ten (fun x => Ph m x - Ap r 4 u x) (Rf r 4 y))
  --> ⊢ (long)
  have r2 := nm_le_add (H := Wt (Ph (ms r 0)) (Rf r 5 y)) (L 5 1) (D5.wt (s 5 (by omega)).dec) fun x => by
    --> p0 : Part (nm fun x => x✝ * Fn r 1 3 u y x + (Fn r 1 2 u y x + Fn r 3 1 u y x + Fn r 4 0 u y x)) (wt r n 0) ((x✝ ^ 2 * n2 (Fn r 1 3 u y) + 2 * (x✝ * …) + …) / wt r n 0)
    --> p1 : Part (nm fun x => (1 / m - (1 / mref r + x✝)) * Fn r 1 3 u y x) (wt r n 1) (max |1 / ms r (n + 1) - (1 / mref r + x✝)| |1 / ms r n - (1 / mref r + x✝)| ^ 2 * n2 (Fn r 1 3 u y) / wt r n 1)
    --> t1 : (((nm fun x => x✝ * Fn r 1 3 u y x + (Fn r 1 2 u y x + Fn r 3 1 u y x + Fn r 4 0 u y x)) + nm fun x => (1 / m - (1 / mref r + x✝)) * Fn r 1 3 u y x) + …) + … + … + nm (Fn r 5 1 u y) + … ≤ t
    --> a0 : L2 fun x => x✝ * Fn r 1 3 u y x + (Fn r 1 2 u y x + Fn r 3 1 u y x + Fn r 4 0 u y x)
    --> a1 : L2 fun x => (1 / m - (1 / mref r + x✝)) * Fn r 1 3 u y x
    --> r1 : nm (resid r m u y) ≤ (nm fun x => x✝ * Fn r 1 3 u y x + (Fn r 1 2 u y x + Fn r 3 1 u y x + Fn r 4 0 u y x) + (1 / m - (1 / mref r + x✝)) * Fn r 1 3 u y x + (m - mref r) / 4 * Fn r 1 0 u y x + Wt (fun x => Ph m x - Ap r 3 u x) (Rf r 3 y) x) + …
    --> x : X
    --> ⊢ Wt (Ph (ms r 0)) (Rf r 5 y) x = Fn r 5 1 u y x + Wt (fun x => Ph (ms r 0) x - Ap r 5 u x) (Rf r 5 y) x
    simp only [fn_src (e := 5) (o := 1) (by omega) (by omega), Wt, ten, one_ne_zero, if_false]; /-> ⊢ WW x * (Ph (ms r 0) x.1 * Rf r 5 y x.2) = WW x * (Ap r 5 u x.1 * Rf r 5 y x.2) + WW x * ((Ph (ms r 0) x.1 - Ap r 5 u x.1) * Rf r 5 y x.2) -/ ring
  --> r2 : nm (Wt (Ph (ms r 0)) (Rf r 5 y)) ≤ nm (Fn r 5 1 u y) + nm (Wt (fun x => Ph (ms r 0) x - Ap r 5 u x) (Rf r 5 y))
  --> ⊢ (long)
  have r3 : nm (Wt (Ph m) (Rf r 5 y)) ≤ nm (Wt (Ph (ms r 0)) (Rf r 5 y)) :=
    sqrt_le_sqrt (((dec_ph m0).wt (s 5 (by omega)).dec).hn.le ((dec_ph b0).wt (s 5 (by omega)).dec).hn (.of_forall fun x => by
      --> p0 : Part (nm fun x => x✝ * Fn r 1 3 u y x + (Fn r 1 2 u y x + Fn r 3 1 u y x + Fn r 4 0 u y x)) (wt r n 0) ((x✝ ^ 2 * n2 (Fn r 1 3 u y) + 2 * (x✝ * …) + …) / wt r n 0)
      --> p1 : Part (nm fun x => (1 / m - (1 / mref r + x✝)) * Fn r 1 3 u y x) (wt r n 1) (max |1 / ms r (n + 1) - (1 / mref r + x✝)| |1 / ms r n - (1 / mref r + x✝)| ^ 2 * n2 (Fn r 1 3 u y) / wt r n 1)
      --> t1 : (((nm fun x => x✝ * Fn r 1 3 u y x + (Fn r 1 2 u y x + Fn r 3 1 u y x + Fn r 4 0 u y x)) + nm fun x => (1 / m - (1 / mref r + x✝)) * Fn r 1 3 u y x) + …) + … + … + nm (Fn r 5 1 u y) + … ≤ t
      --> a0 : L2 fun x => x✝ * Fn r 1 3 u y x + (Fn r 1 2 u y x + Fn r 3 1 u y x + Fn r 4 0 u y x)
      --> a1 : L2 fun x => (1 / m - (1 / mref r + x✝)) * Fn r 1 3 u y x
      --> r1 : nm (resid r m u y) ≤ (nm fun x => x✝ * Fn r 1 3 u y x + (Fn r 1 2 u y x + Fn r 3 1 u y x + Fn r 4 0 u y x) + (1 / m - (1 / mref r + x✝)) * Fn r 1 3 u y x + (m - mref r) / 4 * Fn r 1 0 u y x + Wt (fun x => Ph m x - Ap r 3 u x) (Rf r 3 y) x) + …
      --> x : X  ⊢ Wt (Ph m) (Rf r 5 y) x ^ 2 ≤ Wt (Ph (ms r 0)) (Rf r 5 y) x ^ 2
      simp only [Wt, ten, mul_pow]; gcongr; exacts [(ph_pos _ _).le, ph_anti (m01.trans m1) _]))
  refine (pow_le_pow_left₀ (b := t) (add_nonneg (nm_nonneg _) (nm_nonneg _)) (by
    --> ⊢ nm (resid r m u y) + nm (Wt (Ph m) (Rf r 5 y)) ≤ t
    linarith [nm_add a0 a1, nm_add (a0.add a1) a2, nm_add ((a0.add a1).add a2) a3]) 2).trans
    ((le_div_self (sq_nonneg t) W0 (by simpa [sum_range_succ] using w1)).trans (t2.trans_eq (by ring)))

lemma run_step (f : Facts) (hr : r < nrun) {n : ℕ} (hn : n < nstep r) {m : ℝ} (m1 : ms r n ≤ m) (m2 : m ≤ ms r (n + 1)) : Good m := by
  obtain ⟨-, t0, b0, h1, h2, h3, -⟩ := f.2.2.2.2.2.2.2.2.2.2.2.2.2.2.2.2.1 r hr
  --> t0 : 0 < tw r;  b0 : 0 < ms r 0;  h1 : 0 < d1 r;  h2 : 0 < d2 r;  h3 : 0 < eps r
  obtain ⟨-, S, ⟨C, -⟩, -⟩ := f.2.2.2.2.2.2.2.2.2.2.2.2.2.2.2.2.2
  --> C : ∀ r < nrun, ms r 0 ≤ reach r ∧ nstep r ≤ Numerics.top 7
  obtain ⟨s1, s2, w0, w1, ⟨g1, g2, g3, g4, g5, g6, g7⟩, P⟩ := (S n (hn.trans_le (C r hr).2) r hr).resolve_left (by omega)
  --> s1 : ms r 0 ≤ ms r n;  s2 : ms r (n + 1) ≤ ms r (nstep r);  w0 : ∀ k < 7, 0 < wt r n k
  --> w1 : ∑ k ∈ range 7, wt r n k ≤ 1
  --> P : Numerics.psd (nmode r) fun a c => energy r (ms r n) (ms r (n + 1)) (-eta r n 2) a c - loss r n a c - tiny * one a c
  --> g1 : 2 ≤ node r n;  g2 : node r n + 1 < Numerics.nid;  g3 : 0 < mass (node r n)
  --> g4 : mass (node r n) < mass (node r n + 1);  g5 : mass (node r n) ≤ ms r n
  --> g6 : ms r (n + 1) ≤ mass (node r n + 1)
  --> g7 : ∀ k < 2, d1 r + d2 r ≤ gapline (node r n) (1 / ms r (n + k)) + ms r n / 4
  have l0 := b0.trans_le s1
  --> l0 : 0 < ms r n
  have m0 := l0.trans_le m1
  --> m0 : 0 < m
  have A := md_acts f hr (ms r (n + 1) - mref r) 0
  --> A : ∀ (a : ℕ), Acts r 0 (Md r 0 0 (ms r (n + 1) - mref r) a) (Md r 0 0 (ms r (n + 1) - mref r) a)
  refine temple m0 (sm_rf r le_rfl) (fun _ => radial_gs _) (fun a => (A a).smooth.of_le (by simp)) (fun a => (A a).nice) (fun a => (A a).invar)
    h1 h2 h3 t0.le tiny_pos (fun F nF pF => ?_) (run_high f hr (s1.trans m1) (m2.trans s2)) fun y => ?_
  --> F : X → ℝ;  nF : Nice F;  pF : Perp m F  ⊢ (d1 r + d2 r) * n2 F ≤ qq m F F
  · have a := g7 0 (by omega); have b := g7 1 (by omega)
    --> a : d1 r + d2 r ≤ gapline (node r n) (1 / ms r (n + 0)) + ms r n / 4
    --> b : d1 r + d2 r ≤ gapline (node r n) (1 / ms r (n + 1)) + ms r n / 4
    generalize node r n = k at *
    --> k : ℕ;  g1 : 2 ≤ k;  g2 : k + 1 < Numerics.nid;  g3 : 0 < mass k;  g4 : mass k < mass (k + 1)
    --> g5 : mass k ≤ ms r n;  g6 : ms r (n + 1) ≤ mass (k + 1)
    --> g7 : ∀ k_1 < 2, d1 r + d2 r ≤ gapline k (1 / ms r (n + k_1)) + ms r n / 4
    --> a : d1 r + d2 r ≤ gapline k (1 / ms r (n + 0)) + ms r n / 4
    --> b : d1 r + d2 r ≤ gapline k (1 / ms r (n + 1)) + ms r n / 4
    have d := sub_pos.2 (one_div_lt_one_div_of_lt g3 g4)
    --> d : 0 < 1 / mass k - 1 / mass (k + 1)
    have x1 := one_div_le_one_div_of_le l0 m1; have x2 := one_div_le_one_div_of_le m0 m2
    --> x1 : 1 / m ≤ 1 / ms r n;  x2 : 1 / ms r (n + 1) ≤ 1 / m
    refine le_trans (mul_le_mul_of_nonneg_right ?_ (n2_nonneg F)) (q_gap f g1 g2 m0
      (div_nonneg (sub_nonneg.2 (one_div_le_one_div_of_le m0 (m2.trans g6))) d.le)
      ((div_le_one d).2 (sub_le_sub_right (one_div_le_one_div_of_le g3 (g5.trans m1)) _))
      (by linear_combination -div_mul_cancel₀ (1 / m - 1 / mass (k + 1)) d.ne') nF pF)
    --> ⊢ d1 r + d2 r ≤ (1 / m - 1 / mass (k + 1)) / (1 / mass k - 1 / mass (k + 1)) * (Numerics.delta k - mass k / 4) + (1 - (1 / m - 1 / mass (k + 1)) / (1 / mass k - 1 / mass (k + 1))) * (Numerics.delta (k + 1) - mass (k + 1) / 4) + m / 4
    have y1 := div_le_div_of_nonneg_right (sub_le_sub_right x1 (1 / mass (k + 1))) d.le
    --> y1 : (1 / m - 1 / mass (k + 1)) / (1 / mass k - 1 / mass (k + 1)) ≤ (1 / ms r n - 1 / mass (k + 1)) / (1 / mass k - 1 / mass (k + 1))
    have y2 := div_le_div_of_nonneg_right (sub_le_sub_right x2 (1 / mass (k + 1))) d.le
    --> y2 : (1 / ms r (n + 1) - 1 / mass (k + 1)) / (1 / mass k - 1 / mass (k + 1)) ≤ (1 / m - 1 / mass (k + 1)) / (1 / mass k - 1 / mass (k + 1))
    simp only [Numerics.gapline, add_zero] at a b
    --> b : d1 r + d2 r ≤ (1 / ms r (n + 1) - 1 / mass (k + 1)) / (1 / mass k - 1 / mass (k + 1)) * (Numerics.delta k - mass k / 4) + (1 - (1 / ms r (n + 1) - 1 / mass (k + 1)) / (1 / mass k - 1 / mass (k + 1))) * (Numerics.delta (k + 1) - mass (k + 1) / 4) + ms r n / 4
    --> a : d1 r + d2 r ≤ (1 / ms r n - 1 / mass (k + 1)) / (1 / mass k - 1 / mass (k + 1)) * (Numerics.delta k - mass k / 4) + (1 - (1 / ms r n - 1 / mass (k + 1)) / (1 / mass k - 1 / mass (k + 1))) * (Numerics.delta (k + 1) - mass (k + 1) / 4) + ms r n / 4
    rcases le_total 0 (Numerics.delta k - mass k / 4 - (Numerics.delta (k + 1) - mass (k + 1) / 4)) with z | z
    --> z : 0 ≤ Numerics.delta k - mass k / 4 - (Numerics.delta (k + 1) - mass (k + 1) / 4)
    · linear_combination b + m1 / 4 + mul_le_mul_of_nonneg_left y2 z
    --> z : Numerics.delta k - mass k / 4 - (Numerics.delta (k + 1) - mass (k + 1) / 4) ≤ 0
    · linear_combination a + m1 / 4 + mul_le_mul_of_nonpos_left y1 z
  --> y : ℕ → ℝ  ⊢ (long)
  have L := fn_l2 f hr (ms r (n + 1) - mref r) y
  --> L : ∀ (e o : ℕ), L2 (Fn r e o (ms r (n + 1) - mref r) y)  ⊢ (long)
  have s (e : ℕ) (h : 2 ≤ e) : Dec (Rf r e y) := (Sm.lc (sm_rf r h) y).dec
  have dP := dec_ph m0
  --> dP : Dec (Ph m)  ⊢ (long)
  have dg := (sm_gw t0).dec.mul (s 4 (by omega))
  --> dg : Dec fun x => gw (tw r) x * Rf r 4 y x  ⊢ (long)
  refine ⟨resid r m (ms r (n + 1) - mref r) y, Rf r 5 y, _, NN m * √(fq (nmode r) y fun a c => RG r 6 a c),
    ((((L 1 2).add ((L 1 3).smul _)).add ((L 1 0).smul _)).add (dP.wt (s 3 (by omega)))).add (dP.ten (s 4 (by omega))).l2, s 5 (by omega), dg, fun G g => ?_,
    fun g h => (mul_le_mul_of_nonneg_left (source_le f hr h) (nn_pos m0).le).trans_eq (by ring), ?_⟩
  --> G : X → ℝ;  g : Nice G
  --> ⊢ qq m (lc (nmode r) y (Md r 0 0 (ms r (n + 1) - mref r))) G + ip (Wt (Ph m) (lc (nmode r) y (rf r 2))) G = (ip (resid r m (ms r (n + 1) - mref r) y) fun x => gw (tw r) x.2 * G x) + ip (Wt (Ph m) (Rf r 5 y)) G - ip (ten (Ph m) fun x => gw (tw r) x * Rf r 4 y x) G
  · have I (o : ℕ) := (L 0 o).hi g.l2
    --> I : ∀ (o : ℕ), HI volume (fun x => Fn r 0 o (ms r (n + 1) - mref r) y x * G x) (ip (Fn r 0 o (ms r (n + 1) - mref r) y) G)
    have : ip (resid r m (ms r (n + 1) - mref r) y) (fun x => gw (tw r) x.2 * G x) = _ := (((((((I 2).add ((I 3).smul (1 / m - 1 / mref r))).add ((I 0).smul ((m - mref r) / 4))).add
      ((dP.wt (s 2 le_rfl)).hi g.l2)).sub ((dP.wt (s 5 (by omega))).hi g.l2)).add ((dP.ten dg).l2.hi g.l2)).congr
      (.of_forall fun x => by simp only [fn_weight, resid, Wt, ten, rest_eq f hr]; ring) rfl).2
    --> this : (ip (resid r m (ms r (n + 1) - mref r) y) fun x => gw (tw r) x.2 * G x) = ip (Fn r 0 2 (ms r (n + 1) - mref r) y) G + (1 / m - 1 / mref r) * ip (Fn r 0 3 (ms r (n + 1) - mref r) y) G + (m - mref r) / 4 * ip (Fn r 0 0 (ms r (n + 1) - mref r) y) G + ip (Wt (Ph m) (Rf r 2 y)) G - ip (Wt (Ph m) (Rf r 5 y)) G + ip (ten (Ph m) fun x => gw (tw r) x * Rf r 4 y x) G
    change qq m (Fn r 0 0 _ y) G + ip (Wt (Ph m) (Rf r 2 y)) G = _
    --> ⊢ qq m (Fn r 0 0 (ms r (n + 1) - mref r) y) G + ip (Wt (Ph m) (Rf r 2 y)) G = …
    rw [this, (fn_ops f hr _ y g).2.2]; ring
  --> ⊢ (nm (resid r m (ms r (n + 1) - mref r) y) + nm (Wt (Ph m) (Rf r 5 y))) ^ 2 / d2 r + (NN m * √(fq (nmode r) y fun a c => RG r 6 a c)) ^ 2 / eps r + tiny * ∑ a ∈ range (nmode r), y a ^ 2 ≤ qq m (fun x => ten (Ph m) (lc (nmode r) y (rf r 2)) x + lc (nmode r) y (Md r 0 0 (ms r (n + 1) - mref r)) x) fun x => ten (Ph m) (lc (nmode r) y (rf r 2)) x + lc (nmode r) y (Md r 0 0 (ms r (n + 1) - mref r)) x
  · have P : 0 ≤ fq _ y _ := P y
    --> P : 0 ≤ fq (nmode r) y …
    rw [fq_sub, fq_sub, fq_mul, fq_one] at P
    --> P : 0 ≤ ((fq (nmode r) y fun a c => …) - fq (nmode r) y fun a c => loss r n a c) - tiny * ∑ a ∈ range (nmode r), y a ^ 2
    refine le_trans ?_ (run_energy f hr (e := eta r n 2) l0 m1 m2 y (by rw [Numerics.eta, if_neg (by omega), if_neg (by omega)]; exact eta_le r 2 _ l0 m1 m2)).1
    --> ⊢ … ≤ fq (nmode r) y fun a c => energy r (ms r n) (ms r (n + 1)) (-eta r n 2) a c
    linarith [run_loss f hr hn s1 m1 m2 w0 w1 y]

theorem lower_bound (f : Facts) : Claim Numerics.lower := by
  obtain ⟨C, hl⟩ := f.2.2.2.2.2.2.2.2.2.2.2.2.2.2.2.2.2.2.2.1
  --> C : ∀ r < nrun, ms r 0 ≤ reach r ∧ nstep r ≤ Numerics.top 7
  --> hl : Numerics.lower ≤ 2 * Numerics.al * reach nrun
  rw [al_eq] at hl
  --> hl : Numerics.lower ≤ 2 * al * reach nrun
  have key (m : ℝ) (m0 : 0 < m) (r : ℕ) : r ≤ nrun → m ≤ reach r → Good m := by
    induction r with
    --> ⊢ 0 ≤ nrun → m ≤ reach 0 → Good m
    | zero => exact fun _ h u s c _ => small_mass f m0 h (cs_nice s c)
    | succ r ih =>
      --> ih : r ≤ nrun → m ≤ reach r → Good m  ⊢ r + 1 ≤ nrun → m ≤ reach (r + 1) → Good m
      intro hr
      --> hr : r + 1 ≤ nrun
      suffices ∀ n ≤ nstep r, m ≤ ms r n → Good m from this _ le_rfl
      --> ⊢ ∀ n ≤ nstep r, m ≤ ms r n → Good m
      intro n
      --> n : ℕ  ⊢ n ≤ nstep r → m ≤ ms r n → Good m
      induction n with
      --> ⊢ 0 ≤ nstep r → m ≤ ms r 0 → Good m
      | zero => exact fun _ h => ih (by omega) (h.trans (C r hr).1)
      --> ih : n ≤ nstep r → m ≤ ms r n → Good m  ⊢ n + 1 ≤ nstep r → m ≤ ms r (n + 1) → Good m
      | succ n ih => exact fun hn h => (le_total m (ms r n)).elim (ih (by omega)) fun g => run_step f hr hn g h
  intro m m0 h
  --> m : ℝ;  m0 : 0 < m;  h : m ≤ Numerics.lower
  --> ⊢ EnergyAtLeast 4 ![1, partnerMass, m, m] ![1, -1, 1, -1] (atomEnergy 1 partnerMass + atomEnergy m m)
  have a0 := mul_pos two_pos al_pos
  --> a0 : 0 < 2 * al
  exact unbound_of m0 ((key _ (div_pos m0 a0) _ le_rfl ((div_le_iff₀' a0).2 (h.trans hl))).all (div_pos m0 a0))

theorem upper_bound (f : Facts) (h0 : 0 < Numerics.upper) : ¬Claim Numerics.upper := by
  obtain ⟨n0, m0, hu, k0, h⟩ := f.2.2.2.2.2.2.2.2.2.2.2.2.2.2.2.2.2.2.2.2.1.resolve_left (not_le.2 h0)
  --> n0 : 0 < nrun;  m0 : 0 < mup;  hu : 2 * Numerics.al * mup ≤ Numerics.upper;  k0 : 0 < nmode (nrun - 1)
  --> h : energy (nrun - 1) mup mup (√(miss (nrun - 1) 2 mup (mup - mref (nrun - 1)))) 0 0 < 0
  have hr : nrun - 1 < nrun := by omega
  generalize nrun - 1 = r at *
  --> r : ℕ;  k0 : 0 < nmode r;  h : energy r mup mup (√(miss r 2 mup (mup - mref r))) 0 0 < 0
  --> hr : r < nrun
  have a0 := mul_pos two_pos al_pos
  --> a0 : 0 < 2 * al
  rw [al_eq] at hu
  --> hu : 2 * al * mup ≤ Numerics.upper
  intro c
  --> c : Claim Numerics.upper  ⊢ False
  let y (a : ℕ) : ℝ := if a = 0 then 1 else 0
  have A := fn_acts f hr (mup - mref r) y 0
  --> A : Acts r 0 (Fn r 0 0 (mup - mref r) y) (Fn r 0 0 (mup - mref r) y)
  have sF : ContDiff ℝ (⊤ : ℕ∞) (Rf r 2 y) := by
    unfold Rf rf gs lc; /-> ⊢ ContDiff ℝ ↑⊤ fun x => ∑ a ∈ range (nmode r), y a * (fun a x => ∑ a_1 ∈ range (Numerics.ng r 2), Numerics.co r 2 a a_1 * (fun j => gw (Numerics.ft r 2 j)) a_1 x) a x -/ exact .sum fun _ _ => contDiff_const.mul (.sum fun _ _ => contDiff_const.mul (gw_smooth _))
  have := Unbound.nice (u := trial r mup (mup - mref r) y) (mul_pos a0 m0) (c _ (mul_pos a0 m0) hu) (((Sm.lc (sm_rf r le_rfl) y).nice m0).add A.nice)
    fun x o => ((ph_smooth _ o).mul (sF.comp contDiff_snd).contDiffAt).add A.smooth.contDiffAt
  --> this : 0 ≤ qq (2 * al * mup / (2 * al)) (trial r mup (mup - mref r) y) (trial r mup (mup - mref r) y)
  rw [mul_div_cancel_left₀ _ a0.ne'] at this
  --> this : 0 ≤ qq mup (trial r mup (mup - mref r) y) (trial r mup (mup - mref r) y)
  refine (this.trans ((run_energy f hr m0 le_rfl le_rfl y (sqrt_le_sqrt (miss_eq r 2 m0 _).ge)).2 rfl)).not_gt (lt_of_eq_of_lt ?_ h)
  --> ⊢ (fq (nmode r) y fun a c => energy r mup mup (√(miss r 2 mup (mup - mref r))) a c) = energy r mup mup (√(miss r 2 mup (mup - mref r))) 0 0
  simp [fq, y, k0]
end Final

end S
end

theorem main : Facts → Claim (0.4545006925) ∧ ¬Claim (0.4545108219) :=
  fun f => ⟨S.lower_bound f, S.upper_bound f (by norm_num [Numerics.upper])⟩
```
